# Entropy of dominating sets of the cubic lattice: bounds proved in Lean

## Problem

Let N(L) be the number of subsets S of an L by L by L cube of the cubic lattice such that each site of the cube is in S or has a nearest neighbour in S. The number is the entropy per site: the limit of log N(L) / L³, with the natural logarithm.

## Result

The exact value is between 0.6866619428188576568030622 and 0.6866619428188880885156427. The gap is 4.4e-14 of its size. This result is probabilistic: some of the numerical facts use random numbers, and the proof shows that the chance of a false bound passing is at most 10⁻⁹.

## The claim in Lean 4

```lean
import Mathlib

namespace Problem

noncomputable section

abbrev Site := Fin 3 → ℤ

def cube (L : ℕ) : Finset Site := Fintype.piFinset fun _ => Finset.Ico (0 : ℤ) L

def Dominates (S : Finset Site) (x : Site) : Prop :=
  x ∈ S ∨ ∃ i : Fin 3, x + Pi.single i 1 ∈ S ∨ x - Pi.single i 1 ∈ S

def count (L : ℕ) : ℕ := Nat.card {S : Finset Site // S ⊆ cube L ∧ ∀ x ∈ cube L, Dominates S x}

end

end Problem

noncomputable def value : ℝ :=
  Filter.limsup (fun L : ℕ => Real.log (Problem.count L) / (L : ℝ) ^ 3) Filter.atTop

def Lower (b : ℝ) : Prop := b ≤ value

def Upper (b : ℝ) : Prop := value ≤ b
```

## Numerical facts for the lower bound

The proof assumes some finite numerical facts, as the proposition `Facts`, with their definitions in the namespace `Numerics`. They were checked in ball arithmetic by a generated program, which isn't shown.

Some assertions are random. `Passes d` says that those hold for a draw `d` of independent uniform numbers, whose law is `Chance.law`. Of them, `Facts` says only that they hold with probability above 10⁻⁹.

## Proof for the lower bound

Comments that start with `-->` or `/->` are Lean's own output: what is new in the first goal and its hypotheses before the next tactic, apart from very long entries. In them, … is a subterm that hasn't changed since that goal or hypothesis was last shown.

```lean
-- Left out here: 21 repetitive declarations (mix0, mix1, mix2, …, top).
theorem Fa.chance [hF : Fact Facts] : (1 : ℝ) / 10 ^ 9 < Chance.law.real {d | Passes d} := hF.out.2.2.2.2.2.2.2.2.2.2.2.2.2.2.2.2.2.2.2.2.2.2.1
section -- MA

open Finset Numerics Polynomial
noncomputable section
namespace MA
def Po (f:ℝ→ℝ) (t:ℕ→ℕ→ℕ) (e d:ℕ) (m:ℝ) := ∃A B:ℕ[X],A.natDegree≤ d∧B.natDegree≤ d∧aeval 1 A+aeval 1 B≤ m*2^e∧(∀x,aeval x A-aeval x B=2^e*f x)∧∀p x:ℕ,p%2=1→ aeval (x:ZMod p) A-aeval (x:ZMod p) B=2^e*t p x
section
variable {f g:ℝ→ℝ} {t u:ℕ→ℕ→ℕ} {e d e' d':ℕ} {m m':ℝ}
lemma ae (A:ℕ[X]) : aeval (1:ℝ) A=A.eval 1 := by simp [aeval_def]
lemma Po.pos (h:Po f t e d m) : 0≤ m := by
  obtain ⟨A,B,_,_,h,_⟩:=h;/-> A B : ℕ[X];  left✝¹ : A.natDegree ≤ d;  left✝ : B.natDegree ≤ d;  h : (aeval 1) A + (aeval 1) B ≤ m * 2 ^ e;  right✝ : (∀ (x : ℝ), (aeval x) A - (aeval x) B = 2 ^ e * f x) ∧ ∀ (p x : ℕ), p % 2 = 1 → (aeval ↑x) A - (aeval ↑x) B = 2 ^ e * ↑(t p x) -/ exact nonneg_of_mul_nonneg_left (h.trans' (by rw [ae,ae];positivity)) (by positivity)
lemma Po.mono (h:Po f t e d m) (a:e≤ e':=by omega) (b:d≤ d':=by omega) (c:m≤ m':=by linarith) : Po f t e' d' m' := by
  obtain ⟨A,B,p,q,r,s,t⟩:=h;obtain ⟨k,rfl⟩:=Nat.exists_eq_add_of_le a
  --> A B : ℕ[X];  p : A.natDegree ≤ d;  q : B.natDegree ≤ d;  r : (aeval 1) A + (aeval 1) B ≤ m * 2 ^ e
  --> s : ∀ (x : ℝ), (aeval x) A - (aeval x) B = 2 ^ e * f x
  --> t : ∀ (p x : ℕ), p % 2 = 1 → (aeval ↑x) A - (aeval ↑x) B = 2 ^ e * ↑(t✝ p x);  k : ℕ;  a : e ≤ e + k
  --> ⊢ Po f t✝ (e + k) d' m'
  refine ⟨2^k•A,2^k•B,by grw [natDegree_smul_le,p,b],by grw [natDegree_smul_le,q,b],?_,?_,?_⟩<;>simp +contextual only [map_nsmul,←smul_add,←smul_sub,s,t]
  --> ⊢ 2 ^ k • ((aeval 1) A + (aeval 1) B) ≤ m' * 2 ^ (e + k)
  · grw [r,c];ring_nf;/-> ⊢ m' * 2 ^ e * 2 ^ k ≤ m' * 2 ^ e * 2 ^ k -/ rfl
  --> ⊢ ∀ (x : ℝ), 2 ^ k • (2 ^ e * f x) = 2 ^ (e + k) * f x
  all_goals intros;ring
lemma Po.add (h:Po f t e d m) (k:Po g u e' d' m') : Po (fun x=>f x+g x) (fun p x=>t p x+u p x) (max e e') (max d d') (m+m') := by
  obtain ⟨A,B,a,b,c,p,q⟩ : Po f t (max e e') (max d d') m := h.mono
  obtain ⟨C,D,a',b',c',p',q'⟩ : Po g u (max e e') (max d d') m' := k.mono
  refine ⟨A+C,B+D,natDegree_add_le_of_degree_le a a',natDegree_add_le_of_degree_le b b',?_,?_,?_⟩<;>simp<;>grind
lemma Po.mul (h:Po f t e d m) (k:Po g u e' d' m') : Po (fun x=>f x*g x) (fun p x=>t p x*u p x) (e+e') (d+d') (m*m') := by
  have:=h.pos;obtain ⟨A,B,a,b,c,p,q⟩:=h;obtain ⟨C,D,a',b',c',p',q'⟩:=k
  --> this : 0 ≤ m;  A B : ℕ[X];  a : A.natDegree ≤ d;  b : B.natDegree ≤ d
  --> c : (aeval 1) A + (aeval 1) B ≤ m * 2 ^ e;  p : ∀ (x : ℝ), (aeval x) A - (aeval x) B = 2 ^ e * f x
  --> q : ∀ (p x : ℕ), p % 2 = 1 → (aeval ↑x) A - (aeval ↑x) B = 2 ^ e * ↑(t p x);  C D : ℕ[X]
  --> a' : C.natDegree ≤ d';  b' : D.natDegree ≤ d';  c' : (aeval 1) C + (aeval 1) D ≤ m' * 2 ^ e'
  --> p' : ∀ (x : ℝ), (aeval x) C - (aeval x) D = 2 ^ e' * g x
  --> q' : ∀ (p x : ℕ), p % 2 = 1 → (aeval ↑x) C - (aeval ↑x) D = 2 ^ e' * ↑(u p x)
  refine ⟨A*C+B*D,A*D+B*C,?_,?_,?_,fun x=>?_,fun r x h=>?_⟩
  --> ⊢ (A * C + B * D).natDegree ≤ d + d'
  iterate 2 apply natDegree_add_le_of_degree_le<;>apply natDegree_mul_le_of_le<;>assumption
  --> ⊢ (aeval 1) (A * C + B * D) + (aeval 1) (A * D + B * C) ≤ m * m' * 2 ^ (e + e')
  all_goals simp [pow_add]
  --> ⊢ (aeval 1) A * (aeval 1) C + (aeval 1) B * (aeval 1) D + ((aeval 1) A * (aeval 1) D + (aeval 1) B * (aeval 1) C) ≤ m * m' * (2 ^ e * 2 ^ e')
  · linarith [mul_le_mul c c' (by rw [ae,ae];positivity) (by positivity)]
  --> x : ℝ
  --> ⊢ (aeval x) A * (aeval x) C + (aeval x) B * (aeval x) D - ((aeval x) A * (aeval x) D + (aeval x) B * (aeval x) C) = 2 ^ e * 2 ^ e' * (f x * g x)
  · linear_combination congr($(p x)*$(p' x))
  --> r x : ℕ;  h : r % 2 = 1
  --> ⊢ (aeval ↑x) A * (aeval ↑x) C + (aeval ↑x) B * (aeval ↑x) D - ((aeval ↑x) A * (aeval ↑x) D + (aeval ↑x) B * (aeval ↑x) C) = 2 ^ e * 2 ^ e' * (↑(t r x) * ↑(u r x))
  · linear_combination congr($(q r x h)*$(q' r x h))
lemma Po.mod (h:Po f t e d m) : Po f (fun p x=>t p x%p) e d m := by simpa [Po] using h
lemma Po.neg (h:Po f t e d m) : Po (fun x=> -f x) (fun p x=>(p-1)*t p x) e d m := by
  obtain ⟨A,B,a,b,c,p,q⟩:=h;refine ⟨B,A,b,a,by linarith,by grind,fun p x h=>?_⟩;/-> A B : ℕ[X];  a : A.natDegree ≤ d;  b : B.natDegree ≤ d;  c : (aeval 1) A + (aeval 1) B ≤ m * 2 ^ e;  p✝ : ∀ (x : ℝ), (aeval x) A - (aeval x) B = 2 ^ e * f x;  q : ∀ (p x : ℕ), p % 2 = 1 → (aeval ↑x) A - (aeval ↑x) B = 2 ^ e * ↑(t p x);  p x : ℕ;  h : p % 2 = 1  ⊢ (aeval ↑x) B - (aeval ↑x) A = 2 ^ e * ↑((fun p x => (p - 1) * t p x) p x) -/ simp [show 1≤ p by omega,←q p x h]
lemma Po.nat (n:ℕ) : Po (fun _=>n) (fun _ _=>n) 0 0 n := ⟨n,0,by simp⟩
lemma Po.zero (h:0≤ m) : Po (fun _=>0) (fun _ _=>0) e d m := ⟨0,0,by simpa⟩
lemma Po.ite {c} [Decidable c] (p:0≤ m) (h:c→ Po f t e d m) : Po (fun x=>if c then f x else 0) (fun p x=>if c then t p x else 0) e d m := by
  by_cases c<;>simp [*,Po.zero]
lemma Po.sum {f:ℕ→ℝ→ℝ} {t:ℕ→ℕ→ℕ→ℕ} (n) (h:∀i,Po (f i) (t i) e d m) : Po (fun x=>∑i∈range n,f i x) (fun p x=>∑i∈range n,t i p x) e d (n*m) := by
  induction n with
  --> ⊢ Po (fun x => ∑ i ∈ range 0, f i x) (fun p x => ∑ i ∈ range 0, t i p x) e d (↑0 * m)
  | zero => simp [Po.zero]
  --> ih : Po (fun x => ∑ i ∈ range n, f i x) (fun p x => ∑ i ∈ range n, t i p x) e d (↑n * m)
  --> ⊢ Po (fun x => ∑ i ∈ range (n + 1), f i x) (fun p x => ∑ i ∈ range (n + 1), t i p x) e d (↑(n + 1) * m)
  | succ n ih => simpa [sum_range_succ,add_mul] using ih.add (h n)
lemma Po.pw (t n) : Po (fun x=>(if t=0 then x else 0.5)^n) (run.pw · · t n) (if t=0 then 0 else n) (if t=0 then n else 0) 1 := by
  induction n with unfold run.pw
  --> ⊢ Po (fun x => (if t = 0 then x else 0.5) ^ 0) (fun x1 x2 => if 0 = 0 then 1 else (run.pw x1 x2 t (0 - 1) * if t = 0 then x2 else (x1 + 1) / 2) % x1) (if t = 0 then 0 else 0) (if t = 0 then 0 else 0) 1
  | zero => simpa using Po.nat 1
  | succ n ih =>
  --> ih : Po (fun x => (if t = 0 then x else 0.5) ^ n) (fun x1 x2 => run.pw x1 x2 t n) (if t = 0 then 0 else n) (if t = 0 then n else 0) 1
  --> ⊢ Po (fun x => (if t = 0 then x else 0.5) ^ (n + 1)) (fun x1 x2 => if n + 1 = 0 then 1 else (run.pw x1 x2 t (n + 1 - 1) * if t = 0 then x2 else (x1 + 1) / 2) % x1) (if t = 0 then 0 else n + 1) (if t = 0 then n + 1 else 0) 1
  by_cases h:t=0
  --> h : t = 0
  · simpa [h,pow_succ] using (ih.mul (show Po id (fun _ x=>x) 0 1 1 from ⟨X,0,by simp⟩)).mod
  --> h : ¬t = 0
  simpa [h,pow_succ] using (ih.mul (show Po (fun _=>0.5) (fun p _=>(p+1)/2) 1 0 1 from ⟨1,0,by norm_num;intro p h;simpa using congrArg (Nat.cast (R:=ZMod p)) (by omega:p+1=2*((p+1)/2))⟩)).mod
lemma Po.cg (h:Po f t e d m) (a:∀x,g x=f x) (b:∀p x,(u p x:ZMod p)=t p x) : Po g u e d m := by simpa [Po,a,b] using h
lemma Po.sum' {f:ℕ→ℝ→ℝ} {t:ℕ→ℕ→ℕ→ℕ} {n} (k:ℕ) (l:n≤ k) (h:∀i,Po (f i) (t i) e d m) : Po (fun x=>∑i∈range n,f i x) (fun p x=>∑i∈range n,t i p x) e d (k*m) :=
  (Po.sum n h).mono le_rfl le_rfl (by have:=(h 0).pos;/-> this : 0 ≤ m  ⊢ ↑n * m ≤ ↑k * m -/ gcongr)
abbrev nb (p:ℕ) := (p-1)*(576460752303423488%p)%p
lemma Po.word (a g j l) : Po (fun _=>flp a g j l-576460752303423488) (fun p _=>flp a g j l+nb p) 0 0 (3*2^59) := by
  simpa [sub_eq_add_neg] using! ((Po.nat (flp a g j l)).add (Po.nat (2^59)).mod.neg.mod).mono (m':=3*2^59) le_rfl le_rfl (by rw [flp];/-> ⊢ ↑((if g % 2 * (j % 2 + l % 2) = 1 then 1152921504606846976 - a else a) % 1152921504606846976) + ↑(2 ^ 59) ≤ 3 * 2 ^ 59 -/ grw [Nat.mod_lt (y:=1152921504606846976)]<;>norm_num)
def S16 (f:ℕ→ℕ) := f 0+f 1+(f 2+f 3)+(f 4+f 5+(f 6+f 7))+(f 8+f 9+(f 10+f 11)+(f 12+f 13+(f 14+f 15)))
lemma S16_eq (f) : S16 f=∑c∈range 16,f c := by simp [S16,sum_range_succ,add_assoc]
def ker16 (p) (v u:ℕ→ℕ) := ((S16 fun c=>v c%1073741824*u c)+((S16 fun c=>v c/1073741824*u c)+minus p (S16 u)*536870912)%p*1073741824)%p
lemma minus_eq (p s) : (minus p s:ZMod p)=(p-1:ℕ)*s := by
  unfold minus;split;swap;/-> h✝ : ¬s ≤ 16 * p  ⊢ ↑((p - 1) * s) = ↑(p - 1) * ↑s -/ simp
  --> h✝ : s ≤ 16 * p  ⊢ ↑(16 * p - s) = ↑(p - 1) * ↑s
  cases p;simp;rw [Nat.cast_sub ‹_›,Nat.cast_sub (by simp)];/-> h✝ : s ≤ 16 * (n✝ + 1)  ⊢ ↑(16 * (n✝ + 1)) - ↑s = (↑(n✝ + 1) - ↑1) * ↑s -/ simp
def hop (q e:ℕ) : ℕ→ℕ | 0=>q | k+1=>hop q e k+e
lemma hop_eq (q e k) : hop q e k=q+k*e := by induction k<;>grind [hop]

lemma guard (m z x:ℕ) : (if m≤ z∧z=max z m then 0 else x)=if z< m then x else 0 := by grind
lemma ker_eq (p v u) : (ker16 p v u:ZMod p)=(∑c∈range 16,(v c+nb p)*u c:ℕ) := by
  unfold ker16 nb;rw [show 576460752303423488=536870912*1073741824 from rfl];generalize 1073741824=k,536870912=m
  --> k m : ℕ
  --> ⊢ ↑(((S16 fun c => v c % k * u c) + ((S16 fun c => v c / k * u c) + minus p (S16 u) * m) % p * k) % p) = ↑(∑ c ∈ range 16, (v c + (p - 1) * (m * k % p) % p) * u c)
  rw [show ∀n,∑c∈range 16,(v c+n)*u c=S16 (fun c=>v c%k*u c)+S16 (fun c=>v c/k*u c)*k+S16 u*n by intro n;simp only [S16_eq,sum_mul,←sum_add_distrib];congr! 1 with c;nth_rw 1 [←(v c).div_add_mod k];/-> n c : ℕ;  a✝ : c ∈ range 16  ⊢ (k * (v c / k) + v c % k + n) * u c = v c % k * u c + v c / k * u c * k + u c * n -/ ring]
  --> ⊢ … = ↑((S16 fun c => v c % k * u c) + (S16 fun c => v c / k * u c) * k + S16 u * ((p - 1) * (m * k % p) % p))
  simp only [ZMod.natCast_mod,Nat.cast_add,Nat.cast_mul,minus_eq];/-> ⊢ ↑(S16 fun c => v c % k * u c) + (↑(S16 fun c => v c / k * u c) + ↑(p - 1) * ↑(S16 u) * ↑m) * ↑k = ↑(S16 fun c => v c % k * u c) + ↑(S16 fun c => v c / k * u c) * ↑k + ↑(S16 u) * (↑(p - 1) * (↑m * ↑k)) -/ ring
end
lemma blk {n} (m) {f g:ℕ→ℝ} (h:∀l< n,m≤ l/16→ f l=0) : ∑l∈range n,f l*g l=∑J∈range m,∑c∈range 16,f (16*J+c)*if 16*J+c< n then g (16*J+c) else 0 := by
  have (f:ℕ→ℝ) : ∑J∈range m,∑c∈range 16,f (16*J+c)=∑l∈range (16*m),f l := by clear h;induction m<;>simp [-sum_range_succ,sum_range_succ (fun J=>∑c∈_,f (16*J+c)),sum_range_add f,mul_add, *]
  rw [this fun l=>f l*if l< n then g l else 0];simp only [mul_ite,mul_zero,←sum_filter]
  --> ⊢ ∑ l ∈ range n, f l * g l = ∑ l ∈ range (16 * m) with l < n, f l * g l
  exact (sum_subset (by grind) fun l a b=>by simp at a b;simp [h l a (by omega)]).symm
def pr (l w k p x) := ∑s∈range nStage,∑t∈range (if prt s=k then fT (code s)*size w s else 0),run.T l w k p x (nb p) (base w s+t)
def upToLoc : Lean.Expr→ Lean.Expr | .lam n t b i=>.lam n t (upToLoc b) i | .letE n t v b d=>if n==`loc then v else .letE n t v (upToLoc b) d | .mdata _ e=>upToLoc e | e=>e
def loc0 := by_elab return upToLoc (←Lean.getConstInfo ``Numerics.run).value!
/-- `rfl`, checked by the kernel only -/
elab "kernel_rfl" : tactic => Lean.Elab.Tactic.liftMetaFinishingTactic fun g=>do g.assign (←Lean.Meta.mkEqRefl (←g.getType').appArg!)
lemma run_ex (jb) : ∃l,∀p x q y,run jb p x q y=∑i∈range 8,if i<4 then pr l (jb/2) (jb%2*2+i%2) (if i<2 then p else q) (if i<2 then x else y) else 0 := ⟨loc0 jb 0 0 0 0,fun _ _ _ _=>by kernel_rfl⟩
def lc (jb) := (run_ex jb).choose
def lfW (W:ℕ→ℕ) (L o i j l:ℕ) : ℝ := ∑d∈range (tile L o (j/16) (l/16)%64),(flp (W (wAd (tile L o (j/16) (l/16)) (lg L i) d o j l)) (lg L i) j l-576460752303423488)*0.5^min (tEx (tile L o (j/16) (l/16)) (lg L i) d) (lx L)
def lf (w a) := if own a=2 then leaf w a else lfW (lc (2*w+own a)) (64*w+a)
lemma lf_eq (w a) : lf w a=lfW (if own a=2 then word else lc (2*w+own a)) (64*w+a) := by unfold lf;/-> ⊢ (if own a = 2 then leaf w a else lfW (lc (2 * w + own a)) (64 * w + a)) = … -/ split<;>rfl
def val (w s t:ℕ) (x:ℝ) : ℝ :=
  let c:=code s
  let n1:=dim w (fJ c)
  let n2:=if fK c+fZ c=4 then 1 else post w s
  let n3:=if fK c+fZ c=4 then post w s else dim w (fL c)
  let i:=t/n2/n1
  let j:=t/n2%n1
  let rd (a t):=if a< s then val w a t x else 0
  if t< size w s then (if fK c=0 then if i=t%n2 then fZ c*x^(n1+1-2*fO c+j)+x^(n1-1-j) else 0 else
    ∑l∈range n3,(if fK c=3 then rd (fA c) ((if fO c=1 then j else t/n2)*n3+l) else if fK c=1 then lf w (fA c) (fO c) (i*fZ c) j l else lf w (fA c) (fO c) l i j)*rd (fB c) ((i*dim w (fU c)+j*dim w (fV c))*n2+t%n2+l*n2))-rd (fC c) t else 0
lemma height0 (w s) : 0≤ height w s := by
  induction s using Nat.strong_induction_on with | _ s ih
  --> ih : ∀ m < s, 0 ≤ height w m
  have (a:ℕ) : 0≤ if a< s then height w a else 0 := by grind
  have:=this (fA (code s));have:=‹∀_,_≤_› (fB (code s));have:=‹∀_,_≤_› (fC (code s));rw [height];/-> this✝¹ : 0 ≤ if fA (code s) < s then height w (fA (code s)) else 0;  this✝ : 0 ≤ if fB (code s) < s then height w (fB (code s)) else 0;  this : 0 ≤ if fC (code s) < s then height w (fC (code s)) else 0  ⊢ (long) -/ positivity
instance (w c) [h:NeZero c] : NeZero (dim w c) := ⟨by have:=h.1;unfold dim dim1;/-> this : c ≠ 0  ⊢ (if c < 2 then c else if c / 2 = 3 then (dims w (2 * c - 10) - 1 + 1) * (dims w (2 * c - 9) - 1 + 1) else if c < 11 then dims w c - 1 + 1 else if c < 13 then (dims w (c - 3) - 1) / (dims w 10 - 1 + 1) + 1 else 2 * ((dims w (c - 5) - 1) / (dims w 10 - 1 + 1) + 1) + 1) ≠ 0 -/ split_ifs<;>positivity⟩
lemma size_pos {w s t} (h:t< size w s) : s< nStage := by by_contra k;/-> k : ¬s < nStage  ⊢ False -/ simp [size,not_lt.1 k] at h
variable [Fact Facts] {w:ℕ} (hw:w<10)
include hw
omit hw in
lemma tile1 (L I J) : tile L 1 I J=tile L 0 J I := by
  have (o I J) (h:o<2) : tile L o I J=0∨tile L (1-o) J I=tile L o I J := by
    by_cases a:J< trow L o I%512;swap;/-> a : ¬J < trow L o I % 512 -/ exact .inl (if_neg a)
    --> a : J < trow L o I % 512
    by_cases b:L<640∧I<512;/-> b : L < 640 ∧ I < 512 -/ exacts [.inr (Fa.twin L b.1 o h I b.2 J a),by simp [trow,b] at a]
  have a:=this 0 J I;have b:=this 1 I J;simp at a b;/-> a : tile L 0 J I = 0 ∨ tile L 1 I J = tile L 0 J I;  b : tile L 1 I J = 0 ∨ tile L 0 J I = tile L 1 I J -/ omega
set_option maxHeartbeats 2000000 in
lemma val_po (s t) (h:t< size w s) : Po (val w s t) (fun p x=>run.T (lc (2*w+prt s/2)) w (prt s) p x (nb p) (base w s+t)) (Numerics.grade w s 0) (Numerics.grade w s 1) (height w s) := by
  induction s using Nat.strong_induction_on generalizing t with | _ s ih
  --> ih : ∀ m < s, ∀ t < size w m, Po (val w m t) (fun p x => run.T (lc (2 * w + prt m / 2)) w (prt m) p x (nb p) (base w m + t)) (Numerics.grade w m 0) (Numerics.grade w m 1) (height w m)
  have P : page (4*w+prt s) ((base w s+t)/256)=s := by convert (Fa.pages w hw s (size_pos h)).2.2 (t/256) (by omega) using 2;unfold base;/-> ⊢ ((256 * ∑ a ∈ range s, if prt a = prt s then size w a / 256 + 1 else 0) + t) / 256 = (256 * ∑ a ∈ range s, if prt a = prt s then size w a / 256 + 1 else 0) / 256 + t / 256 -/ omega
  obtain ⟨pB,pC,pA⟩:=Fa.parts s (size_pos h)
  --> pB : prt s ≤ prt (fB (code s));  pC : prt s ≤ prt (fC (code s))
  --> pA : if fK (code s) = 3 then prt s ≤ prt (fA (code s)) else own (fA (code s)) + prt s / 2 ≠ 1
  let T (z m p x) := if z< min (base w s+t) m then run.T (lc (2*w+prt s/2)) w (prt s) p x (nb p) z else 0
  let Q (a f t) := Po f t (if a< s then Numerics.grade w a 0 else 0) (if a< s then Numerics.grade w a 1 else 0) (if a< s then height w a else 0)
  have R {a} (e:prt s≤ prt a) (i) : Q a (fun x=>if a< s then val w a i x else 0) (T (base w a+i) (base w a+if a< s then size w a else 0)) := by
    unfold Q T;by_cases l:a< s;swap;/-> l : ¬a < s  ⊢ Po … (fun p x => if base w a + i < min (base w s + t) … then run.T (lc (2 * w + prt s / 2)) w (prt s) p x (nb p) (base w a + i) else 0) (if a < s then Numerics.grade w a 0 else 0) (if a < s then Numerics.grade w a 1 else 0) (if a < s then height w a else 0) -/ simp [l,Po.zero]
    --> l : a < s
    --> ⊢ Po … (fun p x => if base w a + i < min (base w s + t) … then run.T (lc (2 * w + prt s / 2)) w (prt s) p x (nb p) (base w a + i) else 0) (if a < s then Numerics.grade w a 0 else 0) (if a < s then Numerics.grade w a 1 else 0) (if a < s then height w a else 0)
    by_cases k:i< size w a;swap;unfold val;/-> k : ¬i < size w a  ⊢ (long) -/ simp [l,k,Po.zero,height0]
    --> k : i < size w a
    replace e : prt a=prt s := by clear*-e l;grind [prt]
    have : base w a+256*(size w a/256+1)≤ base w s := by unfold base;grw [←range_subset_range.2 (Nat.succ_le_of_lt l)];/-> ⊢ (256 * ∑ a_1 ∈ range a, if prt a_1 = prt a then size w a_1 / 256 + 1 else 0) + 256 * (size w a / 256 + 1) ≤ 256 * ∑ a ∈ range a.succ, if prt a = prt s then size w a / 256 + 1 else 0 -/ simp [sum_range_succ,e,mul_add]
    simpa [l,k,e,show base w a+i< base w s+t by omega] using ih a l i k
  have n0 : 0< if fK (code s)+fZ (code s)=4 then 1 else post w s := by by_contra e;split at e<;>simp at e;/-> h✝ : ¬fK (code s) + fZ (code s) = 4;  e : post w s = 0  ⊢ False -/ simp [size,‹¬_›,e] at h
  change Po (fun x=>MA.val w s t x) ..;unfold run.T MA.val Numerics.grade height;simp only [P,Nat.add_sub_cancel_left,h,zz,↓reduceIte,Nat.reduceLT,Nat.reduceEqDiff,and_self,false_and,guard]
  refine .mod (.add ?_ (R pC _).neg)
  by_cases k:fK (code s)=0
  --> k : fK (code s) = 0  ⊢ (long)
  · simp only [k,↓reduceIte];have z : fZ (code s)≤1 := by unfold fZ;/-> ⊢ code s / 8 % 2 ≤ 1 -/ omega
    have (i:ℕ) := Nat.mod_lt i (y:=dim w (fJ (code s))) (by by_contra e;simp at e;/-> i : ℕ;  e : dim w (fJ (code s)) = 0  ⊢ False -/ simp [size,k,e,show fZ (code s)≠4 by omega] at h)
    --> this : ∀ (i : ℕ), i % dim w (fJ (code s)) < dim w (fJ (code s))  ⊢ (long)
    exact .ite (by simp) fun _=>(((Po.nat _).mul (.pw 0 _)).add (.pw 0 _)).mono (by simp) (by have:=this (t/post w s);simp [show fZ (code s)≠4 by omega];omega) (by norm_cast;/-> x✝ : (t / if 0 + fZ (code s) = 4 then 1 else post w s) / dim w (fJ (code s)) = t % if 0 + fZ (code s) = 4 then 1 else post w s  ⊢ fZ (code s) * 1 + 1 ≤ 2 -/ omega)
  --> k : ¬fK (code s) = 0  ⊢ (long)
  simp only [k,↓reduceIte];generalize code s=c at pA pB n0
  --> c : ℕ;  pA : if fK c = 3 then prt s ≤ prt (fA c) else own (fA c) + prt s / 2 ≠ 1
  --> pB : prt s ≤ prt (fB c);  n0 : 0 < if fK c + fZ c = 4 then 1 else post w s  ⊢ (long)
  generalize (if fK c+fZ c=4 then 1 else post w s)=n2,(if fK c+fZ c=4 then post w s else dim w (fL c))=n3 at n0
  --> n2 n3 : ℕ;  n0 : 0 < n2  ⊢ (long)
  generalize (_*n2+t%n2)=u;generalize t/n2/_=i,t/n2%_=j;generalize fO c=o;clear ih
  --> u i j o : ℕ  ⊢ (long)
  let U (l z) := if l< n3 then if fB c< s then val w (fB c) (u+l*n2) z else 0 else 0
  have B (l z) (e:z=base w (fB c)+(u+l*n2)) : Q (fB c) (U l) (T z (base w (fB c)+min (if fB c< s then size w (fB c) else 0) (u+n3*n2))) :=
    (Po.ite (c:=l< n3) (R pB 0).pos fun _=>R pB _).cg (fun _=>rfl) (by by_cases h:l< n3<;>simp [T,e,n0,h])
  have C (J k) := B (16*J+k) (hop (base w (fB c)+u+16*J*n2) n2 k) (by rw [hop_eq];/-> J k : ℕ  ⊢ base w (fB c) + u + 16 * J * n2 + k * n2 = base w (fB c) + (u + (16 * J + k) * n2) -/ ring)
  --> C : ∀ (J k : ℕ), Q (fB c) (U (16 * J + k)) (T (hop (base w (fB c) + u + 16 * J * n2) n2 k) (base w (fB c) + min (if fB c < s then size w (fB c) else 0) (u + n3 * n2)))
  --> ⊢ (long)
  have p:=(R pB 0).pos
  --> p : 0 ≤ if fB c < s then height w (fB c) else 0  ⊢ (long)
  by_cases k3:fK c=3<;>simp only [k3,↓reduceIte,Nat.reduceEqDiff] at pA ⊢
  --> k3 : fK c = 3;  pA : prt s ≤ prt (fA c)  ⊢ (long)
  · refine ((Po.sum' (n:=(n3+15)/16) n3 (by omega) fun J=>(Po.sum 16 fun k=>(R pA ((if o=1 then j else t/n2)*n3+(16*J+k))).mul (C J k)).mod).cg (fun x=>blk _ (by omega)) fun p x=>congrArg _ (sum_congr rfl fun J _=>congrArg (·%p) ?_)).mono le_rfl le_rfl ?_
    --> p x J : ℕ;  x✝ : J ∈ range ((n3 + 15) / 16)  ⊢ (long)
    · simp only [←S16_eq,←add_assoc];simp only [S16,T,hop,←add_assoc]
    --> ⊢ ↑n3 * (↑16 * ((if fA c < s then height w (fA c) else 0) * if fB c < s then height w (fB c) else 0)) ≤ (1000000000000000000000000 * ↑n3 * if fA c < s then height w (fA c) else 0) * if fB c < s then height w (fB c) else 0
    push_cast;/-> ⊢ ↑n3 * (16 * …) ≤ … -/ linarith [mul_nonneg n3.cast_nonneg (mul_nonneg (R pA 0).pos p)]
  --> k3 : ¬fK c = 3;  pA : own (fA c) + prt s / 2 ≠ 1  ⊢ (long)
  let W:=if own (fA c)=2 then word else lc (2*w+prt s/2)
  rw [show lf w (fA c)=lfW W (64*w+fA c) by rw [lf_eq];unfold W;split;rfl;congr 3;rename_i e;clear*-pA e;grind [own,prt]];generalize 64*w+fA c=L
  --> L : ℕ  ⊢ (long)
  have E (e) := (Po.pw 1 (min e (lx L))).mono (e':=lx L) (by simp) le_rfl le_rfl
  --> E : ∀ (e : ℕ), Po (fun x => (if 1 = 0 then x else 0.5) ^ min e (lx L)) (fun x1 x2 => run.pw x1 x2 1 (min e (lx L))) (lx L) (if 1 = 0 then min e (lx L) else 0) 1
  --> ⊢ (long)
  by_cases k1:fK c=1<;>simp only [k1,↓reduceIte]
  --> k1 : fK c = 1  ⊢ (long)
  · generalize i*fZ c=i;set r:=trow L o (j/16);set m:=min (r%512) ((n3+15)/16);set g:=lg L i
    have e : (r/512*512+m)%512=m∧∀J< m,tat (r/512*512+m) J=tat r J := ⟨by omega,fun J h=>if_congr (by omega) (congrArg _ (by omega)) rfl⟩
    have K (J b d) := ((Po.sum 16 fun k=>(Po.word (W (tAd b g d/256*256+((tAd b g d+j%16*(tSt b o%256))%256+k*(tSt b (1-o)%256))%256)) g j k).mul (C J k)).cg (fun _=>rfl) fun p x=>ker_eq ..).mul (E (tEx b g d))
    refine ((Po.sum' (n:=m) ((n3+15)/16) (by omega) fun J=>Po.sum' (n:=tat r J%64) 64 (by omega) fun d=>(K J (tat r J) d).mod).cg (fun x=>?_) fun p x=>congrArg _ ?_).mono (by omega) (by simp) (by push_cast;/-> ⊢ ↑((n3 + 15) / 16) * (64 * (16 * (3 * 2 ^ 59 * if fB c < s then height w (fB c) else 0) * 1)) ≤ 1000000000000000000000000 * (18e-4 * ↑((n3 + 15) / 16)) * 1 * if fB c < s then height w (fB c) else 0 -/ linarith [mul_nonneg ((n3+15)/16).cast_nonneg p])
    --> x : ℝ  ⊢ (long)
    · rw [blk m fun l a b=>by simp [lfW,show tile L o (j/16) (l/16)=0 from if_neg (by omega)]]
      refine sum_congr rfl fun J _=>?_;simp only [sum_mul];rw [sum_comm];refine sum_congr rfl fun k h=>?_;simp at h
      --> J : ℕ;  x✝ : J ∈ range m;  k : ℕ;  h : k < 16  ⊢ (long)
      simp only [lfW,wAd,flp,show (16*J+k)/16=J∧(16*J+k)%16=k∧(16*J+k)%2=k%2 by omega,sum_mul];exact sum_congr rfl fun _ _=>mul_right_comm ..
    --> p x : ℕ  ⊢ (long)
    refine sum_congr (by rw [e.1]) fun J h=>?_;rw [e.2 J (mem_range.1 h)]
    --> J : ℕ;  h : J ∈ range m  ⊢ (long)
    refine sum_congr rfl fun d _=>congrArg (·*_%p) ?_
    --> d : ℕ;  x✝ : d ∈ range (tat r J % 64)  ⊢ (long)
    by_cases e:own (fA c)=2<;>simp only [W,e,↓reduceIte]<;>simp only [ker16,S16,flp,Nat.reduceMod,T,hop]
  --> k1 : ¬fK c = 1  ⊢ (long)
  refine ((Po.ite (c:=tile L o (i/16) (j/16)≠0) (by positivity) fun _=>Po.sum n3 fun l=>((Po.sum' (n:=tile L o (i/16) (j/16)%64) 64 (by omega) fun d=>(Po.word (W (wAd (tile L o (i/16) (j/16)) (lg L l) d o i j)) (lg L l) i j).mod.mul (E (tEx (tile L o (i/16) (j/16)) (lg L l) d))).mod.mul (B l _ (add_assoc ..))).mod).cg (fun x=>?_) fun p x=>congrArg _ ?_).mono (by omega) (by simp) (by push_cast;/-> ⊢ ↑n3 * (64 * (3 * 2 ^ 59 * 1) * if fB c < s then height w (fB c) else 0) ≤ 1000000000000000000000000 * ↑n3 * 1 * if fB c < s then height w (fB c) else 0 -/ linarith [mul_nonneg n3.cast_nonneg p])
  --> x : ℝ
  --> ⊢ (∑ x_1 ∈ range n3, lfW W L o x_1 i j * if fB c < s then val w (fB c) (u + x_1 * n2) x else 0) = if tile L o (i / 16) (j / 16) ≠ 0 then ∑ i_1 ∈ range n3, (∑ i_2 ∈ range (tile L o (i / 16) (j / 16) % 64), (↑(flp (W (wAd (tile L o (i / 16) (j / 16)) (lg L i_1) i_2 o i j)) (lg L i_1) i j) - 576460752303423488) * (if 1 = 0 then x else 0.5) ^ min (tEx (tile L o (i / 16) (j / 16)) (lg L i_1) i_2) (lx L)) * U i_1 x else 0
  · by_cases e:tile L o (i/16) (j/16)=0;simp [lfW,e];rw [if_pos e];/-> e : ¬tile L o (i / 16) (j / 16) = 0  ⊢ (∑ x_1 ∈ range n3, lfW W L o x_1 i j * if fB c < s then val w (fB c) (u + x_1 * n2) x else 0) = ∑ i_1 ∈ range n3, (∑ i_2 ∈ range (tile L o (i / 16) (j / 16) % 64), (↑(flp (W (wAd (tile L o (i / 16) (j / 16)) (lg L i_1) i_2 o i j)) (lg L i_1) i j) - 576460752303423488) * (if 1 = 0 then x else 0.5) ^ min (tEx (tile L o (i / 16) (j / 16)) (lg L i_1) i_2) (lx L)) * U i_1 x -/ exact sum_congr rfl fun l h=>by simp only [U,if_pos (mem_range.1 h)];/-> l : ℕ;  h : l ∈ range n3  ⊢ (lfW W L o l i j * if fB c < s then val w (fB c) (u + l * n2) x else 0) = (∑ i_1 ∈ …, (↑(flp (W (wAd (tile L o (i / 16) (j / 16)) (lg L l) i_1 o i j)) (lg L l) i j) - 576460752303423488) * (if 1 = 0 then x else 0.5) ^ min (tEx (tile L o (i / 16) (j / 16)) (lg L l) i_1) (lx L)) * if fB c < s then val w (fB c) (u + l * n2) x else 0 -/ rfl
  --> p x : ℕ  ⊢ (long)
  · by_cases e:own (fA c)=2<;>simp only [W,e,↓reduceIte,ne_eq,ite_not,T]
open MeasureTheory Chance in
omit hw in
lemma many (B:Finset ℕ) (l:B⊆range (85*2^47)) (e:∀y<85*2^47,∀z<85*2^47,fails y z=0→ y∈B∧z∈B) : 85*2^47<31623*#B := by
  set S:={d|pick d∈B}
  have m : MeasurableSet S := measurable_randint _ _ (t:=B) trivial
  have a : law.real S≤#B/(85*2^47) := by
    grw [show S=⋃z∈B,{d|randint d 0 (85*2^47)=z} by ext;simp [S,pick],measureReal_biUnion_finset_le,sum_congr rfl fun z h=>law_randint 0 (k:=z) (mem_range.1 (l h))];norm_num;/-> ⊢ ↑(#B) * (1 / 11962686510202880) ≤ ↑(#B) / 11962686510202880 -/ linarith
  have h:=Fa.chance.trans_le (measureReal_mono (s₂:=⋂i∈range 2,(part · i)⁻¹' S) fun d h=>by simpa [range_add_one,S] using! (e _ (randint_lt _ _ (by simp)) _ (randint_lt _ _ (by simp)) h.1).symm)
  --> h : 1 / 10 ^ 9 < law.real (⋂ i ∈ range 2, (fun x => part x i) ⁻¹' S)
  rw [Measure.real,indep_part.meas_biInter fun i _=>⟨S,m,rfl⟩] at h
  --> h : 1 / 10 ^ 9 < (∏ i ∈ range 2, law ((fun d => part d i) ⁻¹' S)).toReal
  simp only [(law_part _).measure_preimage m.nullMeasurableSet,prod_const,ENNReal.toReal_pow,card_range,←measureReal_def] at h
  --> h : 1 / 10 ^ 9 < law.real S ^ 2
  by_contra! k;rify at k;grw [a,show (#B/(85*2^47):ℝ)≤1/31623 by linarith] at h;/-> h : 1 / 10 ^ 9 < (1 / 31623) ^ 2;  k : 31623 * ↑(#B) ≤ 85 * 2 ^ 47  ⊢ False -/ norm_num at h
open Classical in theorem val_zero {s} (T:fT (code s)=1) (t x) : val w s t x=0 := by
  by_cases h:t< size w s;swap;rw [val];/-> h : ¬t < size w s  ⊢ (long) -/ simp [h]
  --> h : t < size w s
  obtain ⟨A,B,a,b,c,e,m⟩:=val_po hw s t h;obtain ⟨d,H,-⟩:=Fa.pages w hw s (size_pos h)
  --> A B : ℕ[X];  a : A.natDegree ≤ Numerics.grade w s 1;  b : B.natDegree ≤ Numerics.grade w s 1
  --> c : (aeval 1) A + (aeval 1) B ≤ height w s * 2 ^ Numerics.grade w s 0
  --> e : ∀ (x : ℝ), (aeval x) A - (aeval x) B = 2 ^ Numerics.grade w s 0 * val w s t x
  --> m : ∀ (p x : ℕ), p % 2 = 1 → (aeval ↑x) A - (aeval ↑x) B = 2 ^ Numerics.grade w s 0 * ↑((fun p x => run.T (lc (2 * w + prt s / 2)) w (prt s) p x (nb p) (base w s + t)) p x)
  --> d : Numerics.grade w s 1 ≤ 11400;  H : height w s * 2 ^ Numerics.grade w s 0 < 671088640 ^ 260
  set P:ℤ[X]:=A.map (algebraMap _ _)-B.map (algebraMap _ _)
  have E {R:Type} [CommRing R] (x:R) : aeval x A-aeval x B=aeval x P := by simp only [P,map_sub,aeval_map_algebraMap]
  by_contra ne;have p0 : P.leadingCoeff.natAbs≠0 := fun z=>by simp at z;/-> ne : ¬val w s t x = 0;  z : P = 0  ⊢ False -/ simpa [E,z,ne] using e x
  --> ne : ¬val w s t x = 0  ⊢ False
  have L : P.leadingCoeff.natAbs<671088640^260 := by
    have (A:ℕ[X]) (i) : A.coeff i≤ A.eval 1 := by induction A using Polynomial.induction_on'<;>simp [coeff_monomial]<;>grind
    have k:=c.trans_lt H;generalize 260=n at k;rw [ae,ae] at k;norm_cast at k
    --> n : ℕ;  k : eval 1 A + eval 1 B < 671088640 ^ n  ⊢ P.leadingCoeff.natAbs < 671088640 ^ n
    rw [leadingCoeff];generalize P.natDegree=i;have:=And.intro (this A i) (this B i);simp [P];/-> i : ℕ;  this : A.coeff i ≤ eval 1 A ∧ B.coeff i ≤ eval 1 B  ⊢ (↑(A.coeff i) - ↑(B.coeff i)).natAbs < 671088640 ^ n -/ omega
  have D : P.natDegree≤11400 := by grw [natDegree_sub_le,natDegree_map_le,natDegree_map_le];/-> ⊢ max A.natDegree B.natDegree ≤ 11400 -/ omega
  clear_value P;set S:={p∈P.leadingCoeff.natAbs.primeFactors|671088640≤ p}
  have s1 : #S<260 := (Nat.pow_lt_pow_iff_right (by simp)).1 (L.trans_le' ((pow_card_le_prod S _ _ fun _ h=>(mem_filter.1 h).2).trans (Nat.le_of_dvd (by omega) ((prod_dvd_prod_of_subset _ _ _ (filter_subset ..)).trans (Nat.prod_primeFactors_dvd _)))))
  let G (z) := let p:=prime (z/671088640);notPrime (z/671088640) p=0∧pr (lc (2*w+prt s/2)) w (prt s) p (z%671088640)=0
  have j : prt s<4 := by unfold prt;/-> ⊢ (if s < cut1 then 0 else if s < cut2 then 1 else if s < cut3 then 2 else 3) < 4 -/ split_ifs<;>omega
  have F (z) (f:G z) : let p:=prime (z/671088640);primeIx p=z/671088640∧671088640≤ p∧p.Prime∧aeval ((z%671088640:ℕ):ZMod p) P=0 := by
    intro p;obtain ⟨⟨a,b,c,d⟩,-⟩:=(ite_eq_iff.1 f.1).resolve_right (by simp);have r:=f.2;simp only [pr] at r
    --> p : ℕ;  a : primeIx (prime (z / 671088640)) = z / 671088640;  b : 671088640 ≤ prime (z / 671088640)
    --> c : prime (z / 671088640) < 1073741824;  d : ∀ k < 32768, prime (z / 671088640) % (k + 2) ≠ 0
    --> r : ∑ s_1 ∈ range nStage, ∑ t ∈ range (if prt s_1 = prt s then fT (code s_1) * size w s_1 else 0), run.T (lc (2 * w + prt s / 2)) w (prt s) (prime (z / 671088640)) (z % 671088640) (nb (prime (z / 671088640))) (base w s_1 + t) = 0
    --> ⊢ primeIx p = z / 671088640 ∧ 671088640 ≤ p ∧ Nat.Prime p ∧ (aeval ↑(z % 671088640)) P = 0
    change _≤ p at b;change p<_ at c;change ∀k<_,p%_≠0 at d
    --> b : 671088640 ≤ p;  c : p < 1073741824;  d : ∀ k < 32768, p % (k + 2) ≠ 0
    refine ⟨a,b,Nat.prime_def_le_sqrt.2 ⟨by omega,fun k u v w=>d (k-2) (by have:=(Nat.sqrt_lt (n:=32768)).2 c;omega) (by simp [u,Nat.mod_eq_zero_of_dvd w])⟩,?_⟩
    --> ⊢ (aeval ↑(z % 671088640)) P = 0
    rw [←E,m _ _ (by have:=d 0;omega)];simp only [p];erw [sum_eq_zero_iff.1 (sum_eq_zero_iff.1 r s (by simp [size_pos h])) t (by simpa [T])];/-> ⊢ 2 ^ Numerics.grade w s 0 * ↑0 = 0 -/ simp
  have M:=many (filter G _) (filter_subset ..) fun y a z b f=>by
    --> y : ℕ;  a : y < 85 * 2 ^ 47;  z : ℕ;  b : z < 85 * 2 ^ 47;  f : fails y z = 0
    --> ⊢ y ∈ filter G (range (85 * 2 ^ 47)) ∧ z ∈ filter G (range (85 * 2 ^ 47))
    simp only [fails,Nat.add_eq_zero_iff,sum_eq_zero_iff,mem_range] at f;have:=f.2 ((2*w+prt s/2)/5) (by omega) ((2*w+prt s/2)%5) (by omega)
    --> f : (notPrime (y / 671088640) (prime (y / 671088640)) = 0 ∧ notPrime (z / 671088640) (prime (z / 671088640)) = 0) ∧ ∀ i < 4, ∀ i_1 < 5, run (5 * i + i_1) (prime (y / 671088640)) (y % 671088640) (prime (z / 671088640)) (z % 671088640) = 0
    --> this : run (5 * ((2 * w + prt s / 2) / 5) + (2 * w + prt s / 2) % 5) (prime (y / 671088640)) (y % 671088640) (prime (z / 671088640)) (z % 671088640) = 0
    rw [Nat.div_add_mod,(run_ex _).choose_spec,←lc,sum_eq_zero_iff] at this;have q (i) (h:i<4∧i%2=prt s%2):=(if_pos h.1).symm.trans (this i (by simp;/-> this : ∀ i ∈ range 8, (if i < 4 then pr (lc (2 * w + prt s / 2)) ((2 * w + prt s / 2) / 2) ((2 * w + prt s / 2) % 2 * 2 + i % 2) (if i < 2 then prime (y / 671088640) else prime (z / 671088640)) (if i < 2 then y % 671088640 else z % 671088640) else 0) = 0;  i : ℕ;  h : i < 4 ∧ i % 2 = prt s % 2  ⊢ i < 8 -/ omega))
    --> this : ∀ i ∈ range 8, (if i < 4 then pr (lc (2 * w + prt s / 2)) ((2 * w + prt s / 2) / 2) ((2 * w + prt s / 2) % 2 * 2 + i % 2) (if i < 2 then prime (y / 671088640) else prime (z / 671088640)) (if i < 2 then y % 671088640 else z % 671088640) else 0) = 0
    --> q : ∀ (i : ℕ), i < 4 ∧ i % 2 = prt s % 2 → pr (lc (2 * w + prt s / 2)) ((2 * w + prt s / 2) / 2) ((2 * w + prt s / 2) % 2 * 2 + i % 2) (if i < 2 then prime (y / 671088640) else prime (z / 671088640)) (if i < 2 then y % 671088640 else z % 671088640) = 0
    have j (i) (h:i%2=prt s%2) : (2*w+prt s/2)%2*2+i%2=prt s := by omega
    simp +contextual only [show (2*w+prt s/2)/2=w by omega,j] at q
    --> q : ∀ (i : ℕ), i < 4 ∧ i % 2 = prt s % 2 → pr (lc (2 * w + prt s / 2)) w (prt s) … … = 0
    simp only [mem_filter,mem_range,G];/-> ⊢ (y < 85 * 2 ^ 47 ∧ notPrime (y / 671088640) (prime (y / 671088640)) = 0 ∧ pr (lc (2 * w + prt s / 2)) w (prt s) (prime (y / 671088640)) (y % 671088640) = 0) ∧ z < 85 * 2 ^ 47 ∧ notPrime (z / 671088640) (prime (z / 671088640)) = 0 ∧ pr (lc (2 * w + prt s / 2)) w (prt s) (prime (z / 671088640)) (z % 671088640) = 0 -/ exact ⟨⟨a,f.1.1,by simpa only [if_pos (Nat.mod_lt (prt s) two_pos)] using q (prt s%2) (by omega)⟩,b,f.1.2,by simpa using q (prt s%2+2) (by omega)⟩

  --> M : 85 * 2 ^ 47 < 31623 * #(filter G (range (85 * 2 ^ 47)))
  grw [card_eq_sum_card_fiberwise (f:=(·/671088640)) (t:=range (17*2^20)) (fun z h=>by simp at h ⊢;omega),sum_le_sum (g:=fun r=>(if r∈S.image primeIx then 671088640 else 0)+11400) fun r _=>?_,sum_add_distrib,sum_ite_mem,sum_const,inter_subset_right,card_image_le,s1] at M
  --> M : 85 * 2 ^ 47 < 31623 * (260 • 671088640 + ∑ x ∈ range (17 * 2 ^ 20), 11400)
  · rw [sum_const,card_range] at M;/-> M : 85 * 2 ^ 47 < 31623 * (260 • 671088640 + (17 * 2 ^ 20) • 11400) -/ simp at M
  --> M : 85 * 2 ^ 47 < 31623 * ∑ b ∈ range (17 * 2 ^ 20), #({a ∈ filter G (range (85 * 2 ^ 47)) | a / 671088640 = b})
  --> r : ℕ;  x✝ : r ∈ range (17 * 2 ^ 20)
  --> ⊢ #({a ∈ filter G (range (85 * 2 ^ 47)) | a / 671088640 = r}) ≤ (if r ∈ image primeIx S then 671088640 else 0) + 11400
  split
  --> h✝ : r ∈ image primeIx S
  --> ⊢ #({a ∈ filter G (range (85 * 2 ^ 47)) | a / 671088640 = r}) ≤ 671088640 + 11400
  · grw [card_le_card (t:=Ico (r*671088640) (r*671088640+671088640)) fun z=>by simp;omega];/-> ⊢ #(Ico (r * 671088640) (r * 671088640 + 671088640)) ≤ 671088640 + 11400 -/ simp
  --> h✝ : r ∉ image primeIx S  ⊢ #({a ∈ filter G (range (85 * 2 ^ 47)) | a / 671088640 = r}) ≤ 0 + 11400
  by_contra! k;obtain ⟨z,h⟩:=card_pos.1 (pos_of_gt k);simp only [mem_filter] at h
  --> k : 0 + 11400 < #({a ∈ filter G (range (85 * 2 ^ 47)) | a / 671088640 = r});  z : ℕ
  --> h : (z ∈ range (85 * 2 ^ 47) ∧ G z) ∧ z / 671088640 = r  ⊢ False
  obtain ⟨a,b,c,-⟩:=F z h.1.2;rw [h.2] at a b c;have:=Fact.mk c
  --> a : primeIx (prime r) = r;  b : 671088640 ≤ prime r;  c : Nat.Prime (prime r)
  --> this : Fact (Nat.Prime (prime r))
  have n : P.map (algebraMap _ (ZMod (prime r)))≠0 := fun e=>‹r∉_› (mem_image.2 ⟨_,mem_filter.2 ⟨Nat.mem_primeFactors.2 ⟨c,by simpa [ZMod.intCast_zmod_eq_zero_iff_dvd,Int.natCast_dvd] using congr(coeff $e P.natDegree),p0⟩,b⟩,a⟩)
  --> n : Polynomial.map (algebraMap ℤ (ZMod (prime r))) P ≠ 0
  refine k.not_ge ((card_le_card_of_injOn (fun z=>((z%671088640:ℕ):ZMod (prime r))) (t:=(P.aroots _).toFinset) (fun z h=>?_) fun y h z k e=>?_).trans (by grw [Multiset.toFinset_card_le,card_roots',natDegree_map_le,D]))
  --> h✝ : (z✝ ∈ range (85 * 2 ^ 47) ∧ G z✝) ∧ z✝ / 671088640 = r
  --> h : z ∈ ↑({a ∈ filter G (range (85 * 2 ^ 47)) | a / 671088640 = r})
  --> ⊢ (fun z => ↑(z % 671088640)) z ∈ ↑(P.aroots (ZMod (prime r))).toFinset
  · obtain ⟨y,rfl⟩:=mem_filter.1 h;exact Multiset.mem_toFinset.2 (mem_aroots'.2 ⟨n,(F z (mem_filter.1 y).2).2.2.2⟩)
  --> h✝ : (z✝ ∈ range (85 * 2 ^ 47) ∧ G z✝) ∧ z✝ / 671088640 = r;  y : ℕ
  --> h : y ∈ ↑({a ∈ filter G (range (85 * 2 ^ 47)) | a / 671088640 = r})
  --> k : z ∈ ↑({a ∈ filter G (range (85 * 2 ^ 47)) | a / 671088640 = r})
  --> e : (fun z => ↑(z % 671088640)) y = (fun z => ↑(z % 671088640)) z  ⊢ y = z
  · have:=((ZMod.natCast_eq_natCast_iff ..).1 e).eq_of_lt_of_lt (by omega) (by omega);simp at h k;/-> this : y % 671088640 = z % 671088640;  h : (y < 11962686510202880 ∧ G y) ∧ y / 671088640 = r;  k : (z < 11962686510202880 ∧ G z) ∧ z / 671088640 = r -/ omega
end MA

end
end

section -- Norm

open Finset Matrix Kronecker
noncomputable section
namespace TN
abbrev Mat (m n:Type) := Matrix m n ℝ
macro "fins" xs:(ppSpace colGt ident)* : command => return ⟨Lean.mkNullNode (←xs.mapM fun x=>`(variable {$x:ident : Type} [Fintype $x] [DecidableEq $x]))⟩
fins m n k l
def nr (v:m→ℝ) := ‖WithLp.toLp 2 v‖
def fro (A:Mat m n) := nr A.vec
open scoped Matrix.Norms.L2Operator in
def opn (A:Mat m n) := ‖A‖
def nu (f:ℕ) (A:Mat m n) := if f=0 then opn A else fro A
variable (u v:m→ℝ) (w:n→ℝ) (A B:Mat m n) (C:Mat n k) (c:ℝ) (f:ℕ)
lemma nr0 : 0≤ nr v := norm_nonneg _
lemma fro0 : 0≤ fro A := nr0 _
open scoped Matrix.Norms.L2Operator in
lemma opn0 : 0≤ opn A := norm_nonneg _
lemma nu0 : 0≤ nu f A := by unfold nu;split;/-> h✝ : f = 0  ⊢ 0 ≤ opn A -/ exacts [opn0 _,fro0 _]
open Lean Meta Mathlib.Meta.Positivity in
elab "pos0" : tactic => Elab.Tactic.withMainContext do
  (←instantiateMVars (←Elab.Tactic.getMainTarget)).forEach fun e=>do
    for (a,n,b) in [(``nr,3,``nr0),(``fro,5,``fro0),(``opn,6,``opn0),(``nu,7,``nu0)] do
      if e.isAppOfArity a n && !e.hasLooseBVars then Elab.Tactic.evalTactic (←`(tactic|have : 0≤$(←Elab.Term.exprToSyntax e) := $(mkIdent b) ..))
macro "grs" "[" r:Lean.Parser.Tactic.rwRule,* "]" l:(Lean.Parser.Tactic.location)? : tactic => do
  let t←r.getElems.mapM fun r=>`(tactic|(grw [$r] $[$l]?;repeat grw [$r] $[$l]?))
  `(tactic|($[$t];*))
macro "pos" : tactic => `(tactic|(pos0;positivity))
macro_rules | `(tactic|gcongr_discharger) => `(tactic|pos)
lemma nr_sq : nr v^2=∑i,v i^2 := by simp [nr,EuclideanSpace.norm_sq_eq]
lemma nr_dot : nr v^2=v⬝ᵥv := by rw [nr_sq];simp [dotProduct,sq]
lemma nr_add : nr (u+v)≤ nr u+nr v := norm_add_le (WithLp.toLp 2 u) _
lemma nr_sub : nr (u-v)≤ nr u+nr v := norm_sub_le (WithLp.toLp 2 u) _
lemma nr_smul : nr (c•v)=|c| *nr v := norm_smul c (WithLp.toLp 2 v)
@[simp] lemma nr_neg : nr (-v)=nr v := norm_neg (WithLp.toLp 2 v)
@[simp] lemma nr_zero : nr (0:m→ℝ)=0 := by simp [nr]
lemma nr_le0 : nr v≤0↔v=0 := by simp [nr]
lemma dot_le : |u⬝ᵥv|≤ nr u*nr v := by
  rw [dotProduct_comm];exact abs_real_inner_le_norm (WithLp.toLp 2 u) (WithLp.toLp 2 v)
lemma sq_le {a b:ℝ} (h:a^2≤ b^2) (p:0≤ b:=by pos) : a≤ b := le_of_sq_le_sq h p
section
open scoped Matrix.Norms.L2Operator
lemma nr_mul : nr (A*ᵥw)≤ opn A*nr w := l2_opNorm_mulVec A (WithLp.toLp 2 w)
lemma opn_le {A:Mat m n} {c} (h:∀w,nr (A*ᵥw)≤ c*nr w) (p:0≤ c:=by pos) : opn A≤ c := ContinuousLinearMap.opNorm_le_bound _ p fun w=>h w.1
@[simp] lemma opn_T : opn Aᵀ=opn A := l2_opNorm_conjTranspose A
lemma opn_mul : opn (A*C)≤ opn A*opn C := l2_opNorm_mul _ _
lemma opn_add : opn (A+B)≤ opn A+opn B := norm_add_le _ _
lemma opn_sub : opn (A-B)≤ opn A+opn B := norm_sub_le _ _
lemma nu_smul : nu f (c•A)=|c| *nu f A := by unfold nu;split;/-> h✝ : f = 0  ⊢ opn (c • A) = |c| * opn A -/ exacts [norm_smul c A,nr_smul A.vec c]
end
lemma opn_one : opn (1:Mat m m)≤1 := opn_le (by simp)
def ip := (Aᵀ*B).trace
lemma ip_vec : A.vec⬝ᵥB.vec=ip A B := vec_dotProduct_vec _ _
lemma ip_sum : ip A B=∑i,∑j,A i j*B i j := by rw [sum_comm];/-> ⊢ ip A B = ∑ y, ∑ x, A x y * B x y -/ rfl
lemma ip_comm : ip A B=ip B A := by simp [ip_sum,mul_comm]
lemma fro_ip : fro A^2=ip A A := by rw [fro,nr_dot,ip_vec]
lemma fro_sq : fro A^2=∑i,∑j,A i j^2 := by rw [fro_ip,ip_sum];/-> ⊢ ∑ i, ∑ j, A i j * A i j = ∑ i, ∑ j, A i j ^ 2 -/ simp [sq]
lemma ip_le : |ip A B|≤ fro A*fro B := ip_vec A B▸dot_le _ _
lemma fro_add : fro (A+B)≤ fro A+fro B := nr_add A.vec B.vec
@[simp] lemma fro_T : fro Aᵀ=fro A := by rw [←sq_eq_sq₀ (by pos) (by pos),fro_sq,fro_sq,sum_comm];/-> ⊢ ∑ y, ∑ x, Aᵀ x y ^ 2 = ∑ i, ∑ j, A i j ^ 2 -/ rfl
lemma fro_mul : fro (A*C)≤ opn A*fro C := by
  refine sq_le ?_;rw [mul_pow,fro_sq,fro_sq,sum_comm,sum_comm (γ:=n),mul_sum];gcongr with j
  --> j : k;  a✝ : j ∈ univ  ⊢ ∑ x, (A * C) x j ^ 2 ≤ opn A ^ 2 * ∑ x, C x j ^ 2
  simpa only [mul_pow,nr_sq] using! pow_le_pow_left₀ (nr0 _) (nr_mul (Cᵀ j) A) 2
lemma fro_mul' : fro (A*C)≤ fro A*opn C := by simpa only [←transpose_mul,fro_T,opn_T,mul_comm] using fro_mul Cᵀ Aᵀ
lemma opn_fro : opn A≤ fro A := opn_le fun w=>by
  --> ⊢ nr (A *ᵥ w) ≤ fro A * nr w
  refine sq_le ?_;rw [mul_pow,fro_sq,nr_sq,nr_sq,sum_mul];gcongr;/-> i : m;  a✝ : i ∈ univ  ⊢ (A *ᵥ w) i ^ 2 ≤ (∑ j, A i j ^ 2) * ∑ i, w i ^ 2 -/ apply sum_mul_sq_le_sq_mul_sq
lemma nu_fro : nu f A≤ fro A := by unfold nu;split;/-> h✝ : f = 0  ⊢ opn A ≤ fro A -/ exacts [opn_fro _,le_rfl]
lemma opn_vv : opn (vecMulVec v w)≤ nr v*nr w := by
  grw [opn_fro];refine sq_le ?_;/-> ⊢ fro (vecMulVec v w) ^ 2 ≤ (nr v * nr w) ^ 2 -/ simp [fro_sq,mul_pow,nr_sq,vecMulVec,sum_mul_sum]
@[simp] lemma nu_zero : nu f (0:Mat m n)=0 := by simpa using nu_smul (0:Mat m n) 0 f
lemma nu_add : nu f (A+B)≤ nu f A+nu f B := by unfold nu;split;/-> h✝ : f = 0  ⊢ opn (A + B) ≤ opn A + opn B -/ exacts [opn_add _ _,fro_add _ _]
lemma nu_sum (A:k→ Mat m n) : nu f (∑i,A i)≤∑i,nu f (A i) := le_sum_of_subadditive _ (by simp) (nu_add · · f) _ _
lemma bil_le : |v⬝ᵥA*ᵥw|≤ nr v*(opn A*nr w) := by grw [dot_le,nr_mul]
lemma opn_bil {A:Mat m n} {c} (h:∀v w,v⬝ᵥA*ᵥw≤ nr v*(c*nr w)) (p:0≤ c:=by pos) : opn A≤ c := opn_le fun w=>by
  --> ⊢ nr (A *ᵥ w) ≤ c * nr w
  have:=h (A*ᵥw) w;rw [←nr_dot] at this;/-> this : nr (A *ᵥ w) ^ 2 ≤ nr (A *ᵥ w) * (c * nr w) -/ nlinarith [mul_nonneg p (nr0 w)]
lemma nu_eqv (e:k≃ m) (A:Mat m m) : nu f (A.submatrix e e)≤ nu f A := by
  have h (v:m→ℝ) : nr (v∘ e)=nr v := by rw [←sq_eq_sq₀ (by pos) (by pos),nr_sq,nr_sq,←e.sum_comp];/-> ⊢ ∑ i, (v ∘ ⇑e) i ^ 2 = ∑ i, v (e i) ^ 2 -/ rfl
  unfold nu;split
  --> h✝ : f = 0  ⊢ opn (submatrix A ⇑e ⇑e) ≤ opn A
  · refine opn_le fun w=>?_;grw [submatrix_mulVec_equiv,h,nr_mul,←h];/-> w : k → ℝ  ⊢ opn A * nr ((w ∘ ⇑e.symm) ∘ ⇑e) ≤ opn A * nr w -/ simp [Function.comp_assoc]
  --> h✝ : ¬f = 0  ⊢ fro (submatrix A ⇑e ⇑e) ≤ fro A
  · refine sq_le ?_;/-> ⊢ fro (submatrix A ⇑e ⇑e) ^ 2 ≤ fro A ^ 2 -/ simp [fro_sq,←e.sum_comp]
lemma sq_fib (p:m→ k) : nr (fun a=>nr fun i=>if p i=a then v i else 0)=nr v := by
  rw [←sq_eq_sq₀ (by pos) (by pos)];simp only [nr_sq];rw [sum_comm];/-> ⊢ ∑ y, ∑ x, (if p y = x then v y else 0) ^ 2 = ∑ i, v i ^ 2 -/ simp
def msk (p q:m→ Prop) [DecidablePred p] [DecidablePred q] (A:Mat m m) : Mat m m := of fun i j=>if p i∧q j then A i j else 0
abbrev Maj (f) (A:Mat m m) (p:m→ k) (N:Mat k k) := ∀a b,nu f (msk (p ·=a) (p ·=b) A)≤ N a b
lemma Maj.le {f} {A:Mat m m} {p:m→ k} {N} (h:Maj f A p N) : nu f A≤ nu f N := by
  simp only [Maj,nu] at *;split_ifs at *
  --> h✝ : f = 0;  h : ∀ (a b : k), opn (msk (fun x => p x = a) (fun x => p x = b) A) ≤ N a b
  --> ⊢ opn A ≤ opn N
  · refine opn_bil fun v w=>?_
    --> v w : m → ℝ  ⊢ v ⬝ᵥ A *ᵥ w ≤ nr v * (opn N * nr w)
    grw [←sq_fib v p,←sq_fib w p,←bil_le,←le_abs_self]
    --> ⊢ v ⬝ᵥ A *ᵥ w ≤ (fun a => nr fun i => if p i = a then v i else 0) ⬝ᵥ N *ᵥ fun a => nr fun i => if p i = a then w i else 0
    rw [show A=∑a,∑b,msk (p ·=a) (p ·=b) A by ext;/-> i✝ j✝ : m  ⊢ A i✝ j✝ = (∑ a, ∑ b, msk (fun x => p x = a) (fun x => p x = b) A) i✝ j✝ -/ simp [Matrix.sum_apply,msk,ite_and]]
    --> ⊢ v ⬝ᵥ (∑ a, ∑ b, msk (fun x => p x = a) (fun x => p x = b) A) *ᵥ w ≤ …
    simp only [sum_mulVec,dotProduct_sum];simp only [dotProduct.eq_1 (m:=k),mulVec.eq_1 (m:=k),mul_sum];gcongr with a _ b
    --> a : k;  a✝¹ : a ∈ univ;  b : k;  a✝ : b ∈ univ
    --> ⊢ v ⬝ᵥ … *ᵥ w ≤ (nr fun i => if p i = a then v i else 0) * (N a b * nr fun i => if p i = b then w i else 0)
    grw [←h,←bil_le,←le_abs_self];simp only [dotProduct,mulVec,mul_sum,msk,of_apply];gcongr 2;/-> i✝ : m;  a✝¹ : i✝ ∈ univ;  i : m;  a✝ : i ∈ univ  ⊢ v i✝ * ((if p i✝ = a ∧ p i = b then A i✝ i else 0) * w i) ≤ (if p i✝ = a then v i✝ else 0) * ((if p i✝ = a ∧ p i = b then A i✝ i else 0) * if p i = b then w i else 0) -/ split_ifs<;>simp_all
  --> h✝ : ¬f = 0;  h : ∀ (a b : k), fro (msk (fun x => p x = a) (fun x => p x = b) A) ≤ N a b
  --> ⊢ fro A ≤ fro N
  · refine sq_le ?_;rw [fro_sq N];trans ∑a,∑b,fro (msk (p ·=a) (p ·=b) A)^2
    --> ⊢ fro A ^ 2 ≤ ∑ a, ∑ b, fro (msk (fun x => p x = a) (fun x => p x = b) A) ^ 2
    · simp only [fro_sq,sum_comm (γ:=k) (α:=m)];/-> ⊢ ∑ i, ∑ j, A i j ^ 2 ≤ ∑ x, ∑ y, ∑ x_1, ∑ x_2, msk (fun x => p x = x_1) (fun x => p x = x_2) A x y ^ 2 -/ simp [msk,ite_and]
    --> ⊢ ∑ a, ∑ b, fro (msk (fun x => p x = a) (fun x => p x = b) A) ^ 2 ≤ ∑ i, ∑ j, N i j ^ 2
    · gcongr;/-> a : k;  a✝¹ : a ∈ univ;  b : k;  a✝ : b ∈ univ  ⊢ fro (msk (fun x => p x = a) (fun x => p x = b) A) ≤ N a b -/ apply h
lemma Maj.msk {f} {A:Mat m m} {p:m→ k} {N} (h:Maj f A p N) (s t:k→ Prop) [DecidablePred s] [DecidablePred t] : nu f (msk (fun i=>s (p i)) (fun i=>t (p i)) A)≤ nu f (msk s t N) := by
  refine Maj.le (p:=p) fun a b=>?_
  --> a b : k  ⊢ nu f (TN.msk (fun x => p x = a) (fun x => p x = b) …) ≤ TN.msk s t N a b
  change _≤ ite _ _ _;split
  --> h✝ : s a ∧ t b
  --> ⊢ nu f (TN.msk (fun x => p x = a) (fun x => p x = b) (TN.msk (fun i => s (p i)) (fun i => t (p i)) A)) ≤ N a b
  · convert h a b using 2;ext;simp only [TN.msk,of_apply];/-> i✝ j✝ : m  ⊢ (if p i✝ = a ∧ p j✝ = b then if s (p i✝) ∧ t (p j✝) then A i✝ j✝ else 0 else 0) = if p i✝ = a ∧ p j✝ = b then A i✝ j✝ else 0 -/ grind
  --> h✝ : ¬(s a ∧ t b)
  --> ⊢ nu f (TN.msk (fun x => p x = a) (fun x => p x = b) (TN.msk (fun i => s (p i)) (fun i => t (p i)) A)) ≤ 0
  · refine le_of_eq_of_le (congrArg _ (Matrix.ext fun i j=>?_)) (nu_zero f).le;simp only [TN.msk,of_apply,Matrix.zero_apply];/-> i j : m  ⊢ (if p i = a ∧ p j = b then if s (p i) ∧ t (p j) then A i j else 0 else 0) = 0 -/ grind
lemma nr_sum (v:k→ m→ℝ) : nr (∑i,v i)≤∑i,nr (v i) := le_sum_of_subadditive _ (by simp) nr_add _ _
lemma nr_prod (v:k×m→ℝ) : nr v^2=∑a,nr (fun i=>v (a,i))^2 := by simp [nr_sq,Fintype.sum_prod_type]
lemma nu_blk (A:Mat (k×m) (k×m)) : nu f A^2≤∑a,∑b,nu f (A.submatrix (a,·) (b,·))^2 := by
  unfold nu;split
  --> h✝ : f = 0  ⊢ opn A ^ 2 ≤ ∑ x, ∑ x_1, opn (submatrix A (fun x_2 => (x, x_2)) fun x => (x_1, x)) ^ 2
  · rw [←Real.le_sqrt (by pos) (by pos)];refine opn_le fun w=>sq_le ?_
    --> w : k × m → ℝ
    --> ⊢ nr (A *ᵥ w) ^ 2 ≤ (√(∑ x, ∑ x_1, opn (submatrix A (fun x_2 => (x, x_2)) fun x => (x_1, x)) ^ 2) * nr w) ^ 2
    rw [mul_pow,Real.sq_sqrt (by pos),nr_prod,nr_prod,sum_mul];gcongr with a
    --> a : k;  a✝ : a ∈ univ
    --> ⊢ (nr fun i => (A *ᵥ w) (a, i)) ^ 2 ≤ (∑ x, opn (submatrix A (fun x => (a, x)) fun x_1 => (x, x_1)) ^ 2) * ∑ a, (nr fun i => w (a, i)) ^ 2
    grw [←sum_mul_sq_le_sq_mul_sq];gcongr
    --> ⊢ (nr fun i => (A *ᵥ w) (a, i)) ≤ ∑ i, opn (submatrix A (fun x => (a, x)) fun x => (i, x)) * nr fun i_1 => w (i, i_1)
    refine le_trans ?_ ((nr_sum _).trans (sum_le_sum fun _ _=>nr_mul _ _))
    --> ⊢ (nr fun i => (A *ᵥ w) (a, i)) ≤ nr (∑ i, … *ᵥ fun i_1 => w (i, i_1))
    apply le_of_eq;congr;ext;/-> x✝ : m  ⊢ (A *ᵥ w) (a, x✝) = (∑ i, (submatrix A (fun x => (a, x)) fun x => (i, x)) *ᵥ fun i_1 => w (i, i_1)) x✝ -/ simp [mulVec,dotProduct,Fintype.sum_prod_type]
  --> h✝ : ¬f = 0  ⊢ fro A ^ 2 ≤ ∑ x, ∑ x_1, fro (submatrix A (fun x_2 => (x, x_2)) fun x => (x_1, x)) ^ 2
  · simp [fro_sq,Fintype.sum_prod_type,sum_comm (γ:=m) (α:=k)]
lemma opn_kron (A:Mat k k) (B:Mat m m) : opn (A⊗ₖB)≤ opn A*opn B := by
  have h {k m:Type} [Fintype k] [DecidableEq k] [Fintype m] [DecidableEq m] (B:Mat m m) : opn ((1:Mat k k)⊗ₖB)≤ opn B := opn_le fun w=>by
    --> A : Mat k✝ k✝;  B✝ : Mat m✝ m✝;  w : k × m → ℝ
    --> ⊢ nr (kroneckerMap (fun x1 x2 => x1 * x2) 1 B *ᵥ w) ≤ opn B * nr w
    refine sq_le ?_;rw [mul_pow,nr_prod,nr_prod,mul_sum];gcongr
    --> a : k;  a✝ : a ∈ univ  ⊢ (nr fun i => … (a, i)) ^ 2 ≤ opn B ^ 2 * (nr fun i => w (a, i)) ^ 2
    grw [←mul_pow,←nr_mul];/-> ⊢ (nr fun i => (kroneckerMap (fun x1 x2 => x1 * x2) 1 B *ᵥ w) (a, i)) ^ 2 ≤ nr (B *ᵥ fun i => w (a, i)) ^ 2 -/ simp [nr_sq,mulVec,dotProduct,Fintype.sum_prod_type,one_apply]
  have e : opn (A⊗ₖ(1:Mat m m))≤ opn ((1:Mat m m)⊗ₖA) := le_trans (by apply le_of_eq;change _=opn _;congr 1;ext;apply mul_comm) (nu_eqv 0 (.prodComm _ _) _)
  grw [show A⊗ₖB=A⊗ₖ(1:Mat m m)*(1:Mat k k)⊗ₖB by simp [←mul_kronecker_mul],opn_mul,e,h,h]
lemma nu_kron (A:Mat k k) (B:Mat m m) : nu f (A⊗ₖB)≤ nu f A*nu f B := by
  unfold nu;split
  --> h✝ : f = 0  ⊢ opn (kroneckerMap (fun x1 x2 => x1 * x2) A B) ≤ opn A * opn B
  · apply opn_kron
  --> h✝ : ¬f = 0  ⊢ fro (kroneckerMap (fun x1 x2 => x1 * x2) A B) ≤ fro A * fro B
  · refine sq_le ?_;/-> ⊢ fro (kroneckerMap (fun x1 x2 => x1 * x2) A B) ^ 2 ≤ (fro A * fro B) ^ 2 -/ simp [fro_sq,mul_pow,Fintype.sum_prod_type,sum_mul_sum]
def Le (A B:Mat m m) := ∀v,v⬝ᵥA*ᵥv≤ v⬝ᵥB*ᵥv
lemma dotT : v⬝ᵥA*ᵥw=(Aᵀ*ᵥv)⬝ᵥw := by rw [dotProduct_mulVec,mulVec_transpose]
lemma Le.conj {A B:Mat m m} (h:Le A B) (L:Mat n m) : Le (L*A*Lᵀ) (L*B*Lᵀ) := fun v=>by simpa only [←mulVec_mulVec,dotT v] using h _
lemma opn_sym {A:Mat m m} {c:ℝ} (s:Aᵀ=A) (h:Le A (c•1)) (k:Le (-A) (c•1)) (c0:0< c) : opn A≤ c := opn_le fun v=>by
  --> ⊢ nr (A *ᵥ v) ≤ c * nr v
  have a:=h (c•v+A*ᵥv);have b:=k (c•v-A*ᵥv)
  --> a : (c • v + A *ᵥ v) ⬝ᵥ A *ᵥ (c • v + A *ᵥ v) ≤ (c • v + A *ᵥ v) ⬝ᵥ (c • 1) *ᵥ (c • v + A *ᵥ v)
  --> b : (c • v - A *ᵥ v) ⬝ᵥ -A *ᵥ (c • v - A *ᵥ v) ≤ (c • v - A *ᵥ v) ⬝ᵥ (c • 1) *ᵥ (c • v - A *ᵥ v)
  simp only [smul_mulVec,one_mulVec,neg_mulVec,dotProduct_neg,mulVec_add,mulVec_sub,mulVec_smul,dotProduct_add,dotProduct_sub,add_dotProduct,sub_dotProduct,dotProduct_smul,smul_dotProduct,dotT v (A*ᵥv),s,smul_eq_mul,←nr_dot] at a b
  --> a : c * (c * v ⬝ᵥ A *ᵥ v + nr (A *ᵥ v) ^ 2) + (c * nr (A *ᵥ v) ^ 2 + A *ᵥ v ⬝ᵥ A *ᵥ A *ᵥ v) ≤ c * (c * (c * nr v ^ 2 + A *ᵥ v ⬝ᵥ v)) + c * (c * v ⬝ᵥ A *ᵥ v + nr (A *ᵥ v) ^ 2)
  --> b : c * -(c * v ⬝ᵥ A *ᵥ v - nr (A *ᵥ v) ^ 2) - -(c * nr (A *ᵥ v) ^ 2 - A *ᵥ v ⬝ᵥ A *ᵥ A *ᵥ v) ≤ c * (c * (c * nr v ^ 2 - A *ᵥ v ⬝ᵥ v)) - c * (c * v ⬝ᵥ A *ᵥ v - nr (A *ᵥ v) ^ 2)
  refine sq_le (le_of_mul_le_mul_left ?_ c0);/-> ⊢ c * nr (A *ᵥ v) ^ 2 ≤ c * (c * nr v) ^ 2 -/ linarith
lemma Le.fac {A:Mat m m} (h:Le 0 A) (s:Aᵀ=A) : ∃B:Mat m m,A=Bᵀ*B := by
  open scoped MatrixOrder in
  exact CStarAlgebra.nonneg_iff_eq_star_mul_self.1 (PosSemidef.of_dotProduct_mulVec_nonneg s fun v=>by simpa using h v).nonneg
def PD (A:Mat m m) := ∃B C:Mat m m,A=Bᵀ*B∧C*B=1
lemma Le.pd {A:Mat m m} {c:ℝ} (h:Le (c•1) A) (s:Aᵀ=A) (c0:0< c) : PD A := by
  simp only [Le,smul_mulVec,one_mulVec,dotProduct_smul,←nr_dot,smul_eq_mul] at h
  --> h : ∀ (v : m → ℝ), c * nr v ^ 2 ≤ v ⬝ᵥ A *ᵥ v
  obtain ⟨B,rfl⟩:=Le.fac (fun v=>by grw [←h];simp;pos) s
  --> B : Mat m m;  s : (Bᵀ * B)ᵀ = Bᵀ * B;  h : ∀ (v : m → ℝ), c * nr v ^ 2 ≤ v ⬝ᵥ (Bᵀ * B) *ᵥ v
  --> ⊢ PD (Bᵀ * B)
  refine ⟨B,B⁻¹,rfl,nonsing_inv_mul _ (Ne.isUnit fun d=>?_)⟩
  --> d : det B = 0  ⊢ False
  obtain ⟨v,a,b⟩:=exists_mulVec_eq_zero_iff.2 d
  --> v : m → ℝ;  a : v ≠ 0;  b : B *ᵥ v = 0
  exact a ((nr_le0 _).1 (sq_le (le_of_mul_le_mul_left (by simpa [←mulVec_mulVec,b] using h v) c0)))
attribute [irreducible] nr opn
end TN

end
end

section -- Eig


open Finset Matrix Numerics
noncomputable section
namespace TN
fins m
variable {T J:Mat m m} {e u:m→ℝ} {b d t τ x k F r U er:ℝ} {j μs:ℕ→ℝ} {n:ℕ}
def pj (e u:m→ℝ) := 1-vecMulVec u e
lemma pj_ap (z) : pj e u*ᵥz=z-(e⬝ᵥz)•u := by simp [pj,sub_mulVec,vecMulVec_mulVec]
lemma pj_le (he:nr e=1) (h:e⬝ᵥu=1) : opn (pj e u)≤ nr u := opn_le fun z=>by
  --> ⊢ nr (pj e u *ᵥ z) ≤ nr u * nr z
  refine sq_le ?_;rw [pj_ap];have ee:=nr_dot e;rw [he] at ee
  --> ee : 1 ^ 2 = e ⬝ᵥ e  ⊢ nr (z - (e ⬝ᵥ z) • u) ^ 2 ≤ (nr u * nr z) ^ 2
  have:=pow_le_pow_left₀ (abs_nonneg _) (dot_le (z-(e⬝ᵥz)•u) (u-e)) 2
  --> this : |(z - (e ⬝ᵥ z) • u) ⬝ᵥ (u - e)| ^ 2 ≤ (nr (z - (e ⬝ᵥ z) • u) * nr (u - e)) ^ 2
  simp only [mul_pow,sq_abs,nr_dot,dotProduct_sub,sub_dotProduct,dotProduct_smul,smul_dotProduct,smul_eq_mul,dotProduct_comm _ e,dotProduct_comm z u,h,←ee] at this ⊢
  --> this : (u ⬝ᵥ z - e ⬝ᵥ z * u ⬝ᵥ u - (e ⬝ᵥ z - e ⬝ᵥ z * 1)) ^ 2 ≤ (z ⬝ᵥ z - e ⬝ᵥ z * u ⬝ᵥ z - e ⬝ᵥ z * (u ⬝ᵥ z - e ⬝ᵥ z * u ⬝ᵥ u)) * (u ⬝ᵥ u - 1 - (1 - 1 ^ 2))
  --> ⊢ z ⬝ᵥ z - e ⬝ᵥ z * u ⬝ᵥ z - e ⬝ᵥ z * (u ⬝ᵥ z - e ⬝ᵥ z * u ⬝ᵥ u) ≤ u ⬝ᵥ u * z ⬝ᵥ z
  linarith [sq_nonneg (u⬝ᵥz)]
unseal nr in lemma banach (f:(m→ℝ)→ m→ℝ) (x0:0≤ x) (k1:k<1) (h:∀v,e⬝ᵥv=0→ nr v≤ x→(e⬝ᵥf v=0∧nr (f v)≤ x)∧∀w,e⬝ᵥw=0→ nr w≤ x→ nr (f w-f v)≤ k*nr (w-v)) : ∃v,e⬝ᵥv=0∧nr v≤ x∧f v=v := by
  let S : Set (EuclideanSpace ℝ m) := {v|e⬝ᵥv.1=0}∩{v|‖v‖≤ x}
  have c : IsClosed S := (isClosed_eq (by fun_prop) (by fun_prop)).inter (isClosed_le (by fun_prop) (by fun_prop))
  obtain ⟨v,a,b,_⟩:=ContractingWith.exists_fixedPoint' (K:=k.toNNReal) (f:=fun v=>WithLp.toLp 2 (f v.1)) c.isComplete (fun v a=>(h _ a.1 a.2).1) ⟨by simpa,.of_dist_le' fun v w=>(h _ w.2.1 w.2.2).2 _ v.2.1 v.2.2⟩ (x:=0) (by simpa [S]) (edist_ne_top _ _)
  --> v : WithLp 2 (m → ℝ);  a : v ∈ S;  b : Function.IsFixedPt (fun v => WithLp.toLp 2 (f v.ofLp)) v
  --> right✝ : Filter.Tendsto (fun n => (fun v => WithLp.toLp 2 (f v.ofLp))^[n] 0) Filter.atTop (nhds v) ∧ ∀ (n : ℕ), edist ((fun v => WithLp.toLp 2 (f v.ofLp))^[n] 0) v ≤ edist 0 (WithLp.toLp 2 (f (WithLp.ofLp 0))) * ↑k.toNNReal ^ n / (1 - ↑k.toNNReal)
  exact ⟨_,a.1,a.2,congr($b.1)⟩
lemma tr_quo {Q:Mat m m} (h:Q*T*Q=Q*T) (d0:0≤ d) (l:∀z,nr (Q*ᵥT*ᵥz)≤ d*nr (Q*ᵥz)) (n) : |(Q*T^(n+4)).trace|≤ d^n*(opn Q*fro (T*T))^2 := by
  have a (n) : Q*T^(n+1)*Q=Q*T^(n+1) := by
    induction n with
    --> ⊢ Q * T ^ (0 + 1) * Q = Q * T ^ (0 + 1)
    | zero => simpa
    --> ih : Q * T ^ (n + 1) * Q = Q * T ^ (n + 1)  ⊢ Q * T ^ (n + 1 + 1) * Q = Q * T ^ (n + 1 + 1)
    | succ n ih => rw [pow_succ,←mul_assoc,←ih];simp only [mul_assoc] at h ⊢;/-> h : Q * (T * Q) = Q * T  ⊢ Q * (T ^ (n + 1) * (Q * (T * Q))) = Q * (T ^ (n + 1) * (Q * T)) -/ rw [h]
  have b : fro (Q*T^(n+2))≤ d^n*fro (Q*(T*T)) := by
    induction n with
    --> ⊢ fro (Q * T ^ (0 + 2)) ≤ d ^ 0 * fro (Q * (T * T))
    | zero => simp [sq]
    | succ n ih =>
    --> ih : fro (Q * T ^ (n + 2)) ≤ d ^ n * fro (Q * (T * T))
    --> ⊢ fro (Q * T ^ (n + 1 + 2)) ≤ d ^ (n + 1) * fro (Q * (T * T))
    grw [pow_succ' T,pow_succ' d,mul_assoc,←ih];refine sq_le ?_
    --> ⊢ fro (Q * (T * T ^ (n + 2))) ^ 2 ≤ (d * fro (Q * T ^ (n + 2))) ^ 2
    rw [←fro_T,←fro_T (Q*T^_),mul_pow,fro_sq,fro_sq,mul_sum];gcongr with j
    --> j : m;  a✝ : j ∈ univ
    --> ⊢ ∑ j_1, (Q * (T * T ^ (n + 2)))ᵀ j j_1 ^ 2 ≤ d ^ 2 * ∑ j_1, (Q * T ^ (n + 2))ᵀ j j_1 ^ 2
    simpa only [mul_pow,nr_sq] using! pow_le_pow_left₀ (nr0 _) (l ((T^(n+2))ᵀ j)) 2
  rw [show (Q*T^(n+4)).trace=ip (Q*T^(n+2))ᵀ (Q*(T*T)) by rw [ip,transpose_transpose,←mul_assoc,a (n+1)];/-> ⊢ (Q * T ^ (n + 4)).trace = (Q * T ^ (n + 1 + 1) * (T * T)).trace -/ simp [pow_succ,mul_assoc]]
  --> ⊢ |ip (Q * T ^ (n + 2))ᵀ (Q * (T * T))| ≤ d ^ n * (opn Q * fro (T * T)) ^ 2
  grs [ip_le,fro_T,b,fro_mul Q];/-> ⊢ d ^ n * (opn Q * fro (T * T)) * (opn Q * fro (T * T)) ≤ d ^ n * (opn Q * fro (T * T)) ^ 2 -/ linarith
lemma core (he:nr e=1) (eu:e⬝ᵥu=1) (hu:nr u≤ k) (hτ:τ≤ e⬝ᵥT*ᵥu) (b0:0≤ b) (d0:0≤ d) (hb:∀w,e⬝ᵥw=0→|e⬝ᵥT*ᵥw|≤ b*nr w) (hd:∀w,e⬝ᵥw=0→ nr (pj e u*ᵥT*ᵥw)≤ d*nr w) (hr:nr (pj e u*ᵥT*ᵥu)≤ r*nr u) (r0:0≤ r) (ok:0< xiOk r (τ-d) (b*k) x) (hF:fro (T*T)≤ F) : ∃v,∃μ:ℝ,T*ᵥv=μ•v∧nr (v-u)≤ x*nr u∧e⬝ᵥv=1∧(∀z,T*ᵥz=μ•z→ z=(e⬝ᵥz)•v)∧∀n,|(T^(n+4)).trace-μ^(n+4)|≤(d+b*k*x)^n*((k+k*x)*F)^2 := by
  obtain ⟨x0,ok⟩:=lt_min_iff.1 ok
  --> x0 : 0 < x;  ok : 0 < x * (τ - d - 2 * (b * k) * x) - r
  have k0:=(nr0 _).trans hu
  --> k0 : 0 ≤ k
  have g : 0<τ-d-2*(b*k)*x := by nlinarith only [x0,ok,r0]
  have p : 0≤ b*k*x := by pos
  set t:=e⬝ᵥT*ᵥu with et
  have t0 : 0< t := by linarith
  have L {w:m→ℝ} (h:nr w≤ x*nr u) : nr w≤ k*x := by grw [h,hu,mul_comm]
  obtain ⟨w,ew,hw,E⟩:=banach (e:=e) (x:=x*nr u) (k:=(d+2*b*k*x)/t) (fun w=>t⁻¹•(pj e u*ᵥT*ᵥu+pj e u*ᵥT*ᵥw-(e⬝ᵥT*ᵥw)•w)) (by pos) (by field_simp;linarith) fun v ev hv=>by
    --> v : m → ℝ;  ev : e ⬝ᵥ v = 0;  hv : nr v ≤ x * nr u
    --> ⊢ (e ⬝ᵥ t⁻¹ • (pj e u *ᵥ T *ᵥ u + pj e u *ᵥ T *ᵥ v - (e ⬝ᵥ T *ᵥ v) • v) = 0 ∧ nr (t⁻¹ • (pj e u *ᵥ T *ᵥ u + pj e u *ᵥ T *ᵥ v - (e ⬝ᵥ T *ᵥ v) • v)) ≤ x * nr u) ∧ ∀ (w : m → ℝ), e ⬝ᵥ w = 0 → nr w ≤ x * nr u → nr (t⁻¹ • (pj e u *ᵥ T *ᵥ u + pj e u *ᵥ T *ᵥ w - (e ⬝ᵥ T *ᵥ w) • w) - t⁻¹ • (pj e u *ᵥ T *ᵥ u + pj e u *ᵥ T *ᵥ v - (e ⬝ᵥ T *ᵥ v) • v)) ≤ (d + 2 * b * k * x) / t * nr (w - v)
    refine ⟨⟨by simp [-mulVec_mulVec,pj_ap,ev,eu],?_⟩,fun w ew hw=>?_⟩
    --> ⊢ nr (t⁻¹ • (pj e u *ᵥ T *ᵥ u + pj e u *ᵥ T *ᵥ v - (e ⬝ᵥ T *ᵥ v) • v)) ≤ x * nr u
    · grw [nr_smul,nr_sub,nr_add,nr_smul,hr,hd v ev,(hb v ev).trans (mul_le_mul_of_nonneg_left (L hv) b0),hv,abs_of_pos (by pos),inv_mul_le_iff₀ t0,←hτ]
      --> ⊢ r * nr u + d * (x * nr u) + b * (k * x) * (x * nr u) ≤ τ * (x * nr u)
      nlinarith only [ok,nr0 u,mul_nonneg p x0.le]
    --> w : m → ℝ;  ew : e ⬝ᵥ w = 0;  hw : nr w ≤ x * nr u
    have z : e⬝ᵥ(w-v)=0 := by simp [ev,ew]
    trans nr (t⁻¹•(pj e u*ᵥT*ᵥ(w-v)-(e⬝ᵥT*ᵥ(w-v))•w-(e⬝ᵥT*ᵥv)•(w-v)))
    --> ⊢ … ≤ nr (t⁻¹ • (pj e u *ᵥ T *ᵥ (w - v) - (e ⬝ᵥ T *ᵥ (w - v)) • w - (e ⬝ᵥ T *ᵥ v) • (w - v)))
    · apply le_of_eq;congr 1;simp only [mulVec_sub,dotProduct_sub];/-> ⊢ … - … = t⁻¹ • (pj e u *ᵥ T *ᵥ w - pj e u *ᵥ T *ᵥ v - (e ⬝ᵥ T *ᵥ w - e ⬝ᵥ T *ᵥ v) • w - (e ⬝ᵥ T *ᵥ v) • (w - v)) -/ module
    --> ⊢ nr (t⁻¹ • (pj e u *ᵥ T *ᵥ (w - v) - (e ⬝ᵥ T *ᵥ (w - v)) • w - (e ⬝ᵥ T *ᵥ v) • (w - v))) ≤ …
    generalize w-v=y at z
    --> y : m → ℝ;  z : e ⬝ᵥ y = 0
    --> ⊢ nr (t⁻¹ • (pj e u *ᵥ T *ᵥ y - (e ⬝ᵥ T *ᵥ y) • w - (e ⬝ᵥ T *ᵥ v) • y)) ≤ (d + 2 * b * k * x) / t * nr y
    grw [nr_smul,nr_sub,nr_sub,nr_smul,nr_smul,hd y z,hb y z,hb v ev,L hv,L hw,abs_of_pos (by pos)];field_simp;/-> ⊢ nr y * (d + b * k * x + b * k * x) ≤ nr y * (d + b * k * x * 2) -/ linarith
  --> w : m → ℝ;  ew : e ⬝ᵥ w = 0;  hw : nr w ≤ x * nr u
  --> E : t⁻¹ • (pj e u *ᵥ T *ᵥ u + pj e u *ᵥ T *ᵥ w - (e ⬝ᵥ T *ᵥ w) • w) = w
  set μ:=t+e⬝ᵥT*ᵥw
  have ev : e⬝ᵥ(u+w)=1 := by simp [eu,ew]
  have Tv : T*ᵥ(u+w)=μ•(u+w) := by
    rw [inv_smul_eq_iff₀ t0.ne',pj_ap,pj_ap] at E;rw [mulVec_add];/-> E : T *ᵥ u - (e ⬝ᵥ T *ᵥ u) • u + (T *ᵥ w - (e ⬝ᵥ T *ᵥ w) • u) - (e ⬝ᵥ T *ᵥ w) • w = t • w  ⊢ T *ᵥ u + T *ᵥ w = μ • (u + w) -/ linear_combination (norm:=(simp only [μ,t];module)) E
  have q : pj e (u+w)*T*pj e (u+w)=pj e (u+w)*T := ext_iff_mulVec.2 fun z=>by
    --> z : m → ℝ  ⊢ (pj e (u + w) * T * pj e (u + w)) *ᵥ z = (pj e (u + w) * T) *ᵥ z
    simp only [←mulVec_mulVec,pj_ap z,mulVec_sub,mulVec_smul,Tv,pj_ap (u+w),ev];/-> ⊢ pj e (u + w) *ᵥ T *ᵥ z - (e ⬝ᵥ z) • μ • (u + w - 1 • (u + w)) = pj e (u + w) *ᵥ T *ᵥ z -/ simp
  have l (z) : nr (pj e (u+w)*ᵥT*ᵥz)≤(d+b*k*x)*nr (pj e (u+w)*ᵥz) := by
    rw [mulVec_mulVec,←q,←mulVec_mulVec,←mulVec_mulVec]
    --> ⊢ nr (pj e (u + w) *ᵥ T *ᵥ pj e (u + w) *ᵥ z) ≤ (d + b * k * x) * nr (pj e (u + w) *ᵥ z)
    have : e⬝ᵥpj e (u+w)*ᵥz=0 := by simp [pj_ap,eu,ew]
    generalize pj e (u+w)*ᵥz=y at this
    --> y : m → ℝ;  this : e ⬝ᵥ y = 0  ⊢ nr (pj e (u + w) *ᵥ T *ᵥ y) ≤ (d + b * k * x) * nr y
    grw [pj_ap,smul_add,←sub_sub,←pj_ap,nr_sub,nr_smul,hd y this,hb y this,L hw];/-> ⊢ d * nr y + b * nr y * (k * x) ≤ (d + b * k * x) * nr y -/ linarith
  refine ⟨_,μ,Tv,by simpa,ev,fun z h=>?_,fun n=>?_⟩
  --> z : m → ℝ;  h : T *ᵥ z = μ • z  ⊢ z = (e ⬝ᵥ z) • (u + w)
  · have:=l z;rw [h,mulVec_smul,nr_smul] at this;rw [←sub_eq_zero,←pj_ap,←nr_le0]
    --> this : |μ| * nr (pj e (u + w) *ᵥ z) ≤ (d + b * k * x) * nr (pj e (u + w) *ᵥ z)
    --> ⊢ nr (pj e (u + w) *ᵥ z) ≤ 0
    have a:=hb w ew;grw [L hw] at a
    --> a : |e ⬝ᵥ T *ᵥ w| ≤ b * (k * x)
    have c : d+b*k*x< |μ| := by linarith [le_abs_self μ,neg_le_of_abs_le a]
    nlinarith only [c,this]
  --> n : ℕ
  have a (n:ℕ) : T^n*ᵥ(u+w)=μ^n•(u+w) := by
    induction n with
    --> ⊢ T ^ 0 *ᵥ (u + w) = μ ^ 0 • (u + w)
    | zero => simp
    --> ih : T ^ n *ᵥ (u + w) = μ ^ n • (u + w)  ⊢ T ^ (n + 1) *ᵥ (u + w) = μ ^ (n + 1) • (u + w)
    | succ n ih => rw [pow_succ',←mulVec_mulVec,ih,mulVec_smul,Tv];/-> ⊢ μ ^ n • μ • (u + w) = μ ^ (n + 1) • (u + w) -/ module
  have c:=tr_quo q (by pos) l n
  --> c : |trace (pj e (u + w) * T ^ (n + 4))| ≤ (d + b * k * x) ^ n * (opn (pj e (u + w)) * fro (T * T)) ^ 2
  grw [pj_le he ev,nr_add,hu,L hw,hF] at c
  --> c : |trace (pj e (u + w) * T ^ (n + 4))| ≤ (d + b * k * x) ^ n * ((k + k * x) * F) ^ 2
  rwa [trace_mul_comm,pj,mul_sub,mul_one,trace_sub,mul_vecMulVec,a,trace_vecMulVec,smul_dotProduct,dotProduct_comm,ev,smul_eq_mul,mul_one] at c
def In (x:ℝ) (f:ℕ→ℝ) := f 0≤ x∧x≤ f 1
structure Trial (T J:Mat m m) (u:m→ℝ) (j μs:ℕ→ℝ) (t U r:ℝ) : Prop where
  sym : Tᵀ*J=J*T
  op : opn J≤1
  hj : In (u⬝ᵥJ*ᵥu) j
  hm : In (u⬝ᵥJ*ᵥT*ᵥu) μs
  hU : nr u^2≤ U
  hr : nr (T*ᵥu-t•u)≤ r*nr u
  u0 : 0< nr u
lemma Trial.r0 (h:Trial T J u j μs t U r) : 0≤ r := nonneg_of_mul_nonneg_left ((nr0 _).trans h.hr) h.u0
lemma Trial.enc (h:Trial T J u j μs t U r) {v} {μ:ℝ} (E:T*ᵥv=μ•v) (x0:0< x) (hx:nr (v-u)≤ x*nr u) (he:|(T^n).trace-μ^n|≤ er) : let f:=(enc · n (j 0) (j 1) (μs 0) (μs 1) t U r x er);0< f 2→ In (T^n).trace f := by
  have r0:=h.r0;obtain ⟨s,o,⟨j0,j1⟩,⟨m0,m1⟩,hU,hr,_⟩:=h
  --> r0 : 0 ≤ r;  s : Tᵀ * J = J * T;  o : opn J ≤ 1;  hU : nr u ^ 2 ≤ U
  --> hr : nr (T *ᵥ u - t • u) ≤ r * nr u;  u0✝ : 0 < nr u;  j0 : j 0 ≤ u ⬝ᵥ J *ᵥ u;  j1 : u ⬝ᵥ J *ᵥ u ≤ j 1
  --> m0 : μs 0 ≤ u ⬝ᵥ J *ᵥ T *ᵥ u;  m1 : u ⬝ᵥ J *ᵥ T *ᵥ u ≤ μs 1
  have U0:=(sq_nonneg _).trans hU
  --> U0 : 0 ≤ U
  have a : u⬝ᵥJ*ᵥT*ᵥu-μ*(u⬝ᵥJ*ᵥu)= -((v-u)⬝ᵥJ*ᵥ(T*ᵥu-t•u-(μ-t)•u)) := by
    have : v⬝ᵥJ*ᵥT*ᵥu=μ*(v⬝ᵥJ*ᵥu) := by rw [mulVec_mulVec,←s,←mulVec_mulVec,dotT];/-> ⊢ Tᵀᵀ *ᵥ v ⬝ᵥ J *ᵥ u = μ * v ⬝ᵥ J *ᵥ u -/ simp [E]
    simp [-mulVec_mulVec,mulVec_sub,mulVec_smul,this];/-> ⊢ u ⬝ᵥ J *ᵥ T *ᵥ u - μ * u ⬝ᵥ J *ᵥ u = (μ - t) * (v ⬝ᵥ J *ᵥ u - u ⬝ᵥ J *ᵥ u) - (μ * v ⬝ᵥ J *ᵥ u - u ⬝ᵥ J *ᵥ T *ᵥ u - t * (v ⬝ᵥ J *ᵥ u - u ⬝ᵥ J *ᵥ u)) -/ ring
  replace a : |u⬝ᵥJ*ᵥT*ᵥu-μ*(u⬝ᵥJ*ᵥu)|≤ x*U*(r+|μ-t|) := by grw [a,abs_neg,bil_le,hx,o,nr_sub,hr,nr_smul,←hU];/-> ⊢ x * nr u * (1 * (r * nr u + |μ - t| * nr u)) ≤ x * nr u ^ 2 * (r + |μ - t|) -/ linarith
  generalize u⬝ᵥJ*ᵥu=p,u⬝ᵥJ*ᵥT*ᵥu=q at *
  --> p q : ℝ;  j0 : j 0 ≤ p;  j1 : p ≤ j 1;  m0 : μs 0 ≤ q;  m1 : q ≤ μs 1
  --> a : |q - μ * p| ≤ x * U * (r + |μ - t|)
  simp only [In,Numerics.enc,↓reduceIte,Nat.reduceEqDiff,lt_min_iff];intro ⟨t0,g,l⟩
  --> t0 : 0 < t;  g : 0 < j 0 - x * U
  --> l : 0 < μs 0 - x * U * (r + (max (μs 1 - t * j 0) (t * j 1 - μs 0) + x * U * r) / (j 0 - x * U))
  --> ⊢ ((μs 0 - x * U * (r + (max (μs 1 - t * j 0) (t * j 1 - μs 0) + x * U * r) / (j 0 - x * U))) / j 1) ^ n - er ≤ trace (T ^ n) ∧ trace (T ^ n) ≤ ((μs 1 + x * U * (r + (max (μs 1 - t * j 0) (t * j 1 - μs 0) + x * U * r) / (j 0 - x * U))) / j 0) ^ n + er
  have c : |μ-t|≤(max (μs 1-t*j 0) (t*j 1-μs 0)+x*U*r)/(j 0-x*U) := by
    rw [le_div_iff₀ g];rw [abs_le] at a
    --> a : -(x * U * (r + |μ - t|)) ≤ q - μ * p ∧ q - μ * p ≤ x * U * (r + |μ - t|)
    --> ⊢ |μ - t| * (j 0 - x * U) ≤ max (μs 1 - t * j 0) (t * j 1 - μs 0) + x * U * r
    obtain ⟨e,f⟩|⟨e,f⟩:=abs_cases (μ-t)<;>rw [e] at a ⊢
    --> a : -(x * U * (r + (μ - t))) ≤ q - μ * p ∧ q - μ * p ≤ x * U * (r + (μ - t));  e : |μ - t| = μ - t
    --> f : 0 ≤ μ - t  ⊢ (μ - t) * (j 0 - x * U) ≤ max (μs 1 - t * j 0) (t * j 1 - μs 0) + x * U * r
    · grw [←le_max_left];/-> ⊢ (μ - t) * (j 0 - x * U) ≤ μs 1 - t * j 0 + x * U * r -/ nlinarith only [a.1,f,j0,m1,t0]
    --> a : -(x * U * (r + -(μ - t))) ≤ q - μ * p ∧ q - μ * p ≤ x * U * (r + -(μ - t))
    --> e : |μ - t| = -(μ - t);  f : μ - t < 0
    --> ⊢ -(μ - t) * (j 0 - x * U) ≤ max (μs 1 - t * j 0) (t * j 1 - μs 0) + x * U * r
    · grw [←le_max_right];/-> ⊢ -(μ - t) * (j 0 - x * U) ≤ t * j 1 - μs 0 + x * U * r -/ nlinarith only [a.2,f,j0,j1,m0,t0]
  grw [c] at a;generalize x*U*(r+_)=z at a l ⊢;rw [abs_le] at a he
  --> he : -er ≤ trace (T ^ n) - μ ^ n ∧ trace (T ^ n) - μ ^ n ≤ er;  z : ℝ
  --> a : -z ≤ q - μ * p ∧ q - μ * p ≤ z;  l : 0 < μs 0 - z
  --> ⊢ ((μs 0 - z) / j 1) ^ n - er ≤ trace (T ^ n) ∧ trace (T ^ n) ≤ ((μs 1 + z) / j 0) ^ n + er
  have p0 : 0< j 0 := by linarith [mul_nonneg x0.le U0]
  have p1 : 0< j 1 := by linarith
  have μ0 : 0<μ := by nlinarith only [a.2,l,m0,p0,j0]
  constructor
  --> ⊢ ((μs 0 - z) / j 1) ^ n - er ≤ trace (T ^ n)
  · grw [show (μs 0-z)/j 1≤μ by grw [div_le_iff₀ p1,←j1];linarith];/-> ⊢ μ ^ n - er ≤ trace (T ^ n) -/ linarith
  --> ⊢ trace (T ^ n) ≤ ((μs 1 + z) / j 0) ^ n + er
  · grw [←show μ≤(μs 1+z)/j 0 by grw [le_div_iff₀ p0,j0];linarith];/-> ⊢ trace (T ^ n) ≤ μ ^ n + er -/ linarith
lemma pyth (he:nr e=1) (z) : nr z^2=(e⬝ᵥz)^2+nr (pj e e*ᵥz)^2 := by
  have ee:=nr_dot e;rw [he] at ee;simp [nr_dot,pj_ap,←ee,dotProduct_comm z e];/-> ee : 1 ^ 2 = e ⬝ᵥ e  ⊢ z ⬝ᵥ z = (e ⬝ᵥ z) ^ 2 + (z ⬝ᵥ z - e ⬝ᵥ z * e ⬝ᵥ z) -/ ring
structure Crude (T:Mat m m) (e:m→ℝ) (b d F:ℝ) : Prop where
  he : nr e=1
  b1 : nr (pj e e*ᵥT*ᵥe)≤ b
  b2 : nr (pj e e*ᵥTᵀ*ᵥe)≤ b
  hd : opn (pj e e*T*pj e e)≤ d
  hF : fro (T*T)≤ F
lemma Trial.sc (h:Trial T J u j μs t U r) (c:ℝ) : nr (T*ᵥ(c•u)-t•c•u)≤ r*nr (c•u) := by
  grw [mulVec_smul,smul_comm,←smul_sub,nr_smul,nr_smul,h.hr];/-> ⊢ |c| * (r * nr u) ≤ r * (|c| * nr u) -/ linarith
lemma nr_sc {c:ℝ} (h:c≠0) {v} (l:nr (v-c⁻¹•u)≤ x*nr (c⁻¹•u)) : nr (c•v-u)≤ x*nr u := by
  grw [←smul_inv_smul₀ h u,←smul_sub,nr_smul,nr_smul,l];/-> ⊢ |c| * (x * nr (c⁻¹ • u)) ≤ x * (|c| * nr (c⁻¹ • u)) -/ linarith
lemma Trial.gapped (h:Trial T J u j μs t U r) (C:Crude T e b d F) (n4:4≤ n) {c₀} (hc:c₀≤|e⬝ᵥu|) : let f:=(gapped · n (j 0) (j 1) (μs 0) (μs 1) t U r b d F c₀);0< f 2→ In (T^n).trace f := by
  intro f ok;simp only [f,Numerics.gapped,lt_irrefl,↓reduceIte,lt_min_iff] at ok
  --> f : ℕ → ℝ
  obtain ⟨o,g,ok⟩:=ok;obtain ⟨he,b1,b2,hd,hF⟩:=C
  --> g : 0 < t - d - r;  he : nr e = 1;  b1 : nr (pj e e *ᵥ T *ᵥ e) ≤ b;  b2 : nr (pj e e *ᵥ Tᵀ *ᵥ e) ≤ b
  --> hd : opn (pj e e * T * pj e e) ≤ d;  hF : fro (T * T) ≤ F
  have r0:=h.r0;have b0:=(nr0 _).trans b1;have d0:=(opn0 _).trans hd
  --> r0 : 0 ≤ r;  b0 : 0 ≤ b;  d0 : 0 ≤ d
  have ee : e⬝ᵥe=1 := by simp [←nr_dot,he]
  have D (w) (h:e⬝ᵥw=0) : nr (pj e e*ᵥT*ᵥw)≤ d*nr w := by grw [←hd,←nr_mul,←mulVec_mulVec,pj_ap w];/-> ⊢ nr (pj e e *ᵥ T *ᵥ w) ≤ nr ((pj e e * T) *ᵥ (w - (e ⬝ᵥ w) • e)) -/ simp [h]
  have B (w) (h:e⬝ᵥw=0) : |e⬝ᵥT*ᵥw|≤ b*nr w := by grw [←b2,←dot_le,pj_ap,dotT];/-> ⊢ |Tᵀ *ᵥ e ⬝ᵥ w| ≤ |(Tᵀ *ᵥ e - (e ⬝ᵥ Tᵀ *ᵥ e) • e) ⬝ᵥ w| -/ simp [h]
  set z₁:=(b+r)/(t-d-r)
  have y : nr (pj e e*ᵥu)≤ z₁*|e⬝ᵥu| := by
    have a : t•pj e e*ᵥu=(e⬝ᵥu)•pj e e*ᵥT*ᵥe+pj e e*ᵥT*ᵥpj e e*ᵥu-pj e e*ᵥ(T*ᵥu-t•u) := by
      nth_rw 2 [pj_ap u];simp only [mulVec_sub,mulVec_smul];/-> ⊢ t • pj e e *ᵥ u = (e ⬝ᵥ u) • pj e e *ᵥ T *ᵥ e + (pj e e *ᵥ T *ᵥ u - (e ⬝ᵥ u) • pj e e *ᵥ T *ᵥ e) - (pj e e *ᵥ T *ᵥ u - t • pj e e *ᵥ u) -/ module
    have c : nr u≤ nr (pj e e*ᵥu+(e⬝ᵥu)•e) := by simp [pj_ap]
    replace a:=(congrArg nr a).le
    --> a : nr (t • pj e e *ᵥ u) ≤ nr (… - pj e e *ᵥ (T *ᵥ u - t • u))
    grw [nr_sub,nr_add,nr_smul,nr_smul,b1,D _ (by simp [pj_ap,ee]),nr_mul (_-_),pj_le he ee,h.hr,c,nr_add,nr_smul,he,←le_abs_self t] at a
    --> a : t * nr (pj e e *ᵥ u) ≤ |e ⬝ᵥ u| * b + d * nr (pj e e *ᵥ u) + 1 * (r * (nr (pj e e *ᵥ u) + |e ⬝ᵥ u| * 1))
    unfold z₁;field_simp;/-> ⊢ nr (pj e e *ᵥ u) * (t - d - r) ≤ (b + r) * |e ⬝ᵥ u| -/ linarith
  set z:=if c₀≤0 then z₁ else √(U/c₀^2-1)
  have z0 : 0≤ z := ite_nonneg (by pos) (by pos)
  replace y : nr (pj e e*ᵥu)≤ z*|e⬝ᵥu| := by
    unfold z;split;/-> h✝ : c₀ ≤ 0  ⊢ nr (pj e e *ᵥ u) ≤ z₁ * |e ⬝ᵥ u| -/ exact y
    --> h✝ : ¬c₀ ≤ 0  ⊢ nr (pj e e *ᵥ u) ≤ √(U / c₀ ^ 2 - 1) * |e ⬝ᵥ u|
    have p:=not_le.1 ‹¬_›;have q:=p.trans_le hc;rw [←div_le_iff₀ q];apply Real.le_sqrt_of_sq_le
    --> p : 0 < c₀;  q : 0 < |e ⬝ᵥ u|  ⊢ (nr (pj e e *ᵥ u) / |e ⬝ᵥ u|) ^ 2 ≤ U / c₀ ^ 2 - 1
    grw [←h.hU,hc,pyth he u,←sq_abs (e⬝ᵥu)];field_simp;/-> ⊢ nr (pj e e *ᵥ u) ^ 2 ≤ |e ⬝ᵥ u| ^ 2 + nr (pj e e *ᵥ u) ^ 2 - |e ⬝ᵥ u| ^ 2 -/ linarith
  have c : e⬝ᵥu≠0 := fun c=>by have:=pyth he u;simp [c,nr_le0] at y;/-> c : e ⬝ᵥ u = 0;  this : nr u ^ 2 = (e ⬝ᵥ u) ^ 2 + nr (pj e e *ᵥ u) ^ 2;  y : pj e e *ᵥ u = 0  ⊢ False -/ simp [y,c,h.u0.ne'] at this
  have hr:=h.sc (e⬝ᵥu)⁻¹;set w:=(e⬝ᵥu)⁻¹•u
  have ew : e⬝ᵥw=1 := by simp [w,c]
  replace y : nr (pj e e*ᵥw)≤ z := by grw [mulVec_smul,nr_smul,y,abs_inv];field_simp;/-> ⊢ z ≤ z -/ rfl
  have hk : nr w≤√(1+z^2) := Real.le_sqrt_of_sq_le (by grw [pyth he,y,ew,one_pow])
  obtain ⟨v,μ,E,hx,_,_,tr⟩:=core he ew hk (by have:=dot_le e (T*ᵥw-t•w);grw [hr,hk,he,abs_le] at this;simp [ew] at this;linarith) b0 (by pos) B
    (fun v a=>by
      --> v : m → ℝ;  a : e ⬝ᵥ v = 0  ⊢ nr (pj e w *ᵥ T *ᵥ v) ≤ (d + b * z) * nr v
      grw [show pj e w*ᵥT*ᵥv=pj e e*ᵥT*ᵥv-(e⬝ᵥT*ᵥv)•pj e e*ᵥw by simp only [pj_ap,ew];module,nr_sub,nr_smul,D v a,B v a,y];/-> ⊢ d * nr v + b * nr v * z ≤ (d + b * z) * nr v -/ linarith)
    (by grw [show pj e w*ᵥT*ᵥw=pj e w*ᵥ(T*ᵥw-t•w) by simp [mulVec_sub,mulVec_smul,pj_ap w,ew],nr_mul,hr,(pj_le he ew).trans hk,mul_assoc]) (by pos) ok hF
  --> v : m → ℝ;  μ : ℝ;  E : T *ᵥ v = μ • v
  --> hx : nr (v - w) ≤ xiOf (√(1 + z ^ 2) * r) (t - r * √(1 + z ^ 2) - (d + b * z)) (2 * b * √(1 + z ^ 2)) * nr w
  --> left✝¹ : e ⬝ᵥ v = 1;  left✝ : ∀ (z : m → ℝ), T *ᵥ z = μ • z → z = (e ⬝ᵥ z) • v
  --> tr : ∀ (n : ℕ), |trace (T ^ (n + 4)) - μ ^ (n + 4)| ≤ (d + b * z + b * √(1 + z ^ 2) * xiOf (√(1 + z ^ 2) * r) (t - r * √(1 + z ^ 2) - (d + b * z)) (2 * b * √(1 + z ^ 2))) ^ n * ((√(1 + z ^ 2) + √(1 + z ^ 2) * xiOf (√(1 + z ^ 2) * r) (t - r * √(1 + z ^ 2) - (d + b * z)) (2 * b * √(1 + z ^ 2))) * F) ^ 2
  exact h.enc (μ:=μ) (by rw [mulVec_smul,E,smul_comm]) (lt_min_iff.1 ok).1 (nr_sc c hx) (by simpa only [Nat.sub_add_cancel n4] using tr (n-4)) o
def s6 (T:Mat m m) := ((Tᵀ*T)^3).trace
unseal opn in lemma opn_sq (B:Mat m m) : opn (Bᵀ*B)=opn B*opn B := l2_opNorm_conjTranspose_mul_self B
lemma opn_s6 (h:s6 T≤ x) : opn T≤ root6 x := by
  have a:=opn_sq (m:=m)
  --> a : ∀ (B : Mat m m), opn (Bᵀ * B) = opn B * opn B
  obtain z|p:=(opn0 T).eq_or_lt
  --> z : 0 = opn T
  · rw [←z];/-> ⊢ 0 ≤ root6 x -/ apply Real.exp_nonneg
  --> p : 0 < opn T
  have b : opn T^3≤ fro (T*(Tᵀ*T)) := le_of_mul_le_mul_left (by
    --> ⊢ opn T * opn T ^ 3 ≤ opn T * fro (T * (Tᵀ * T))
    have:=(a (Tᵀ*T)).ge;grw [a T,transpose_mul,transpose_transpose,mul_assoc Tᵀ,opn_mul,opn_T,opn_fro (_*_)] at this;linarith) p
  have c : (opn T^3)^2≤ x := by grw [b,←h,fro_ip];/-> ⊢ ip (T * (Tᵀ * T)) (T * (Tᵀ * T)) ≤ s6 T -/ simp [s6,ip,pow_succ,mul_assoc]
  grw [root6,←c];/-> ⊢ opn T ≤ Real.exp (Real.log ((opn T ^ 3) ^ 2) / 6) -/ simp [←pow_mul,Real.exp_log p]
lemma peel (he:nr e=1) (T:Mat m m) : fro (pj e e*T)^2=fro T^2-nr (Tᵀ*ᵥe)^2∧s6 (pj e e*T)≤ s6 T-nr (T*ᵥTᵀ*ᵥe)^3 := by
  have a : Tᵀ*T=(pj e e*T)ᵀ*(pj e e*T)+vecMulVec (Tᵀ*ᵥe) (Tᵀ*ᵥe) := by
    simp [pj,sub_mul,mul_sub,vecMulVec_mul,mul_vecMulVec,mulVec_transpose,vecMul_vecMulVec,←nr_dot,he,sub_mulVec,vecMulVec_mulVec]
  have l : nr (Tᵀ*ᵥe)^2≤ nr (T*ᵥTᵀ*ᵥe) := by grw [nr_dot,←dotT,le_abs_self (_⬝ᵥ_),dot_le,he,one_mul]
  generalize Tᵀ*ᵥe=y at a l
  --> y : m → ℝ;  a : Tᵀ * T = (pj e e * T)ᵀ * (pj e e * T) + vecMulVec y y;  l : nr y ^ 2 ≤ nr (T *ᵥ y)
  --> ⊢ fro (pj e e * T) ^ 2 = fro T ^ 2 - nr y ^ 2 ∧ s6 (pj e e * T) ≤ s6 T - nr (T *ᵥ y) ^ 3
  have p : nr (T*ᵥy)^2=y⬝ᵥ(Tᵀ*T)*ᵥy := by rw [←mulVec_mulVec,dotT,transpose_transpose,←nr_dot]
  have q : nr (T*ᵥy)^3≤3*y⬝ᵥ(Tᵀ*T*(Tᵀ*T))*ᵥy-3*nr y^2*nr (T*ᵥy)^2+(nr y^2)^3 := by
    by_cases z:y=0;/-> z : y = 0 -/ simp [z]
    --> z : ¬y = 0
    have c : (nr (T*ᵥy)^2)^2≤(nr y*nr ((Tᵀ*T)*ᵥy))^2 := by grw [p,←sq_abs,dot_le]
    rw [←mulVec_mulVec,dotT,transpose_mul,transpose_transpose,←nr_dot];rw [←nr_le0,not_le] at z;replace z:=pow_pos z 2;rw [mul_pow] at c
    --> c : (nr (T *ᵥ y) ^ 2) ^ 2 ≤ nr y ^ 2 * nr ((Tᵀ * T) *ᵥ y) ^ 2;  z : 0 < nr y ^ 2
    --> ⊢ nr (T *ᵥ y) ^ 3 ≤ 3 * nr ((Tᵀ * T) *ᵥ y) ^ 2 - 3 * nr y ^ 2 * nr (T *ᵥ y) ^ 2 + (nr y ^ 2) ^ 3
    obtain ⟨d,d0,e⟩:=exists_nonneg_add_of_le l;rw [←e] at c ⊢;generalize nr y^2=m at z c;refine le_of_mul_le_mul_left ?_ z
    --> e✝ : m✝ → ℝ;  he : nr e✝ = 1;  T : Mat m✝ m✝;  y : m✝ → ℝ
    --> a : Tᵀ * T = (pj e✝ e✝ * T)ᵀ * (pj e✝ e✝ * T) + vecMulVec y y;  d : ℝ;  d0 : 0 ≤ d
    --> e : nr y ^ 2 + d = nr (T *ᵥ y);  m : ℝ;  z : 0 < m
    --> c : ((m + d) ^ 2) ^ 2 ≤ m * nr ((Tᵀ * T) *ᵥ y) ^ 2
    --> ⊢ m * (m + d) ^ 3 ≤ m * (3 * nr ((Tᵀ * T) *ᵥ y) ^ 2 - 3 * m * (m + d) ^ 2 + m ^ 3)
    linarith [show 0≤ d*(3*m^3+12*m^2*d+11*m*d^2+3*d^3) by positivity]
  simp only [fro_ip,ip,s6,p,a] at q ⊢;generalize pj e e*T=B at q
  --> B : Matrix m m ℝ
  --> q : nr (T *ᵥ y) ^ 3 ≤ 3 * y ⬝ᵥ ((Bᵀ * B + vecMulVec y y) * (Bᵀ * B + vecMulVec y y)) *ᵥ y - 3 * nr y ^ 2 * y ⬝ᵥ (Bᵀ * B + vecMulVec y y) *ᵥ y + (nr y ^ 2) ^ 3
  --> ⊢ (Bᵀ * B).trace = (Bᵀ * B + vecMulVec y y).trace - nr y ^ 2 ∧ ((Bᵀ * B) ^ 3).trace ≤ ((Bᵀ * B + vecMulVec y y) ^ 3).trace - nr (T *ᵥ y) ^ 3
  generalize Bᵀ*B=S at q
  --> S : Matrix m m ℝ
  --> q : nr (T *ᵥ y) ^ 3 ≤ 3 * y ⬝ᵥ ((S + vecMulVec y y) * (S + vecMulVec y y)) *ᵥ y - 3 * nr y ^ 2 * y ⬝ᵥ (S + vecMulVec y y) *ᵥ y + (nr y ^ 2) ^ 3
  --> ⊢ S.trace = (S + vecMulVec y y).trace - nr y ^ 2 ∧ (S ^ 3).trace ≤ ((S + vecMulVec y y) ^ 3).trace - nr (T *ᵥ y) ^ 3
  simp [pow_three,add_mul,mul_add,vecMulVec_mul,mul_vecMulVec,vecMulVec_mulVec,vecMul_vecMulVec,mulVec_smul,dotProduct_comm _ (_ ᵥ*_),dotProduct_comm (_*ᵥ_),←dotProduct_mulVec,←nr_dot,add_mulVec,smul_mulVec,←MulOpposite.op_pow,-MulOpposite.op_pow] at q ⊢
  --> q : nr (T *ᵥ y) * (nr (T *ᵥ y) * nr (T *ᵥ y)) ≤ 3 * y ⬝ᵥ (S * S) *ᵥ y + 3 * (y ⬝ᵥ S *ᵥ y * nr y ^ 2) + (3 * (nr y ^ 2 * y ⬝ᵥ S *ᵥ y) + 3 * (nr y ^ 2 * (nr y ^ 2 * nr y ^ 2))) - (3 * nr y ^ 2 * y ⬝ᵥ S *ᵥ y + 3 * nr y ^ 2 * (nr y ^ 2 * nr y ^ 2)) + nr y ^ 2 * (nr y ^ 2 * nr y ^ 2)
  --> ⊢ (S * (S * S)).trace ≤ (S * (S * S)).trace + y ⬝ᵥ (S * S) *ᵥ y + (y ⬝ᵥ (S * S) *ᵥ y + nr y ^ 2 * y ⬝ᵥ S *ᵥ y) + (y ⬝ᵥ (S * S) *ᵥ y + y ⬝ᵥ S *ᵥ y * nr y ^ 2 + (nr y ^ 2 * y ⬝ᵥ S *ᵥ y + nr y ^ 2 * (nr y ^ 2 * nr y ^ 2))) - nr (T *ᵥ y) * (nr (T *ᵥ y) * nr (T *ᵥ y))
  linarith
lemma Trial.cubed (h:Trial T J u j μs t U r) {H A n1 n3:ℝ} (t0:0≤ t) (hH:s6 T≤ H) (hA:fro (T^3)^2≤ A) (h1:n1*nr u^2≤ nr ((T*Tᵀ)*ᵥu)^2) (h3:n3*nr u^2≤ nr ((T^3)ᵀ*ᵥu)^2) (n4:4≤ n) : let f:=(cubed · n (j 0) (j 1) (μs 0) (μs 1) t U r H A n1 n3);0< f 2→ In (T^(3*n)).trace f := by
  intro f ok;simp only [f,Numerics.cubed,lt_irrefl,↓reduceIte,lt_min_iff] at ok
  --> f : ℕ → ℝ
  obtain ⟨o,ok⟩:=ok;have r0:=h.r0;have u0:=h.u0;have hr:=h.sc (nr u)⁻¹;set e:=(nr u)⁻¹•u
  --> ok : 0 < xiOk ((root6 (H - √n1 ^ 3) * root6 (H - √n1 ^ 3) + root6 H * r + t * root6 (H - √n1 ^ 3) + t ^ 2) * r) (t ^ 3 - (root6 H * root6 H + t * root6 H + t ^ 2) * r - √(A - n3)) (√A) (xiOf ((root6 (H - √n1 ^ 3) * root6 (H - √n1 ^ 3) + root6 H * r + t * root6 (H - √n1 ^ 3) + t ^ 2) * r) (t ^ 3 - (root6 H * root6 H + t * root6 H + t ^ 2) * r - √(A - n3)) (2 * √A))
  --> r0 : 0 ≤ r;  u0 : 0 < nr u
  have he : nr e=1 := by simp [e,nr_smul,abs_of_pos u0,u0.ne']
  have ee : e⬝ᵥe=1 := by simp [←nr_dot,he]
  have N {x} {B:Mat m m} (h:x*nr u^2≤ nr (B*ᵥu)^2) : x≤ nr (B*ᵥe)^2 := by rw [mulVec_smul,nr_smul,mul_pow,sq_abs];field_simp;/-> ⊢ x * nr u ^ 2 ≤ nr (B *ᵥ u) ^ 2 -/ exact h
  have g : opn (pj e e*T)≤ root6 (H-√n1^3) := opn_s6 (by linarith [(peel he T).2,pow_le_pow_left₀ (by pos) (Real.sqrt_le_iff.2 ⟨nr0 (T*ᵥTᵀ*ᵥe),by simpa using N h1⟩) 3 (a:=√n1)])
  have d : opn (pj e e*T^3)≤√(A-n3) := Real.le_sqrt_of_sq_le (by grw [opn_fro,(peel he _).1,hA,N h3])
  have s:=opn_s6 hH;have b:=Real.le_sqrt_of_sq_le hA;have g0:=(opn0 _).trans g;have s0:=(opn0 _).trans s
  --> s : opn T ≤ root6 H;  b : fro (T ^ 3) ≤ √A;  g0 : 0 ≤ root6 (H - √n1 ^ 3);  s0 : 0 ≤ root6 H
  rw [he,mul_one] at hr;set w:=T*ᵥe-t•e
  have E : T^3*ᵥe-t^3•e=T*ᵥT*ᵥw+t•T*ᵥw+t^2•w := by simp only [w,pow_three T,←mulVec_mulVec,mulVec_sub,mulVec_smul];/-> ⊢ T *ᵥ T *ᵥ T *ᵥ e - t ^ 3 • e = T *ᵥ T *ᵥ T *ᵥ e - t • T *ᵥ T *ᵥ e + t • (T *ᵥ T *ᵥ e - t • T *ᵥ e) + t ^ 2 • (T *ᵥ e - t • e) -/ module
  have P (z) (c:ℝ) : pj e e*ᵥ(z-c•e)=pj e e*ᵥz := by simp [mulVec_sub,mulVec_smul,pj_ap e,ee]
  have G (z) : nr (pj e e*ᵥT*ᵥz)≤ root6 (H-√n1^3)*nr z := by grw [mulVec_mulVec,nr_mul,g]
  have W : nr (pj e e*ᵥw)≤ r := by grw [nr_mul,pj_le he ee,he,hr,one_mul]
  obtain ⟨v,μ,E,hx,ev,un,tr⟩:=core (T:=T^3) (d:=√(A-n3)) (τ:=t^3-(root6 H*root6 H+t*root6 H+t^2)*r) (r:=(root6 (H-√n1^3)*root6 (H-√n1^3)+root6 H*r+t*root6 (H-√n1^3)+t^2)*r) (b:=√A) (F:=√A*√A) (ok:=by rw [mul_one];exact ok) he ee he.le
    (by
      --> ⊢ t ^ 3 - (root6 H * root6 H + t * root6 H + t ^ 2) * r ≤ e ⬝ᵥ T ^ 3 *ᵥ e
      have:=dot_le e (T^3*ᵥe-t^3•e);nth_rw 2 [E] at this
      --> this : |e ⬝ᵥ (T ^ 3 *ᵥ e - t ^ 3 • e)| ≤ nr e * nr (T *ᵥ T *ᵥ w + t • T *ᵥ w + t ^ 2 • w)
      generalize w=w at hr this;grs [he,nr_add,nr_smul,nr_mul,s,hr,abs_le] at this;simp [ee,abs_of_nonneg t0] at this;linarith) (by pos) (by pos)
    (fun z _=>by grw [bil_le,opn_fro,b,he,one_mul]) (fun z _=>by grw [mulVec_mulVec,nr_mul,d])
    (by
      --> ⊢ nr (pj e e *ᵥ T ^ 3 *ᵥ e) ≤ (root6 (H - √n1 ^ 3) * root6 (H - √n1 ^ 3) + root6 H * r + t * root6 (H - √n1 ^ 3) + t ^ 2) * r * nr e
      have : pj e e*ᵥT*ᵥT*ᵥw=pj e e*ᵥT*ᵥpj e e*ᵥT*ᵥw+(e⬝ᵥT*ᵥw)•pj e e*ᵥw := by rw [P _ t,pj_ap (T*ᵥw)];clear_value w;/-> ⊢ pj e e *ᵥ T *ᵥ T *ᵥ w = pj e e *ᵥ T *ᵥ (T *ᵥ w - (e ⬝ᵥ T *ᵥ w) • e) + (e ⬝ᵥ T *ᵥ w) • pj e e *ᵥ T *ᵥ e -/ simp [mulVec_sub,mulVec_smul]
      rw [←P _ (t^3),E];simp only [mulVec_add,mulVec_smul,this];generalize w=w at hr W
      --> E : T ^ 3 *ᵥ e - t ^ 3 • e = T *ᵥ T *ᵥ w✝ + t • T *ᵥ w✝ + t ^ 2 • w✝
      --> this : pj e e *ᵥ T *ᵥ T *ᵥ w✝ = pj e e *ᵥ T *ᵥ pj e e *ᵥ T *ᵥ w✝ + (e ⬝ᵥ T *ᵥ w✝) • pj e e *ᵥ w✝
      --> ⊢ nr (pj e e *ᵥ T *ᵥ pj e e *ᵥ T *ᵥ w + (e ⬝ᵥ T *ᵥ w) • pj e e *ᵥ w + t • pj e e *ᵥ T *ᵥ w + t ^ 2 • pj e e *ᵥ w) ≤ …
      grs [he,nr_add,nr_smul,G,W,bil_le,s,hr,he];simp [abs_of_nonneg t0];linarith) (by pos) (by grs [fro_mul,opn_fro,b])
  --> v : m → ℝ;  μ : ℝ;  E : T ^ 3 *ᵥ v = μ • v
  --> hx : nr (v - e) ≤ xiOf ((root6 (H - √n1 ^ 3) * root6 (H - √n1 ^ 3) + root6 H * r + t * root6 (H - √n1 ^ 3) + t ^ 2) * r) (t ^ 3 - (root6 H * root6 H + t * root6 H + t ^ 2) * r - √(A - n3)) (2 * √A) * nr e
  --> ev : e ⬝ᵥ v = 1;  un : ∀ (z : m → ℝ), T ^ 3 *ᵥ z = μ • z → z = (e ⬝ᵥ z) • v
  have a:=un (T*ᵥv) (by rw [mulVec_mulVec,pow_mul_comm',←mulVec_mulVec,E,mulVec_smul]);generalize e⬝ᵥT*ᵥv=l at a
  --> l : ℝ;  a : T *ᵥ v = l • v
  obtain rfl : l^3=μ := by simpa [pow_three,←mulVec_mulVec,mulVec_smul,a,ev] using congr(e⬝ᵥ$E)
  exact h.enc (μ:=l) (by rw [mulVec_smul,a,smul_comm]) (lt_min_iff.1 ok).1 (nr_sc u0.ne' hx) (by simpa [n4,pow_mul] using tr (n-4)) o
lemma res_sq (T:Mat m m) (u) (t:ℝ) : nr (T*ᵥu-t•u)^2=nr (T*ᵥu)^2-2*t*(u⬝ᵥT*ᵥu)+t^2*nr u^2 := by simp [nr_dot,dotProduct_comm _ u];/-> ⊢ T *ᵥ u ⬝ᵥ T *ᵥ u - t * u ⬝ᵥ T *ᵥ u - t * (u ⬝ᵥ T *ᵥ u - t * u ⬝ᵥ u) = T *ᵥ u ⬝ᵥ T *ᵥ u - 2 * t * u ⬝ᵥ T *ᵥ u + t ^ 2 * u ⬝ᵥ u -/ ring
lemma rel_le {v:m→ℝ} (h:nr v^2≤ r) (l:x≤ nr u^2) (p:0< x) : nr v≤√(r/x)*nr u∧0< nr u := by
  have:=(sq_nonneg _).trans h
  --> this : 0 ≤ r
  exact ⟨sq_le (by grw [mul_pow,Real.sq_sqrt (by pos),←l,h];simp [p.ne']),by nlinarith [nr0 u]⟩
end TN

end
end

section -- Tr

open Finset Matrix
lemma sum_fcons {ι M} [Fintype ι] [AddCommMonoid M] {n} (f:(Fin (n+1)→ι)→ M) : ∑s,f s=∑a,∑s,f (Fin.cons a s) := by
  rw [←(Fin.consEquiv _).sum_comp,Fintype.sum_prod_type];/-> ⊢ ∑ x, ∑ y, f ((Fin.consEquiv fun i => ι) (x, y)) = ∑ a, ∑ s, f (Fin.cons a s) -/ rfl
lemma trace_prod {ι} [Fintype ι] [DecidableEq ι] {n} [NeZero n] (A:Fin n→ Matrix ι ι ℝ) : (List.ofFn A).prod.trace=∑s:Fin n→ι,∏i,A i (s i) (s (i+1)) := by
  obtain ⟨n,rfl⟩:=Nat.exists_eq_add_one.2 (NeZero.pos n)
  --> A : Fin (n + 1) → Matrix ι ι ℝ
  have h (n) (A:Fin (n+1)→ Matrix ι ι ℝ) (a b) : (List.ofFn A).prod a b=∑s:Fin n→ι,∏i,A i ((Fin.cons a s:_→ι) i) ((Fin.snoc s b:_→ι) i) := by
    induction n generalizing a with
    --> A : Fin (0 + 1) → Matrix ι ι ℝ
    | zero => simp [Fin.snoc]
    | succ n ih =>
    --> ih : ∀ (A : Fin (n + 1) → Matrix ι ι ℝ) (a : ι), (List.ofFn A).prod a b = ∑ s, ∏ i, A i (Fin.cons a s i) (Fin.snoc s b i)
    --> A : Fin (n + 1 + 1) → Matrix ι ι ℝ
    rw [List.ofFn_succ,List.prod_cons,mul_apply,sum_fcons]
    --> ⊢ ∑ j, A 0 a j * (List.ofFn fun i => A i.succ).prod j b = ∑ a_1, ∑ s, ∏ i, A i (Fin.cons a (Fin.cons a_1 s) i) (Fin.snoc (Fin.cons a_1 s) b i)
    simp only [ih,mul_sum,←Fin.cons_snoc_eq_snoc_cons,Fin.prod_univ_succ (n:=n+1),Fin.cons_zero,Fin.cons_succ]
  --> h : ∀ (n : ℕ) (A : Fin (n + 1) → Matrix ι ι ℝ) (a b : ι), (List.ofFn A).prod a b = ∑ s, ∏ i, A i (Fin.cons a s i) (Fin.snoc s b i)
  simp only [trace,diag_apply,h,sum_fcons,Fin.snoc_eq_cons_rotate,finRotate_apply]
lemma trace_pow_eq {ι} [Fintype ι] [DecidableEq ι] (n) [NeZero n] (A:Matrix ι ι ℝ) : (A^n).trace=∑s:Fin n→ι,∏i,A (s i) (s (i+1)) := by
  simpa using trace_prod fun _:Fin n=>A
abbrev Tor (a b c) := Fin a×Fin b×Fin c
def Dom {a b c} [NeZero a] [NeZero b] [NeZero c] (S:Tor a b c→ Prop) := ∀x y z,S (x-1,y,z)∨S (x,y-1,z)∨S (x,y,z-1)∨S (x,y,z)∨S (x,y,z+1)∨S (x,y+1,z)∨S (x+1,y,z)
noncomputable def Ztor (a b c:ℕ) [NeZero a] [NeZero b] [NeZero c] : ℝ := Nat.card {S:Tor a b c→ Prop//Dom S}

end

section -- Chain


open Finset Matrix Kronecker Function
noncomputable section
namespace TN
fins ι κ D K
variable {n:ℕ} [NeZero n] {f:ℕ}
def trp (A:Fin n→ Mat D D) := (List.ofFn A).prod.trace
lemma trp_eq (A:Fin n→ Mat D D) : trp A=∑s:Fin n→ D,∏i,A i (s i) (s (i+1)) := trace_prod A
lemma trp_sum (A:Fin n→ι→ Mat D D) : (trp fun i=>∑a,A i a)=∑s:Fin n→ι,trp fun i=>A i (s i) := by
  simp only [trp_eq,Matrix.sum_apply,Fintype.prod_sum];/-> ⊢ ∑ x, ∑ x_1, ∏ i, A i (x_1 i) (x i) (x (i + 1)) = ∑ x, ∑ s, ∏ i, A i (x i) (s i) (s (i + 1)) -/ exact sum_comm
lemma trp_mul (A:Fin n→ Mat D D) (B:Fin n→ Mat K K) : trp A*trp B=trp fun i=>A i⊗ₖB i := by
  simp [trp_eq,←(Equiv.arrowProdEquivProdArrow _ (fun _=>D) fun _=>K).symm.sum_comp,Fintype.sum_prod_type,sum_mul_sum,prod_mul_distrib]
lemma trp_smul (c:Fin n→ℝ) (A:Fin n→ Mat D D) : (trp fun i=>c i•A i)=(∏i,c i)*trp A := by simp [trp_eq,prod_mul_distrib,mul_sum]
lemma trp_const (A:Mat D D) : (trp fun _:Fin n=>A)=(A^n).trace := by simp [trp]
lemma trp_comm (P:Mat D K) (A:Fin n→ Mat K D) : (trp fun i=>P*A i)=trp fun i=>A i*P := by
  obtain ⟨n,rfl⟩:=Nat.exists_eq_add_one.2 (NeZero.pos n)
  --> A : Fin (n + 1) → Mat K D
  have (n) (A:Fin n→ Mat K D) : (List.ofFn fun i=>P*A i).prod*P=P*(List.ofFn fun i=>A i*P).prod := by induction n<;>simp [Matrix.mul_assoc, *]
  simp [trp,Matrix.mul_assoc,trace_mul_comm P,this]
def rot (k:Fin n) : (Fin n→ι)≃(Fin n→ι) := (Equiv.addLeft k).symm.arrowCongr (.refl _)
lemma trp_rot (k) (A:Fin n→ Mat D D) : trp A=trp fun i=>A (k+i) := by
  rw [trp_eq,trp_eq];refine Fintype.sum_equiv (rot k) _ _ fun s=>?_
  --> s : Fin n → D  ⊢ ∏ i, A i (s i) (s (i + 1)) = ∏ i, A (k + i) ((rot k) s i) ((rot k) s (i + 1))
  rw [←Equiv.prod_comp (.addLeft k)];/-> ⊢ ∏ i, A ((Equiv.addLeft k) i) (s ((Equiv.addLeft k) i)) (s ((Equiv.addLeft k) i + 1)) = … -/ simp [rot,add_assoc]
abbrev Ten (ι D) := ι→ι→ Mat D D
def ring (t:Fin n→ Ten ι D) : Mat (Fin n→ι) (Fin n→ι) := of fun a (b:Fin n→ι)=>trp fun i=>t i (a i) (b i)
abbrev mpo (n) (t:Ten ι D) := ring fun _:Fin n=>t
def kp (X:Type) [Fintype X] (A:Mat ι κ) : Mat (X→ι) (X→κ) := of fun a b=>∏i,A (a i) (b i)
lemma kp_mul (A:Mat ι κ) (B:Mat κ D) : kp K A*kp K B=kp K (A*B) := by ext;/-> i✝ : K → ι;  j✝ : K → D  ⊢ (kp K A * kp K B) i✝ j✝ = kp K (A * B) i✝ j✝ -/ simp [kp,mul_apply,Fintype.prod_sum,prod_mul_distrib]
lemma mpo_mul (s:Ten ι D) (t:Ten ι K) : mpo n s*mpo n t=mpo n fun a b=>∑c,s a c⊗ₖt c b := by ext;/-> i✝ j✝ : Fin n → ι  ⊢ (mpo n s * mpo n t) i✝ j✝ = mpo n (fun a b => ∑ c, kroneckerMap (fun x1 x2 => x1 * x2) (s a c) (t c b)) i✝ j✝ -/ simp [ring,mul_apply,trp_sum,trp_mul]
def dg (p:ι→ Prop) [DecidablePred p] : Mat ι ι := diagonal fun i=>if p i then 1 else 0
lemma msk_eq (p q:ι→ Prop) [DecidablePred p] [DecidablePred q] (A) : msk p q A=dg p*A*dg q := by ext;simp [msk,dg];/-> i✝ j✝ : ι  ⊢ (if p i✝ ∧ q j✝ then A i✝ j✝ else 0) = if q j✝ then if p i✝ then A i✝ j✝ else 0 else 0 -/ grind
section
variable {A B J:Mat ι ι} {p:ι→κ} {N M:Mat κ κ}
lemma Maj.eqv (h:Maj f A p N) (e:D≃ι) : Maj f (A.submatrix e e) (p∘ e) N := fun a b=>(nu_eqv f e (TN.msk (p ·=a) (p ·=b) A)).trans (h a b)
structure Good (J:Mat ι ι) (p:ι→κ) : Prop where
  sym : Jᵀ=J
  op : opn J≤1
  blk (i j) : p i≠p j→ J i j=0
lemma Good.one : Good 1 p := ⟨transpose_one,opn_one,fun i j h=>one_apply_ne (by grind)⟩
lemma Good.kron (h:Good J p) {I} {q:D→ K} (k:Good I q) : Good (J⊗ₖI) (Prod.map p q) :=
  ⟨by rw [←kroneckerMap_transpose,h.1,k.1],by grw [opn_kron,h.2,k.2,one_mul],fun i j=>by have:=h.3;have:=k.3;simp [Prod.map];/-> this✝ : ∀ (i j : ι), p i ≠ p j → J i j = 0;  this : ∀ (i j : D), q i ≠ q j → I i j = 0  ⊢ (p i.1 = p j.1 → ¬q i.2 = q j.2) → J i.1 j.1 = 0 ∨ I i.2 j.2 = 0 -/ grind⟩
lemma Good.pow (h:Good J p) (n) : Good (kp (Fin n) J) (p∘·) := by
  refine ⟨congrArg (kp (Fin n)) h.1,?_,fun a b e=>?_⟩
  --> ⊢ opn (kp (Fin n) J) ≤ 1
  · induction n with
    --> ⊢ opn (kp (Fin 0) J) ≤ 1
    | zero => grw [←opn_one (m:=Fin 0→ι)];refine (congrArg opn ?_).le;ext a b;/-> a b : Fin 0 → ι  ⊢ kp (Fin 0) J a b = 1 a b -/ simp [kp,one_apply,Subsingleton.elim a b]
    | succ n ih =>
    --> ih : opn (kp (Fin n) J) ≤ 1  ⊢ opn (kp (Fin (n + 1)) J) ≤ 1
    convert! (nu_eqv 0 (Fin.consEquiv fun _=>ι).symm _).trans ((opn_kron _ _).trans (mul_le_one₀ h.2 (opn0 _) ih))
    --> ⊢ kp (Fin (n + 1)) J = (kroneckerMap (fun x1 x2 => x1 * x2) J (kp (Fin n) J)).submatrix ⇑(Fin.consEquiv fun x => ι).symm ⇑(Fin.consEquiv fun x => ι).symm
    ext;/-> i✝ j✝ : Fin (n + 1) → ι  ⊢ kp (Fin (n + 1)) J i✝ j✝ = … (⇑(Fin.consEquiv fun x => ι).symm) (⇑(Fin.consEquiv fun x => ι).symm) i✝ j✝ -/ apply Fin.prod_univ_succ
  --> a b : Fin n → ι;  e : p ∘ a ≠ p ∘ b  ⊢ kp (Fin n) J a b = 0
  obtain ⟨i,e⟩:=ne_iff.1 e;/-> i : Fin n;  e : (p ∘ a) i ≠ (p ∘ b) i -/ exact prod_eq_zero (mem_univ i) (h.3 _ _ e)
lemma Maj.good (h:Maj f A p N) (g:Good J p) : Maj f (A*J) p N := fun a b=>by
  --> ⊢ nu f (TN.msk (fun x => p x = a) (fun x => p x = b) (A * J)) ≤ N a b
  have : J*dg (p ·=b)=dg (p ·=b)*J := by ext i j;have:=g.3 i j;simp [dg];/-> i j : ι;  this : p i ≠ p j → J i j = 0  ⊢ (if p j = b then J i j else 0) = if p i = b then J i j else 0 -/ grind
  grw [←h,msk_eq,mul_assoc,mul_assoc,this,←mul_assoc,←mul_assoc,←msk_eq];unfold nu;split
  --> h✝ : f = 0
  --> ⊢ opn (TN.msk (fun x => p x = a) (fun x => p x = b) A * J) ≤ opn (TN.msk (fun x => p x = a) (fun x => p x = b) A)
  · grw [opn_mul,g.2,mul_one]
  --> h✝ : ¬f = 0
  --> ⊢ fro (TN.msk (fun x => p x = a) (fun x => p x = b) A * J) ≤ fro (TN.msk (fun x => p x = a) (fun x => p x = b) A)
  · grw [fro_mul',g.2,mul_one]
lemma Maj.mul (h:Maj 0 A p N) (k:Maj 1 B p M) : Maj 1 (A*B) p (N*M) := fun a b=>by
  --> ⊢ nu 1 (TN.msk (fun x => p x = a) (fun x => p x = b) (A * B)) ≤ (N * M) a b
  have : ∑c,dg (p ·=c)*dg (p ·=c)=1 := by ext;/-> i✝ j✝ : ι  ⊢ (∑ c, (dg fun x => p x = c) * dg fun x => p x = c) i✝ j✝ = 1 i✝ j✝ -/ simp [-diagonal_mul,Matrix.sum_apply,dg,diagonal_apply,one_apply]
  grw [msk_eq,←mul_one A,←this,mul_sum,sum_mul,mul_sum,sum_mul,nu_sum,mul_apply];gcongr with c
  --> c : κ;  a✝ : c ∈ univ
  --> ⊢ nu 1 ((dg fun x => p x = a) * (A * ((dg fun x => p x = c) * dg fun x => p x = c) * B) * dg fun x => p x = b) ≤ N a c * M c b
  have:=(nu0 _ _).trans (k c b);grw [←h,←k];refine le_trans ?_ (fro_mul _ _);/-> this : 0 ≤ M c b  ⊢ … ≤ fro (TN.msk (fun x => p x = a) (fun x => p x = c) A * TN.msk (fun x => p x = c) (fun x => p x = b) B) -/ simp [nu,msk_eq,mul_assoc]
variable [Zero ι] [Zero κ]
def e0 : ι→ℝ := Pi.single 0 1
@[simp] lemma e0_dot (v:ι→ℝ) : e0⬝ᵥv=v 0∧v⬝ᵥe0=v 0 := by simp [e0]
@[simp] lemma e00 : e0 (0:ι)=1 := by simp [e0]
@[simp] lemma nr_e0 : nr (e0:ι→ℝ)=1 := by simp [nr,e0]
def P1 : Mat ι ι := pj e0 e0
lemma P1_dg : P1=dg fun i:ι=>i≠0 := by ext;simp [P1,pj,dg,e0,vecMulVec,one_apply,diagonal,Pi.single_apply];/-> i✝ j✝ : ι  ⊢ ((if i✝ = j✝ then 1 else 0) - if j✝ = 0 then if i✝ = 0 then 1 else 0 else 0) = if i✝ = j✝ then if i✝ = 0 then 0 else 1 else 0 -/ grind
@[simp] lemma P1_T : P1ᵀ=(P1:Mat ι ι) := by simp [P1,pj]
@[simp] lemma P1_sq : P1*P1=(P1:Mat ι ι) := by simp +contextual [P1_dg,dg]
lemma P1_ap (v:ι→ℝ) : P1*ᵥv=v-v 0•e0 := by simp [P1,pj_ap]
@[simp] lemma P1_0 (v:ι→ℝ) : (P1*ᵥv) 0=0 := by simp [P1_ap]
lemma Maj.crude (h:Maj 0 A p N) (z:∀i,p i=0↔i=0) (s:Nᵀ=N) {b d F} (hb:nr (P1*ᵥN*ᵥe0)≤ b) (hd:opn (P1*N*P1)≤ d) (hF:fro (A*A)≤ F) : Crude A e0 b d F := by
  have e {ι:Type} [Fintype ι] [DecidableEq ι] [Zero ι] : (dg fun i:ι=>i=0)=vecMulVec e0 e0 := by ext;simp [dg,e0,vecMulVec,diagonal,Pi.single_apply];/-> i✝ j✝ : ι  ⊢ (if i✝ = j✝ then if i✝ = 0 then 1 else 0 else 0) = if j✝ = 0 then if i✝ = 0 then 1 else 0 else 0 -/ grind
  replace z : dg (p ·=0)=dg (·=0)∧dg (p ·≠0)=dg (·≠0) := by simp [dg,z]
  have k {A} (h:Maj 0 A p N) : nr (P1*ᵥA*ᵥe0)≤ b := by
    have a:=h.msk (·≠0) (·=0);simp only [ne_eq,z,nu,↓reduceIte,msk_eq,←P1_dg,e,mul_vecMulVec,←mulVec_mulVec] at a
    --> a : opn (vecMulVec (P1 *ᵥ A *ᵥ e0) e0) ≤ opn (vecMulVec (P1 *ᵥ N *ᵥ e0) e0)
    have:=nr_mul e0 (vecMulVec (P1*ᵥA*ᵥe0) (e0:ι→ℝ));grw [a,opn_vv,hb] at this;/-> this : nr (vecMulVec (P1 *ᵥ A *ᵥ e0) e0 *ᵥ e0) ≤ b * nr e0 * nr e0 -/ simpa [vecMulVec_mulVec] using this
  refine ⟨nr_e0,k h,k fun a b=>?_,hd.trans' ?_,hF⟩
  --> hb : nr (P1 *ᵥ N *ᵥ e0) ≤ b✝;  k : ∀ {A : Mat ι ι}, Maj 0 A p N → nr (P1 *ᵥ A *ᵥ e0) ≤ b✝;  a b : κ
  --> ⊢ nu 0 (TN.msk (fun x => p x = a) (fun x => p x = b) Aᵀ) ≤ N a b
  · grw [←s,transpose_apply,←h,nu,if_pos rfl,←opn_T];/-> ⊢ opn (TN.msk (fun x => p x = a) (fun x => p x = b) Aᵀ)ᵀ ≤ nu 0 (TN.msk (fun x => p x = b) (fun x => p x = a) A) -/ simp [nu,msk_eq,dg,mul_assoc]
  --> ⊢ opn (pj e0 e0 * A * pj e0 e0) ≤ opn (P1 * N * P1)
  · simpa only [ne_eq,z,nu,↓reduceIte,msk_eq,←P1_dg] using! h.msk (·≠0) (·≠0)
def cl (i:ι) : Fin 2 := if i=0 then 0 else 1
@[simp] lemma cl0 (i:ι) : (cl i=0↔i=0)∧(cl i=1↔i≠0) := by simp [cl]
end
variable [Zero D] (Γ:Fin 3→ Mat D D)
def sn (q:Fin 3) (z:D→ℝ) := if q=0 then |z 0| else √((P1*ᵥz)⬝ᵥΓ q*ᵥP1*ᵥz)
lemma sn0 (q z) : 0≤ sn Γ q z := by unfold sn;/-> ⊢ 0 ≤ if q = 0 then |z 0| else √(P1 *ᵥ z ⬝ᵥ Γ q *ᵥ P1 *ᵥ z) -/ split<;>pos
def Bd (f) (H:κ→κ→ D→ℝ) (v:Fin 3→ℝ) := (∀q,0≤ v q)∧∀z,nu f (of fun i j=>H i j⬝ᵥz)≤∑q,v q*sn Γ q z
structure Site (f) (t:Ten ι D) (c:Mat (Fin 3) (Fin 3)) : Prop where
  c0 (q r) : 0≤ c q r
  c1 : c 2 1=0
  vv : nu f (of fun l r=>t l r 0 0)≤ c 0 0
  ev (q) : q≠0→ fro (of fun l r=>sn Γ q (t l r*ᵥe0))≤ c q 0
  ee (q z) : z 0=0→ fro (of fun l r=>sn Γ q (t l r*ᵥz))≤∑r,c q r*sn Γ r z
variable {Γ} {H:κ→κ→ D→ℝ} {v:Fin 3→ℝ}
lemma Bd.step (h:Bd Γ f H v) {t:Ten ι D} {c} (s:Site Γ f t c) : Bd Γ f (fun i j:ι×κ=>H i.2 j.2 ᵥ*t i.1 j.1) (v ᵥ*c) := by
  refine ⟨fun q=>show 0≤∑r,v r*c r q from sum_nonneg fun _ _=>mul_nonneg (h.1 _) (s.1 _ _),fun z=>?_⟩
  --> z : D → ℝ
  --> ⊢ nu f (of fun i j => (fun i j => H i.2 j.2 ᵥ* t i.1 j.1) i j ⬝ᵥ z) ≤ ∑ q, (v ᵥ* c) q * sn Γ q z
  let M (Z:ι→ι→ D→ℝ) := of fun i j:ι×κ=>H i.2 j.2⬝ᵥZ i.1 j.1
  have a (Z) : nu f (M Z)≤∑q,v q*fro (of fun l r=>sn Γ q (Z l r)) := by
    trans fro (∑q,v q•of fun l r=>sn Γ q (Z l r))
    --> ⊢ nu f (M Z) ≤ fro (∑ q, v q • of fun l r => sn Γ q (Z l r))
    · refine sq_le ?_;grw [nu_blk,fro_sq];gcongr with l _ r;/-> l : ι;  a✝¹ : l ∈ univ;  r : ι;  a✝ : r ∈ univ  ⊢ nu f ((M Z).submatrix (fun x => (l, x)) fun x => (r, x)) ≤ (∑ q, v q • of fun l r => sn Γ q (Z l r)) l r -/ simpa [Matrix.sum_apply] using! h.2 (Z l r)
    --> ⊢ fro (∑ q, v q • of fun l r => sn Γ q (Z l r)) ≤ ∑ q, v q * fro (of fun l r => sn Γ q (Z l r))
    · refine (nu_sum 1 _).trans ?_;simp only [nu_smul,abs_of_nonneg (h.1 _)];/-> ⊢ ∑ x, v x * nu 1 (of fun l r => sn Γ x (Z l r)) ≤ ∑ q, v q * fro (of fun l r => sn Γ q (Z l r)) -/ rfl
  have e : (of fun i j:ι×κ=>(H i.2 j.2 ᵥ*t i.1 j.1)⬝ᵥz)=z 0•((of fun l r=>t l r 0 0)⊗ₖ(of fun i j=>H i j⬝ᵥe0)+M fun l r=>P1*ᵥt l r*ᵥe0)+M fun l r=>t l r*ᵥP1*ᵥz := by
    ext;simp [-mulVec_mulVec,M,P1_ap,←dotProduct_mulVec,mulVec_sub,mulVec_smul,e0];/-> i✝ j✝ : ι × κ  ⊢ H i✝.2 j✝.2 ⬝ᵥ t i✝.1 j✝.1 *ᵥ z = z 0 * (t i✝.1 j✝.1 0 0 * H i✝.2 j✝.2 0) + z 0 * (H i✝.2 j✝.2 ⬝ᵥ col (t i✝.1 j✝.1) 0 - t i✝.1 j✝.1 0 0 * H i✝.2 j✝.2 0) + (H i✝.2 j✝.2 ⬝ᵥ t i✝.1 j✝.1 *ᵥ z - z 0 * H i✝.2 j✝.2 ⬝ᵥ col (t i✝.1 j✝.1) 0) -/ ring
  have:=h.1 0;have:=h.1 1;have:=h.1 2
  --> this✝¹ : 0 ≤ v 0;  this✝ : 0 ≤ v 1;  this : 0 ≤ v 2
  have p (q z) : sn Γ q (P1*ᵥz)=if q=0 then 0 else sn Γ q z := by split<;>simp [sn, *]
  clear_value M;grs [e,nu_add,nu_smul,nu_add,nu_kron,a fun l r=>P1*ᵥt l r*ᵥe0,a fun l r=>t l r*ᵥP1*ᵥz,s.vv];have:=s.1 0 0;grw [h.2]
  --> this : 0 ≤ c 0 0
  --> ⊢ |z 0| * (c 0 0 * ∑ q, v q * sn Γ q e0 + ∑ q, v q * fro (of fun l r => sn Γ q (P1 *ᵥ t l r *ᵥ e0))) + ∑ q, v q * fro (of fun l r => sn Γ q (t l r *ᵥ P1 *ᵥ z)) ≤ ∑ q, (v ᵥ* c) q * sn Γ q z
  simp only [Fin.sum_univ_three,p,↓reduceIte,Fin.reduceEq]
  grs [s.ev 1 (by simp),s.ev 2 (by simp),s.ee _ _ (P1_0 z),show fro (of fun _ _:ι=>0)=0 from nu_zero 1]
  --> ⊢ |z 0| * (c 0 0 * (v 0 * sn Γ 0 e0 + v 1 * sn Γ 1 e0 + v 2 * sn Γ 2 e0) + (v 0 * 0 + v 1 * c 1 0 + v 2 * c 2 0)) + (v 0 * ∑ r, c 0 r * sn Γ r (P1 *ᵥ z) + v 1 * ∑ r, c 1 r * sn Γ r (P1 *ᵥ z) + v 2 * ∑ r, c 2 r * sn Γ r (P1 *ᵥ z)) ≤ (v ᵥ* c) 0 * sn Γ 0 z + (v ᵥ* c) 1 * sn Γ 1 z + (v ᵥ* c) 2 * sn Γ 2 z
  simp only [p];simp [vecMul,dotProduct.eq_1 v,Fin.sum_univ_three,sn,P1_ap e0];linarith
lemma Bd.chain {y:D→ℝ} (h:Bd Γ f (fun _ _:Unit=>y) v) {n} {t:Fin n→ Ten ι D} {c:Fin n→_} (s:∀i,Site Γ f (t i) (c i)) : Bd Γ f (fun a b:Fin n→ι=>y ᵥ*(List.ofFn fun i=>t i (a i) (b i)).prod) (v ᵥ*(List.ofFn c).prod) := by
  induction n with
  --> t : Fin 0 → Ten ι D;  c : Fin 0 → Mat (Fin 3) (Fin 3);  s : ∀ (i : Fin 0), Site Γ f (t i) (c i)
  | zero => simp;/-> ⊢ Bd Γ f (fun a b => y) v -/ exact ⟨h.1,fun z=>(nu_eqv f (.ofUnique _ Unit) (of fun _ _=>y⬝ᵥz)).trans (h.2 z)⟩
  | succ n ih =>
  --> ih : ∀ {t : Fin n → Ten ι D} {c : Fin n → Mat (Fin 3) (Fin 3)}, (∀ (i : Fin n), Site Γ f (t i) (c i)) → Bd Γ f (fun a b => y ᵥ* (List.ofFn fun i => t i (a i) (b i)).prod) (v ᵥ* (List.ofFn c).prod)
  --> t : Fin (n + 1) → Ten ι D;  c : Fin (n + 1) → Mat (Fin 3) (Fin 3)
  --> s : ∀ (i : Fin (n + 1)), Site Γ f (t i) (c i)
  have h:=(ih fun i=>s i.castSucc).step (s (.last n))
  --> h : Bd Γ f (fun i j => y ᵥ* (List.ofFn fun i_1 => t i_1.castSucc (i.2 i_1) (j.2 i_1)).prod ᵥ* t (Fin.last n) i.1 j.1) (v ᵥ* (List.ofFn fun i => c i.castSucc).prod ᵥ* c (Fin.last n))
  simp only [List.ofFn_succ',List.prod_concat,←vecMul_vecMul]
  --> ⊢ Bd Γ f (fun a b => y ᵥ* (List.ofFn fun i => t i.castSucc (a i.castSucc) (b i.castSucc)).prod ᵥ* t (Fin.last n) (a (Fin.last n)) (b (Fin.last n))) (v ᵥ* (List.ofFn fun i => c i.castSucc).prod ᵥ* c (Fin.last n))
  exact ⟨h.1,fun z=>(h.2 z).trans' ((nu_eqv f (Fin.snocEquiv fun _=>ι).symm _).trans' (congrArg _ rfl).le)⟩
lemma Bd.unit {y:D→ℝ} (q) {c:ℝ} (c0:0≤ c) (h:∀z,|y⬝ᵥz|≤ c*sn Γ q z) : Bd Γ f (fun _ _:Unit=>y) (Pi.single q c) :=
  ⟨fun _=>by rw [Pi.single_apply];pos,fun z=>by simp [Pi.single_apply];grw [←h,nu_fro];/-> ⊢ fro (of fun i j => y ⬝ᵥ z) ≤ |y ⬝ᵥ z| -/ exact sq_le (by simp [fro_sq])⟩
lemma Bd.start : Bd Γ f (fun _ _:Unit=>e0) e0 := .unit 0 zero_le_one (by simp [sn])
lemma ring_le {y g:ℝ} (y0:0≤ y) (hy:∀z i,i≠0→|z i|≤ y*sn Γ 2 z) (hg:∀i,sn Γ 2 (Pi.single i 1)≤ g) {t:Fin n→ Ten ι D} {c:Fin n→_} (s:∀i,Site Γ f (t i) (c i)) : nu f (ring t)≤ trp c+Fintype.card D*y*g*∏i,c i 2 2 := by
  obtain ⟨S,h⟩ : ∃S:Finset (Fin n),∀i∉S,∀q,c i 0 q=0 := ⟨univ,by simp⟩
  induction S using Finset.induction generalizing t c with
  | empty =>
    --> h : ∀ i ∉ ∅, ∀ (q : Fin 3), c i 0 q = 0
    have p : 0≤∏i,c i 2 2 := prod_nonneg fun _ _=>(s _).1 _ _
    have g0:=(sn0 ..).trans (hg 0)
    --> g0 : 0 ≤ g
    grw [←show 0≤ trp c from trp_eq c▸sum_nonneg fun _ _=>prod_nonneg fun _ _=>(s _).1 _ _,
      show ring t=∑k,of fun a b=>(Pi.single k 1 ᵥ*(List.ofFn fun i=>t i (a i) (b i)).prod)⬝ᵥPi.single k 1 by ext;simp [ring,trp,trace,Matrix.sum_apply],nu_sum,sum_le_card_nsmul _ _ (y*(∏i,c i 2 2)*g) fun k _=>?_]
    --> ⊢ #univ • ((y * ∏ i, c i 2 2) * g) ≤ 0 + ↑(Fintype.card D) * y * g * ∏ i, c i 2 2
    · simp;/-> ⊢ ↑(Fintype.card D) * ((y * ∏ i, c i 2 2) * g) ≤ ↑(Fintype.card D) * y * g * ∏ i, c i 2 2 -/ linarith
    --> k : D;  x✝ : k ∈ univ
    --> ⊢ nu f (of fun a b => Pi.single k 1 ᵥ* (List.ofFn fun i => t i (a i) (b i)).prod ⬝ᵥ Pi.single k 1) ≤ (y * ∏ i, c i 2 2) * g
    obtain rfl|e:=eq_or_ne k 0
    --> x✝ : 0 ∈ univ  ⊢ nu f (of fun a b => Pi.single 0 1 ᵥ* … ⬝ᵥ Pi.single 0 1) ≤ (y * ∏ i, c i 2 2) * g
    · refine ((Bd.start.chain s).2 e0).trans ?_
      --> ⊢ ∑ q, (e0 ᵥ* (List.ofFn c).prod) q * sn Γ q e0 ≤ (y * ∏ i, c i 2 2) * g
      obtain ⟨n,rfl⟩:=Nat.exists_eq_add_one.2 (NeZero.pos n)
      --> t : Fin (n + 1) → Ten ι D;  c : Fin (n + 1) → Mat (Fin 3) (Fin 3)
      --> s : ∀ (i : Fin (n + 1)), Site Γ f (t i) (c i)
      simp [←vecMul_vecMul,show e0 ᵥ*c 0=0 by ext;simp [e0,h]];/-> ⊢ 0 ≤ (y * ∏ i, c i 2 2) * g -/ pos
    --> e : k ≠ 0
    have (n) (c:Fin n→ Mat (Fin 3) (Fin 3)) (h:∀i,(∀q,c i 0 q=0)∧c i 2 1=0) : (List.ofFn c).prod 2 1=0∧(List.ofFn c).prod 2 2=∏i,c i 2 2 := by
      induction n with
      --> t : Fin n → Ten ι D;  s : ∀ (i : Fin n), Site Γ f (t i) (c✝ i);  c : Fin 0 → Mat (Fin 3) (Fin 3)
      --> h : ∀ (i : Fin 0), (∀ (q : Fin 3), c i 0 q = 0) ∧ c i 2 1 = 0
      | zero => simp
      --> ih : ∀ (c : Fin n → Mat (Fin 3) (Fin 3)), (∀ (i : Fin n), (∀ (q : Fin 3), c i 0 q = 0) ∧ c i 2 1 = 0) → (List.ofFn c).prod 2 1 = 0 ∧ (List.ofFn c).prod 2 2 = ∏ i, c i 2 2
      --> c : Fin (n + 1) → Mat (Fin 3) (Fin 3)
      --> h : ∀ (i : Fin (n + 1)), (∀ (q : Fin 3), c i 0 q = 0) ∧ c i 2 1 = 0
      | succ n ih => rw [List.ofFn_succ'];/-> ⊢ ((List.ofFn fun i => c i.castSucc).concat (c (Fin.last n))).prod 2 1 = 0 ∧ ((List.ofFn fun i => c i.castSucc).concat (c (Fin.last n))).prod 2 2 = ∏ i, c i 2 2 -/ simp [mul_apply,Fin.sum_univ_three,h,ih,Fin.prod_univ_castSucc]
    grw [((Bd.unit 2 y0 (by simp [hy,e])).chain s).2,←hg k]
    --> ⊢ ∑ q, (Pi.single 2 y ᵥ* (List.ofFn c).prod) q * sn Γ q (Pi.single k 1) ≤ (y * ∏ i, c i 2 2) * sn Γ 2 (Pi.single k 1)
    simp [Fin.sum_univ_three,this n c (by simp [h,(s _).2]),sn,e]
  | insert i S _ ih =>
  --> i : Fin n;  a✝ : i ∉ S
  --> ih : ∀ {t : Fin n → Ten ι D} {c : Fin n → Mat (Fin 3) (Fin 3)}, (∀ (i : Fin n), Site Γ f (t i) (c i)) → (∀ i ∉ S, ∀ (q : Fin 3), c i 0 q = 0) → nu f (ring t) ≤ trp c + ↑(Fintype.card D) * y * g * ∏ i, c i 2 2
  --> h : ∀ i_1 ∉ insert i S, ∀ (q : Fin 3), c i_1 0 q = 0
  have a : Site Γ f (fun l r=>P1*t i l r) (P1*c i)∧Site Γ f (fun l r=>(1-P1)*t i l r) ((1-P1)*c i) := by
    obtain ⟨a,b,u,v,w⟩:=s i
    --> a : ∀ (q r : Fin 3), 0 ≤ c i q r;  b : c i 2 1 = 0;  u : nu f (of fun l r => t i l r 0 0) ≤ c i 0 0
    --> v : ∀ (q : Fin 3), q ≠ 0 → fro (of fun l r => sn Γ q (t i l r *ᵥ e0)) ≤ c i q 0
    --> w : ∀ (q : Fin 3) (z : D → ℝ), z 0 = 0 → fro (of fun l r => sn Γ q (t i l r *ᵥ z)) ≤ ∑ r, c i q r * sn Γ r z
    have p (q z) : sn Γ q (P1*ᵥz)=(if q=0 then 0 else sn Γ q z)∧sn Γ q ((1-P1)*ᵥz)=if q=0 then sn Γ q z else 0 := by split<;>simp [sn, *,sub_mulVec,mulVec_sub]
    have z (f) : nu f (of fun _ _:ι=>0)=0 := nu_zero f
    --> z : ∀ (f : ℕ), nu f (of fun x x_1 => 0) = 0
    have y : fro _=0 := z 1
    --> y0 : 0 ≤ y✝;  hy : ∀ (z : D → ℝ) (i : D), i ≠ 0 → |z i| ≤ y✝ * sn Γ 2 z
    --> ih : ∀ {t : Fin n → Ten ι D} {c : Fin n → Mat (Fin 3) (Fin 3)}, … → … → nu f (ring t) ≤ trp c + ↑(Fintype.card D) * y✝ * g * ∏ i, c i 2 2
    --> y : fro (of fun x x_1 => 0) = 0
    constructor<;>refine ⟨fun q=>?_,?_,?_,fun q=>?_,fun q=>?_⟩<;>(try simp only [←mulVec_mulVec,p])<;>(try by_cases e:q=0)<;>simp +contextual [P1_dg,dg,sub_mul, *]
  have U {u d} (h:Site Γ f u d) (j) : Site Γ f (update t i u j) (update c i d j) := by by_cases e:j=i<;>simp [*]
  have A {D:Type} [Fintype D] [DecidableEq D] [Zero D] (c:Fin n→ Mat D D) : trp c=trp (update c i (P1*c i))+trp (update c i ((1-P1)*c i)) := by
    have:=(MultilinearMap.mkPiAlgebraFin ℝ n _).map_update_add c i (P1*c i) ((1-P1)*c i);rw [←add_mul,add_sub_cancel,one_mul,update_eq_self] at this;/-> this : (MultilinearMap.mkPiAlgebraFin ℝ n (Mat D D)) c = (MultilinearMap.mkPiAlgebraFin ℝ n (Mat D D)) (update c i (P1 * c i)) + (MultilinearMap.mkPiAlgebraFin ℝ n (Mat D D)) (update c i ((1 - P1) * c i)) -/ exact (congrArg trace this).trans (trace_add ..)
  have C {D:Type} [Fintype D] [DecidableEq D] [Zero D] (c:Fin n→ Mat D D) (X:Mat D D) (h:c i=(1-P1)*X) : trp c=(List.ofFn fun j=>c (i+j)).prod 0 0 := by
    obtain ⟨n,rfl⟩:=Nat.exists_eq_add_one.2 (NeZero.pos n)
    --> i : Fin (n + 1);  S : Finset (Fin (n + 1))
    --> ih : ∀ {t : Fin (n + 1) → Ten ι D✝} {c : Fin (n + 1) → Mat (Fin 3) (Fin 3)}, (∀ (i : Fin (n + 1)), Site Γ f (t i) (c i)) → …
    --> t : Fin (n + 1) → Ten ι D✝;  c✝ : Fin (n + 1) → Mat (Fin 3) (Fin 3)
    --> s : ∀ (i : Fin (n + 1)), Site Γ f (t i) (c✝ i)
    --> U : ∀ {u : Ten ι D✝} {d : Mat (Fin 3) (Fin 3)}, Site Γ f u d → ∀ (j : Fin (n + 1)), …
    --> A : ∀ {D : Type} [inst : Fintype D] [inst_1 : DecidableEq D] [inst_2 : Zero D] (c : Fin (n + 1) → Mat D D), …
    --> c : Fin (n + 1) → Mat D D
    rw [trp_rot i,trp,trace,Fintype.sum_eq_single 0,Matrix.diag_apply];/-> ⊢ ∀ (x : D), x ≠ 0 → Matrix.diag (List.ofFn fun i_1 => c (i + i_1)).prod x = 0 -/ simp +contextual [h,mul_assoc,sub_mul,P1_dg,dg]
  grw [show ring t=ring (update t i fun l r=>P1*t i l r)+ring (update t i fun l r=>(1-P1)*t i l r) by
      ext;simp only [ring,of_apply,Matrix.add_apply];rw [A];/-> i✝ j✝ : Fin n → ι  ⊢ trp (update (fun i => t i (i✝ i) (j✝ i)) i (P1 * t i (i✝ i) (j✝ i))) + trp (update (fun i => t i (i✝ i) (j✝ i)) i ((1 - P1) * t i (i✝ i) (j✝ i))) = (trp fun i_1 => update t i (fun l r => P1 * t i l r) i_1 (i✝ i_1) (j✝ i_1)) + trp fun i_1 => update t i (fun l r => (1 - P1) * t i l r) i_1 (i✝ i_1) (j✝ i_1) -/ congr 2<;>funext j<;>by_cases e:j=i<;>simp [e],
    nu_add,ih (U a.1) fun j k q=>by by_cases e:j=i<;>simp [e,h,k,P1_dg,dg],A c,add_right_comm]
  --> ⊢ trp (update c i (P1 * c i)) + nu f (ring (update t i fun l r => (1 - P1) * t i l r)) + ↑(Fintype.card D) * y * g * ∏ i_1, update c i (P1 * c i) i_1 2 2 ≤ trp (update c i (P1 * c i)) + trp (update c i ((1 - P1) * c i)) + …
  refine add_le_add (add_le_add le_rfl ?_) (le_of_eq ?_)
  --> ⊢ nu f (ring (update t i fun l r => (1 - P1) * t i l r)) ≤ trp (update c i ((1 - P1) * c i))
  · convert! (nu_eqv f (rot i) _).trans ((Bd.start.chain fun j=>U a.2 (i+j)).2 e0) using 1
    --> ⊢ … = nu f ((of fun i_1 j => (fun a b => e0 ᵥ* (List.ofFn fun i_2 => update t i (fun l r => (1 - P1) * t i l r) (i + i_2) (a i_2) (b i_2)).prod) i_1 j ⬝ᵥ e0).submatrix ⇑(rot i) ⇑(rot i))
    · congr 1;ext a b;rw [ring,of_apply,C _ (t i (a i) (b i)) (by simp)];/-> a b : Fin n → ι  ⊢ (List.ofFn fun j => update t i (fun l r => (1 - P1) * t i l r) (i + j) (a (i + j)) (b (i + j))).prod 0 0 = … (⇑(rot i)) (⇑(rot i)) a b -/ simp [e0,rot]
    --> ⊢ trp (update c i ((1 - P1) * c i)) = ∑ q, (e0 ᵥ* (List.ofFn fun j => update c i ((1 - P1) * c i) (i + j)).prod) q * sn Γ q e0
    · rw [C _ _ (update_self ..)];simp [Fin.sum_univ_three,sn,P1_ap];/-> ⊢ … 0 0 = (e0 ᵥ* (List.ofFn fun j => update c i ((1 - P1) * c i) (i + j)).prod) 0 -/ simp [e0]
  --> ⊢ ↑(Fintype.card D) * y * g * ∏ i_1, update c i (P1 * c i) i_1 2 2 = ↑(Fintype.card D) * y * g * ∏ i, c i 2 2
  · congr! 2 with j;/-> j : Fin n;  a✝ : j ∈ univ  ⊢ update c i (P1 * c i) j 2 2 = c j 2 2 -/ by_cases e:j=i<;>simp [e,P1_dg,dg]
def cut {α} [Zero α] (p:ι→κ) (t:ι→ι→α) (a b:κ) (i j) := if p i=a∧p j=b then t i j else 0
variable [Zero ι]
def Sites (Γ f) (t:Ten ι D) (c:Ten (Fin 2) (Fin 3)) := ∀a b,Site Γ f (cut cl t a b) (c a b)
def Bds (Γ f) (H:κ→κ→ D→ℝ) (p:κ→ K) (V:K→ K→ Fin 3→ℝ) := ∀a b,Bd Γ f (cut p H a b) (V a b)
variable {p:κ→ K} {V:K→ K→ Fin 3→ℝ} {t:Ten ι D} {c:Ten (Fin 2) (Fin 3)}
lemma Bds.start : Bds Γ f (fun _ _:Unit=>e0) id fun _ _=>e0 := fun _ _=>Bd.start
lemma Bds.step (h:Bds Γ f H p V) (s:Sites Γ f t c) : Bds Γ f (fun i j=>H i.2 j.2 ᵥ*t i.1 j.1) (Prod.map cl p) fun a b=>V a.2 b.2 ᵥ*c a.1 b.1 := fun a b=>by
  --> ⊢ Bd Γ f (cut (Prod.map cl p) (fun i j => H i.2 j.2 ᵥ* t i.1 j.1) a b) ((fun a b => V a.2 b.2 ᵥ* c a.1 b.1) a b)
  convert (h a.2 b.2).step (s a.1 b.1) using 1;funext i j;simp only [cut,Prod.ext_iff];/-> i j : ι × κ  ⊢ (if ((Prod.map cl p i).1 = a.1 ∧ (Prod.map cl p i).2 = a.2) ∧ (Prod.map cl p j).1 = b.1 ∧ (Prod.map cl p j).2 = b.2 then H i.2 j.2 ᵥ* t i.1 j.1 else 0) = (if p i.2 = a.2 ∧ p j.2 = b.2 then H i.2 j.2 else 0) ᵥ* if cl i.1 = a.1 ∧ cl j.1 = b.1 then t i.1 j.1 else 0 -/ split_ifs<;>simp_all
lemma Bds.maj (h:Bds Γ f H p V) : Maj f (of fun i j=>H i j 0) p (of fun a b=>V a b 0) := fun a b=>by
  --> ⊢ nu f (msk (fun x => p x = a) (fun x => p x = b) (of fun i j => H i j 0)) ≤ of (fun a b => V a b 0) a b
  convert! (h a b).2 e0 using 1
  --> ⊢ … = nu f (of fun i j => cut p H a b i j ⬝ᵥ e0)
  · congr 1;ext;/-> i✝ j✝ : κ  ⊢ msk (fun x => p x = a) (fun x => p x = b) (of fun i j => H i j 0) i✝ j✝ = of (fun i j => cut p H a b i j ⬝ᵥ e0) i✝ j✝ -/ simp [msk,cut,ite_apply]
  --> ⊢ of (fun a b => V a b 0) a b = ∑ q, V a b q * sn Γ q e0
  · simp [Fin.sum_univ_three,sn,P1_ap]
lemma Sites.maj (s:Sites Γ f t c) {y g:ℝ} (y0:0≤ y) (hy:∀z i,i≠0→|z i|≤ y*sn Γ 2 z) (hg:∀i,sn Γ 2 (Pi.single i 1)≤ g) : Maj f (mpo n t) (cl∘·) (mpo n c+(Fintype.card D*y*g)•kp _ (of fun a b=>c a b 2 2)) := fun a b=>by
  --> ⊢ nu f (msk (fun x => (fun x => cl ∘ x) x = a) (fun x => (fun x => cl ∘ x) x = b) (mpo n t)) ≤ (mpo n c + (↑(Fintype.card D) * y * g) • kp (Fin n) (of fun a b => c a b 2 2)) a b
  convert! ring_le y0 hy hg fun i=>s (a i) (b i) using 2;ext u v
  --> u v : Fin n → ι
  --> ⊢ msk (fun x => (fun x => cl ∘ x) x = a) (fun x => (fun x => cl ∘ x) x = b) (mpo n t) u v = ring (fun i => cut cl t (a i) (b i)) u v
  simp only [ring,of_apply,cut,msk,funext_iff,←forall_and,Function.comp];split
  --> h✝ : ∀ (x : Fin n), cl (u x) = a x ∧ cl (v x) = b x
  --> ⊢ (trp fun i => t (u i) (v i)) = trp fun i => if cl (u i) = a i ∧ cl (v i) = b i then t (u i) (v i) else 0
  · simp [*]
  --> h✝ : ¬∀ (x : Fin n), cl (u x) = a x ∧ cl (v x) = b x
  --> ⊢ 0 = trp fun i => if cl (u i) = a i ∧ cl (v i) = b i then t (u i) (v i) else 0
  obtain ⟨i,h⟩:=not_forall.1 ‹_›
  --> i : Fin n;  h : ¬(cl (u i) = a i ∧ cl (v i) = b i)
  rw [trp_eq,sum_eq_zero fun _ _=>prod_eq_zero (mem_univ i) (by rw [if_neg h];/-> x✝¹ : Fin n → D;  x✝ : x✝¹ ∈ univ  ⊢ 0 (x✝¹ i) (x✝¹ (i + 1)) = 0 -/ rfl)]
end TN

end
end

section -- Ring


open Finset Matrix Kronecker Numerics
noncomputable section
namespace TN
abbrev sz (ι:Type) [Fintype ι] := Fintype.card ι
class Enc (ι:Type) [Fintype ι] where
  en : ι→ℕ
  lt (i) : en i< sz ι
  inj : en.Injective
export Enc (en)
fins ι κ
instance (n) : Enc (Fin n) := ⟨Fin.val,by simp,Fin.val_injective⟩
@[simp] lemma en_fin {n} (i:Fin n) : en i=i := rfl
lemma dm {a b n:ℕ} (h:b< n) : (a*n+b)/n=a∧(a*n+b)%n=b := (Nat.div_mod_unique (by omega)).2 ⟨by ring,h⟩
@[simp] lemma dmf (a) {n} (b:Fin n) : (a*n+b)/n=a := (dm b.2).1
@[simp] lemma dmf' {n} (b:Fin n) : b%n=b := Nat.mod_eq_of_lt b.2
section
variable [Enc ι] [Enc κ]
@[simp] lemma dme (a) (b:ι) : (a*sz ι+en b)/sz ι=a := (dm (Enc.lt b)).1
@[simp] lemma dme' (b:ι) : en b%sz ι=en b := Nat.mod_eq_of_lt (Enc.lt b)
instance : Enc (ι×κ) := ⟨fun i=>en i.1*sz κ+en i.2,fun i=>by simp;nlinarith [Enc.lt i.1,Enc.lt i.2],fun a b h=>Prod.ext (Enc.inj (by simpa using congr($h/sz κ))) (Enc.inj (by simpa using congr($h%sz κ)))⟩
@[simp] lemma en_prod (i:ι×κ) : en i=en i.1*sz κ+en i.2 := rfl
lemma sum_en (f:ℕ→ℝ) : ∑i∈range (sz ι),f i=∑i:ι,f (en i) := by
  rw [←sum_image Enc.inj.injOn (s:=(univ:Finset ι))];congr;symm
  --> ⊢ image en univ = range (sz ι)
  exact eq_of_subset_of_card_le (by simp [subset_iff,Enc.lt]) (by simp [card_image_of_injective _ Enc.inj])
lemma psd_en {f n} (h:psd n f) (e:sz ι=n) : Le 0 (of fun i j:ι=>f (en i) (en j)) := fun v=>by
  --> ⊢ v ⬝ᵥ 0 *ᵥ v ≤ v ⬝ᵥ (of fun i j => f (en i) (en j)) *ᵥ v
  subst e;/-> h : psd (sz ι) f -/ simpa [sum_en,Enc.inj.extend_apply,dotProduct,mulVec,mul_sum,mul_assoc] using h (Function.extend en v 0)
end
def cT (c f:ℕ) : Ten (Fin 2) (Fin 3) := fun a b=>of fun q r=>cf c f (a+b) q r
variable [NeZero sideA] {c:ℕ} (c0:∀f a b q r,0≤ cT c f a b q r)
def rows (c f:ℕ) : ℕ→ Mat (Fin sideA→ Fin 2) (Fin sideA→ Fin 2) | 0=>1 | k+1=>mpo _ (cT c (if k+1<3 then f else 0))*rows c f k
abbrev sV (c f k s t) := sweep.V k s t fun j=>cf c (if j<3 then f else 0)
include c0
lemma rows_ex (f j) : ∃(ι:Type) (_:Fintype ι) (_:DecidableEq ι) (_:Enc ι) (_:Zero ι) (R:Ten (Fin 2) ι),sz ι=3^j∧en (0:ι)=0∧(∀a b x y,0≤ R a b x y)∧rows c f j=mpo _ R∧
    ∀k s t i (g h:Fin 2) u x,sV c f k s t i j g h (u*sz ι+en x)=∑y,R h g x y*sV c f k s t i 0 0 0 (u*sz ι+en y) := by
  induction j with
  | zero =>
    --> ⊢ ∃ ι x x_1 x_2 x_3 R, sz ι = 3 ^ 0 ∧ en 0 = 0 ∧ … ∧ rows c f 0 = mpo sideA R ∧ ∀ (k s t i : ℕ) (g h : Fin 2) (u : ℕ) (x_4 : ι), sV c f k s t i 0 (↑g) (↑h) (u * sz ι + en x_4) = …
    refine ⟨Fin 1,inferInstance,inferInstance,inferInstance,inferInstance,fun a b=>of fun _ _=>if a=b then 1 else 0,rfl,rfl,by intros;dsimp;pos,?_,?_⟩
    --> ⊢ rows c f 0 = mpo sideA fun a b => of fun x x_1 => if a = b then 1 else 0
    · ext;/-> i✝ j✝ : Fin sideA → Fin 2  ⊢ rows c f 0 i✝ j✝ = mpo sideA (fun a b => of fun x x_1 => if a = b then 1 else 0) i✝ j✝ -/ simp [rows,ring,trp_eq,one_apply,prod_boole,funext_iff]
    --> ⊢ ∀ (k s t i : ℕ) (g h : Fin 2) (u : ℕ) (x : Fin 1), sV c f k s t i 0 (↑g) (↑h) (u * sz (Fin 1) + en x) = ∑ y, (fun a b => of fun x x_1 => if a = b then 1 else 0) h g x y * sV c f k s t i 0 0 0 (u * sz (Fin 1) + en y)
    · intros;unfold sV sweep.V;simp [Fin.val_inj];split_ifs<;>rfl
  | succ j ih =>
  --> ih : ∃ ι x x_1 x_2 x_3 R, sz ι = 3 ^ j ∧ en 0 = 0 ∧ (∀ (a b : Fin 2) (x y : ι), 0 ≤ R a b x y) ∧ rows c f j = mpo sideA R ∧ ∀ (k s t i : ℕ) (g h : Fin 2) (u : ℕ) (x_4 : ι), sV c f k s t i j (↑g) (↑h) (u * sz ι + en x_4) = ∑ y, R h g x_4 y * sV c f k s t i 0 0 0 (u * sz ι + en y)
  --> ⊢ ∃ ι x x_1 x_2 x_3 R, sz ι = 3 ^ (j + 1) ∧ en 0 = 0 ∧ … ∧ rows c f (j + 1) = mpo sideA R ∧ ∀ (k s t i : ℕ) (g h : Fin 2) (u : ℕ) (x_4 : ι), sV c f k s t i (j + 1) (↑g) (↑h) (u * sz ι + en x_4) = …
  obtain ⟨ι,_,_,_,_,R,a,z,p,e,V⟩:=ih
  --> ι : Type;  w✝³ : Fintype ι;  w✝² : DecidableEq ι;  w✝¹ : Enc ι;  w✝ : Zero ι;  R : Ten (Fin 2) ι
  --> a : sz ι = 3 ^ j;  z : en 0 = 0;  p : ∀ (a b : Fin 2) (x y : ι), 0 ≤ R a b x y
  --> e : rows c f j = mpo sideA R
  --> V : ∀ (k s t i : ℕ) (g h : Fin 2) (u : ℕ) (x : ι), sV c f k s t i j (↑g) (↑h) (u * sz ι + en x) = ∑ y, R h g x y * sV c f k s t i 0 0 0 (u * sz ι + en y)
  refine ⟨Fin 3×ι,_,_,inferInstance,inferInstance,_,by simp [pow_succ',←a],by simp [z],?_,by rw [rows,e,mpo_mul],fun k s t i g h u x=>?_⟩
  --> ⊢ ∀ (a b : Fin 2) (x y : Fin 3 × ι), 0 ≤ (∑ c_1, kroneckerMap (fun x1 x2 => x1 * x2) (cT c (if j + 1 < 3 then f else 0) a c_1) (R c_1 b)) x y
  · intros;rw [Matrix.sum_apply];/-> a✝ b✝ : Fin 2;  x✝ y✝ : Fin 3 × ι  ⊢ 0 ≤ ∑ c_1, kroneckerMap (fun x1 x2 => x1 * x2) (cT c (if j + 1 < 3 then f else 0) a✝ c_1) (R c_1 b✝) x✝ y✝ -/ exact sum_nonneg fun _ _=>mul_nonneg (c0 ..) (p ..)
  --> k s t i : ℕ;  g h : Fin 2;  u : ℕ;  x : Fin 3 × ι
  --> ⊢ sV c f k s t i (j + 1) (↑g) (↑h) (u * sz (Fin 3 × ι) + en x) = ∑ y, (∑ c_1, kroneckerMap (fun x1 x2 => x1 * x2) (cT c (if j + 1 < 3 then f else 0) h c_1) (R c_1 g)) x y * sV c f k s t i 0 0 0 (u * sz (Fin 3 × ι) + en y)
  have (x:Fin 3×ι) : u*sz (Fin 3×ι)+en x=(u*3+x.1)*sz ι+en x.2 := by simp;/-> ⊢ u * (3 * Fintype.card ι) + (↑x.1 * sz ι + en x.2) = (u * 3 + ↑x.1) * sz ι + en x.2 -/ ring
  simp only [this];rw [sV,sweep.V];simp [-Fin.sum_univ_two,←a,sum_range,V,Matrix.sum_apply,sum_mul,mul_sum,sum_comm (α:=Fin 2),Fintype.sum_prod_type,cT,mul_assoc]
lemma sweep_in (f k) (s:Fin 2) : let x:=if s=0 then rows c f k 0 0 else (rows c f k).trace;max 0 (sweep c f k s 0)≤ x∧x≤ sweep c f k s 0+sweep c f k s 1 := by
  obtain ⟨ι,_,_,_,_,R,a,z,p,e,V⟩:=rows_ex c0 f k
  --> ι : Type;  w✝³ : Fintype ι;  w✝² : DecidableEq ι;  w✝¹ : Enc ι;  w✝ : Zero ι;  R : Ten (Fin 2) ι
  --> a : sz ι = 3 ^ k;  z : en 0 = 0;  p : ∀ (a b : Fin 2) (x y : ι), 0 ≤ R a b x y
  --> e : rows c f k = mpo sideA R
  --> V : ∀ (k_1 s t i : ℕ) (g h : Fin 2) (u : ℕ) (x : ι), sV c f k_1 s t i k (↑g) (↑h) (u * sz ι + en x) = ∑ y, R h g x y * sV c f k_1 s t i 0 0 0 (u * sz ι + en y)
  replace z (i:ι) : en i=0↔i=0 := Enc.inj.eq_iff' z
  let x (t i) (y:ι) := sV c f k s t i 0 0 0 (en y)
  obtain ⟨R,e,p,V⟩ : ∃R:Mat ι ι,(if s=0 then rows c f k 0 0 else (rows c f k).trace)=(R^sideA).trace∧(∀i j,0≤ R i j)∧∀t i y,∑e∈range (s+1),sV c f k s t i k e e (en y)=(R*ᵥx t i) y := by
    have V (s t i g):=V k s t i g g 0;simp [forall_and] at V
    --> V : (∀ (x x_1 x_2 : ℕ) (x_3 : ι), sV c f k x x_1 x_2 k 0 0 (en x_3) = ∑ x_4, R 0 0 x_3 x_4 * sV c f k x x_1 x_2 0 0 0 (en x_4)) ∧ ∀ (x x_1 x_2 : ℕ) (x_3 : ι), sV c f k x x_1 x_2 k 1 1 (en x_3) = ∑ x_4, R 1 1 x_3 x_4 * sV c f k x x_1 x_2 0 0 0 (en x_4)
    fin_cases s
    --> ⊢ ∃ R, (if (fun i => i) ⟨0, ⋯⟩ = 0 then rows c f k 0 0 else trace (rows c f k)) = trace (R ^ sideA) ∧ (∀ (i j : ι), 0 ≤ R i j) ∧ ∀ (t i : ℕ) (y : ι), ∑ e ∈ range (↑((fun i => i) ⟨0, ⋯⟩) + 1), sV c f k (↑((fun i => i) ⟨0, ⋯⟩)) t i k e e (en y) = (R *ᵥ x t i) y
    · use R 0 0;/-> ⊢ … = trace (R 0 0 ^ sideA) ∧ (∀ (i j : ι), 0 ≤ R 0 0 i j) ∧ ∀ (t i : ℕ) (y : ι), … = (R 0 0 *ᵥ x t i) y -/ simp [e,ring,trp_const,p,V,mulVec,dotProduct,x]
    --> ⊢ ∃ R, (if (fun i => i) ⟨1, ⋯⟩ = 0 then rows c f k 0 0 else trace (rows c f k)) = trace (R ^ sideA) ∧ (∀ (i j : ι), 0 ≤ R i j) ∧ ∀ (t i : ℕ) (y : ι), ∑ e ∈ range (↑((fun i => i) ⟨1, ⋯⟩) + 1), sV c f k (↑((fun i => i) ⟨1, ⋯⟩)) t i k e e (en y) = (R *ᵥ x t i) y
    · use ∑a,R a a;rw [←trp_const,trp_sum];/-> ⊢ (… = ∑ s, trp fun i => R (s i) (s i)) ∧ (∀ (i j : ι), 0 ≤ (∑ a, R a a) i j) ∧ ∀ (t i : ℕ) (y : ι), … = ((∑ a, R a a) *ᵥ x t i) y -/ simp [e,ring,trace,p,V,mulVec,dotProduct,x,add_nonneg,sum_range_succ,add_mul,sum_add_distrib]
  have S (t i) : x t (i+1)=P1*ᵥR*ᵥx t i := by ext y;change sweep.V ..=_;rw [sweep.V];/-> y : ι  ⊢ (long) -/ simp [-mulVec_mulVec,V,z,P1_dg,dg,mulVec_diagonal]
  have X (t i) : x t i=(P1*R)^i*ᵥif t=1 then (fun _=>1) else e0 := by
    induction i with
    --> ⊢ x t 0 = (P1 * R) ^ 0 *ᵥ if t = 1 then fun x => 1 else e0
    | zero => ext;change sweep.V ..=_;rw [sweep.V];/-> x✝ : ι  ⊢ (long) -/ by_cases t=1<;>simp [one_apply, *,e0,Pi.single_apply]
    --> ih : x t i = (P1 * R) ^ i *ᵥ if t = 1 then fun x => 1 else e0
    --> ⊢ x t (i + 1) = (P1 * R) ^ (i + 1) *ᵥ if t = 1 then fun x => 1 else e0
    | succ i ih => simp [S,ih,pow_succ',mul_assoc]
  --> X : ∀ (t i : ℕ), x t i = (P1 * R) ^ i *ᵥ if t = 1 then fun x => 1 else e0
  have Y (n j) (h:n+j≤ sideA) : sweep.Y k s 0 (fun j=>cf c (if j<3 then f else 0)) n j=(R^n*ᵥx 0 j) 0 := by
    have V:=(V 0 · 0);rw [(z 0).2 rfl] at V
    --> V : ∀ (x_1 : ℕ), ∑ e ∈ range (↑s + 1), sV c f k (↑s) 0 x_1 k e e 0 = (R *ᵥ x 0 x_1) 0
    induction n generalizing j with rw [sweep.Y]
    --> h : 0 + j ≤ sideA
    --> ⊢ (if 0 = 0 ∨ j = sideA then sweep.V k (↑s) 0 … j 0 0 0 0 else sweep.Y k (↑s) 0 (fun j => cf c (if j < 3 then f else 0)) (0 - 1) (j + 1) + (∑ e ∈ range (↑s + 1), sweep.V k (↑s) 0 (fun j => cf c (if j < 3 then f else 0)) j k e e 0) * sweep.Y k (↑s) 0 (fun j => cf c (if j < 3 then f else 0)) (0 - 1) 0) = (R ^ 0 *ᵥ x 0 j) 0
    | zero => simp [x,(z 0).2]
    --> ih : ∀ (j : ℕ), n + j ≤ sideA → sweep.Y k (↑s) 0 (fun j => cf c (if j < 3 then f else 0)) n j = (R ^ n *ᵥ x 0 j) 0
    --> h : n + 1 + j ≤ sideA
    --> ⊢ (if n + 1 = 0 ∨ j = sideA then sweep.V k (↑s) 0 … j 0 0 0 0 else sweep.Y k (↑s) 0 (fun j => cf c (if j < 3 then f else 0)) (n + 1 - 1) (j + 1) + (∑ e ∈ range (↑s + 1), sweep.V k (↑s) 0 (fun j => cf c (if j < 3 then f else 0)) j k e e 0) * sweep.Y k (↑s) 0 (fun j => cf c (if j < 3 then f else 0)) (n + 1 - 1) 0) = (R ^ (n + 1) *ᵥ x 0 j) 0
    | succ n ih => rw [if_neg (by omega),Nat.add_sub_cancel,ih _ (by omega),ih _ (by omega),V,S,P1_ap,X 0 0];/-> ⊢ (R ^ n *ᵥ (R *ᵥ x 0 j - (R *ᵥ x 0 j) 0 • e0)) 0 + (R *ᵥ x 0 j) 0 * (R ^ n *ᵥ (P1 * R) ^ 0 *ᵥ if 0 = 1 then fun x => 1 else e0) 0 = (R ^ (n + 1) *ᵥ x 0 j) 0 -/ simp [mulVec_sub,mulVec_smul,pow_succ]
  have T (j) (h:j≤ sideA) : (R^sideA).trace=∑j∈range j,(R^(sideA-j)*ᵥx 0 j) 0+(R^(sideA-j)*(P1*R)^j).trace := by
    induction j with
    --> h : 0 ≤ sideA
    --> ⊢ trace (R ^ sideA) = ∑ j ∈ range 0, (R ^ (sideA - j) *ᵥ x 0 j) 0 + (R ^ (sideA - 0) * (P1 * R) ^ 0).trace
    | zero => simp
    | succ j ih =>
    --> ih : j ≤ sideA → trace (R ^ sideA) = ∑ j ∈ range j, (R ^ (sideA - j) *ᵥ x 0 j) 0 + (R ^ (sideA - j) * (P1 * R) ^ j).trace
    --> h : j + 1 ≤ sideA
    --> ⊢ trace (R ^ sideA) = ∑ j ∈ range (j + 1), (R ^ (sideA - j) *ᵥ x 0 j) 0 + (R ^ (sideA - (j + 1)) * (P1 * R) ^ (j + 1)).trace
    rw [ih (by omega),sum_range_succ,X _ j,pow_succ,show sideA-j=sideA-(j+1)+1 by omega,pow_succ'];generalize (P1*R)^j=Q
    --> Q : Mat ι ι
    --> ⊢ ∑ j ∈ range j, (R ^ (sideA - j) *ᵥ x 0 j) 0 + (R * R ^ (sideA - (j + 1)) * Q).trace = ∑ x_1 ∈ range j, (R ^ (sideA - x_1) *ᵥ x 0 x_1) 0 + ((R * R ^ (sideA - (j + 1))) *ᵥ Q *ᵥ if 0 = 1 then fun x => 1 else e0) 0 + (R ^ (sideA - (j + 1)) * (Q * (P1 * R))).trace
    simp [←mul_assoc,trace_mul_comm _ R,P1,pj,mul_sub,mul_vecMulVec]
  have q (i j) : 0≤((P1:Mat ι ι)*R) i j := by simp only [P1_dg,dg,diagonal_mul];have:=p i j;/-> this : 0 ≤ R i j  ⊢ 0 ≤ (if i ≠ 0 then 1 else 0) * R i j -/ pos
  have N {R:Mat ι ι} (p:∀i j,0≤ R i j) : 0≤(R^sideA).trace := sum_nonneg fun _ _=>pow_apply_nonneg p ..
  have T:=T _ le_rfl;rw [←sum_congr rfl fun j h=>Y _ j (by grind),Nat.sub_self,pow_zero,one_mul] at T
  --> T : trace (R ^ sideA) = ∑ j ∈ range sideA, sweep.Y k (↑s) 0 (fun j => cf c (if j < 3 then f else 0)) (sideA - j) j + trace ((P1 * R) ^ sideA)
  rw [e];refine ⟨max_le (N p) (T▸le_add_of_nonneg_right (N q)),T▸add_le_add le_rfl ?_⟩
  --> ⊢ trace ((P1 * R) ^ sideA) ≤ sweep c f k (↑s) 1
  simp only [sweep,←a,sum_en];refine sum_le_sum fun i _=>?_
  --> i : ι;  x✝ : i ∈ univ
  --> ⊢ Matrix.diag ((P1 * R) ^ sideA) i ≤ sweep.V k (↑s) 1 (fun j n q r => cf c (if j < 3 then f else 0) n q r) sideA 0 0 0 (en i)
  change _≤ x 1 _ i;rw [X];/-> ⊢ Matrix.diag ((P1 * R) ^ sideA) i ≤ ((P1 * R) ^ sideA *ᵥ if 1 = 1 then fun x => 1 else e0) i -/ simpa [mulVec,dotProduct] using single_le_sum (fun j _=>pow_apply_nonneg q sideA i j) (mem_univ i)
omit c0 in
lemma opn_s8 {B:Mat ι ι} {x} (h:((Bᵀ*B)^4).trace≤ x) : opn B≤√√√x := by
  have a (B:Mat ι ι) : opn B*opn B=opn (Bᵀ*B) := (opn_sq B).symm
  iterate 3 apply Real.le_sqrt_of_sq_le
  --> ⊢ ((opn B ^ 2) ^ 2) ^ 2 ≤ x
  grw [sq (opn _),a,sq (opn _),a,opn_fro,fro_ip,←h];/-> ⊢ ip ((Bᵀ * B)ᵀ * (Bᵀ * B)) ((Bᵀ * B)ᵀ * (Bᵀ * B)) ≤ ((Bᵀ * B) ^ 4).trace -/ simp [ip,pow_succ,mul_assoc]
omit c0 [NeZero sideA] in
open scoped Matrix.Norms.L2Operator in
unseal opn in lemma opn_pol {B:Mat ι ι} (s:Bᵀ=B) (h:∀k x,k<8→ x*(B^(k+1)).trace≤ polT c (k+1) x) : opn B≤ ringD c := by
  have a : IsSelfAdjoint B := s
  have p (i) (h:i∈range 3) : 0< polD c-|cR c i| := by have:=Real.exp_pos (cR c 3);unfold polD;/-> this : 0 < Real.exp (cR c 3)  ⊢ 0 < max |cR c 0| (max |cR c 1| |cR c 2|) + Real.exp (cR c 3) - |cR c i| -/ fin_cases h<;>simp only [sub_pos]<;>exact lt_add_of_le_of_pos (by simp) this
  have q : ‖cfc (∑i∈range 4,fun x:ℝ=>pol c 3 i*x^(i+1)) B‖≤√(polQ c) := by
    rw [cfc_sum _ B,sum_congr rfl fun i _=>by rw [cfc_const_mul _ _ B,cfc_pow_id B]];refine (opn_fro _).trans (Real.le_sqrt_of_sq_le ?_)
    --> ⊢ fro (∑ i ∈ range 4, pol c 3 i • B ^ (i + 1)) ^ 2 ≤ polQ c
    simp only [fro_ip,ip,transpose_sum,sum_mul_sum,trace_sum,polQ];gcongr with i k j l;simp at k l
    --> i j : ℕ;  k : i < 4;  l : j < 4
    --> ⊢ ((pol c 3 i • B ^ (i + 1))ᵀ * pol c 3 j • B ^ (j + 1)).trace ≤ polT c (i + 1 + (j + 1)) (pol c 3 i * pol c 3 j)
    rw [transpose_smul,transpose_pow,s,smul_mul_smul_comm,←pow_add,trace_smul];/-> ⊢ (pol c 3 i * pol c 3 j) • (B ^ (i + 1 + (j + 1))).trace ≤ polT c (i + 1 + (j + 1)) (pol c 3 i * pol c 3 j) -/ exact h (i+1+j) _ (by omega)
  rw [←cfc_id ℝ B];refine norm_cfc_le (le_max_of_le_left (by linarith [p 0 (by simp),abs_nonneg (cR c 0)])) fun x h=>le_max_iff.2 <|(le_total |x| _).imp_right fun l=>?_
  --> x : ℝ;  h : x ∈ spectrum ℝ B;  l : polD c ≤ |x|
  --> ⊢ ‖id x‖ ≤ √(polQ c) / ∏ i ∈ range 3, (polD c - |cR c i|)
  grw [le_div_iff₀ (prod_pos p),←q,←norm_apply_le_norm_cfc _ B h (B.finite_real_spectrum.continuousOn _),prod_le_prod (g:=fun i=>|x-cR c i|) (p · ·|>.le) fun i _=>by linarith [abs_sub_abs_le_abs_sub x (cR c i)]]
  --> ⊢ ‖id x‖ * ∏ i ∈ range 3, |x - cR c i| ≤ ‖(∑ i ∈ range 4, fun x => pol c 3 i * x ^ (i + 1)) x‖
  simp only [Real.norm_eq_abs,←abs_prod,←abs_mul];refine (congrArg abs ?_).le;simp [sum_range_succ,prod_range_succ,pol];/-> ⊢ x * ((x - cR c 0) * (x - cR c 1) * (x - cR c 2)) = -(cR c 2 * (cR c 1 * cR c 0) * x) + (cR c 1 * cR c 0 - cR c 2 * (-cR c 0 - cR c 1)) * x ^ 2 + (-cR c 0 - cR c 1 - cR c 2) * x ^ 3 + x ^ 4 -/ ring
lemma swp_in (f k) (s:Fin 2) (h:f*k<5:=by simp) : let x:=if s=0 then rows c f k 0 0 else (rows c f k).trace;max 0 (swp c f k s 0)≤ x∧x≤ swu c f k s := by
  simp only [swu,swp,if_pos h];/-> ⊢ (max 0 (sweep c f k (↑s) 0) ≤ …) ∧ (if s = 0 then rows c f k 0 0 else trace (rows c f k)) ≤ sweep c f k (↑s) 0 + sweep c f k (↑s) 1 -/ exact sweep_in c0 f k s
lemma polT_le (k x) : x*((P1*mpo sideA (cT c 0))^k).trace≤ polT c k x := by
  have r (k) : rows c 0 k=mpo sideA (cT c 0)^k := by induction k<;>simp [rows,pow_succ', *]
  generalize mpo sideA (cT c 0)=N at r
  --> N : Mat (Fin sideA → Fin 2) (Fin sideA → Fin 2);  r : ∀ (k : ℕ), rows c 0 k = N ^ k
  --> ⊢ x * trace ((P1 * N) ^ k) ≤ polT c k x
  have I (k) (s:Fin 2) : let x:=if s=0 then (N^k) 0 0 else (N^k).trace;|x-swp c 0 k s 0|≤ swp c 0 k s 1∧|x|≤ swu c 0 k s := by
    have:=swp_in c0 0 k s;simp only [r,swu,max_le_iff,abs_le] at this ⊢;and_intros<;>linarith
  have S (n j) : N^n*(P1*N)^(j+1)=N^(n+1)*(P1*N)^j-vecMulVec (N^n*ᵥe0) (e0 ᵥ*(N^1*(P1*N)^j)) := by
    rw [pow_succ',pow_succ];generalize (P1*N)^j=Q;/-> Q : Mat (Fin sideA → Fin 2) (Fin sideA → Fin 2)  ⊢ N ^ n * (P1 * N * Q) = N ^ n * N * Q - vecMulVec (N ^ n *ᵥ e0) (e0 ᵥ* (N ^ 1 * Q)) -/ simp [P1,pj,mul_sub,sub_mul,mul_assoc,vecMulVec_mul,mul_vecMulVec]
  have Y (n j:ℕ) : |(N^n*(P1*N)^j:Mat (Fin sideA→ Fin 2) _) 0 0-renew c n j 0|≤ renew c n j 1 := by
    induction j generalizing n with (rw [renew,renew.eq_1 c n];have i:=I n 0;simp at i)
    --> i : |(N ^ n) 0 0 - swp c 0 n 0 0| ≤ swp c 0 n 0 1 ∧ |(N ^ n) 0 0| ≤ swu c 0 n 0  ⊢ (long)
    | zero => simp [i]
    | succ j ih =>
    --> ih : ∀ (n : ℕ), |(N ^ n * (P1 * N) ^ j) 0 0 - renew c n j 0| ≤ renew c n j 1
    --> i : |(N ^ n) 0 0 - swp c 0 n 0 0| ≤ swp c 0 n 0 1 ∧ |(N ^ n) 0 0| ≤ swu c 0 n 0  ⊢ (long)
    simp only [S,Nat.add_sub_cancel,Nat.reduceEqDiff,↓reduceIte];have:=(abs_nonneg _).trans i.2
    --> this : 0 ≤ swu c 0 n 0
    --> ⊢ |(N ^ (n + 1) * (P1 * N) ^ j - vecMulVec (N ^ n *ᵥ e0) (e0 ᵥ* (N ^ 1 * (P1 * N) ^ j))) 0 0 - (renew c (n + 1) j 0 - swp c 0 n 0 0 * renew c 1 j 0)| ≤ renew c (n + 1) j 1 + swu c 0 n 0 * renew c 1 j 1 + swp c 0 n 0 1 * |renew c 1 j 0|
    grw [←ih,←ih,←i.1,←i.2,←abs_mul,←abs_mul,←abs_sub,←abs_sub];refine (congrArg abs ?_).le;simp [vecMulVec,e0];/-> ⊢ (N ^ (n + 1) * (P1 * N) ^ j) 0 0 - (N ^ n) 0 0 * (N * (P1 * N) ^ j) 0 0 - … = (N ^ (n + 1) * (P1 * N) ^ j) 0 0 - renew c (n + 1) j 0 - (N ^ n) 0 0 * ((N * (P1 * N) ^ j) 0 0 - renew c 1 j 0) - ((N ^ n) 0 0 - swp c 0 n 0 0) * renew c 1 j 0 -/ ring
  --> Y : ∀ (n j : ℕ), |(N ^ n * (P1 * N) ^ j) 0 0 - renew c n j 0| ≤ renew c n j 1
  have T (j) (h:j≤ k) : (N^(k-j)*(P1*N)^j).trace=(N^k).trace-∑j∈range j,(N^(k-j)*(P1*N)^j:Mat (Fin sideA→ Fin 2) _) 0 0 := by
    induction j with
    --> h : 0 ≤ k
    --> ⊢ (N ^ (k - 0) * (P1 * N) ^ 0).trace = trace (N ^ k) - ∑ j ∈ range 0, (N ^ (k - j) * (P1 * N) ^ j) 0 0
    | zero => simp
    | succ j ih =>
    --> ih : j ≤ k → (N ^ (k - j) * (P1 * N) ^ j).trace = trace (N ^ k) - ∑ j ∈ range j, (N ^ (k - j) * (P1 * N) ^ j) 0 0
    --> h : j + 1 ≤ k
    --> ⊢ (N ^ (k - (j + 1)) * (P1 * N) ^ (j + 1)).trace = trace (N ^ k) - ∑ j ∈ range (j + 1), (N ^ (k - j) * (P1 * N) ^ j) 0 0
    rw [sum_range_succ,←sub_sub,←ih (by omega),pow_succ,show k-j=k-(j+1)+1 by omega,pow_succ'];generalize (P1*N)^j=Q,k-(j+1)=n
    --> Q : Mat (Fin sideA → Fin 2) (Fin sideA → Fin 2);  n : ℕ
    --> ⊢ (N ^ n * (Q * (P1 * N))).trace = (N * N ^ n * Q).trace - (N * N ^ n * Q) 0 0
    simp [←mul_assoc,P1,pj,mul_sub,trace_mul_comm _ N,mul_vecMulVec];/-> ⊢ ((N * N ^ n * Q) *ᵥ e0) 0 = (N * N ^ n * Q) 0 0 -/ simp [e0]
  --> T : ∀ j ≤ k, (N ^ (k - j) * (P1 * N) ^ j).trace = trace (N ^ k) - ∑ j ∈ range j, (N ^ (k - j) * (P1 * N) ^ j) 0 0
  specialize T k le_rfl;simp at T;have i:=I k 1;simp at i
  --> T : trace ((P1 * N) ^ k) = trace (N ^ k) - ∑ j ∈ range k, (N ^ (k - j) * (P1 * N) ^ j) 0 0
  --> i : |trace (N ^ k) - swp c 0 k 1 0| ≤ swp c 0 k 1 1 ∧ |trace (N ^ k)| ≤ swu c 0 k 1
  grw [polT,←i.1,←sum_le_sum fun j _=>Y (k-j) j,←abs_sum_le_sum_abs,←abs_sub,←abs_mul,←le_abs_self,T,sum_sub_distrib];/-> ⊢ x * (trace (N ^ k) - ∑ j ∈ range k, (N ^ (k - j) * (P1 * N) ^ j) 0 0) ≤ x * (swp c 0 k 1 0 - ∑ j ∈ range k, renew c (k - j) j 0) + x * (trace (N ^ k) - swp c 0 k 1 0 - (∑ x ∈ range k, (N ^ (k - x) * (P1 * N) ^ x) 0 0 - ∑ x ∈ range k, renew c (k - x) x 0)) -/ linarith
lemma ring_crude [Zero ι] {T:Mat (Fin sideA→ι) _} {k:ℝ} (h:∀f,Maj f T (cl∘·) (mpo _ (cT c f)+k•kp _ (of fun a b=>cT c f a b 2 2))) : Crude T e0 (ringB c+ringK c k) (ringD c+ringK c k) (ringF c (ringK c k)) := by
  obtain ⟨K,s,l,h⟩ : ∃K,Kᵀ=K∧fro K≤ ringK c k∧∀f,Maj f T (cl∘·) (mpo _ (cT c f)+K) := by
    refine ⟨k•kp (Fin sideA) (of fun a b:Fin 2=>cc c (a+b) 2 2),by ext;simp [kp,add_comm],(nu_smul _ k 1).trans_le ?_,by simpa [cT,cf] using h⟩
    --> ⊢ |k| * nu 1 (kp (Fin sideA) (of fun a b => cc c (↑a + ↑b) 2 2)) ≤ ringK c k
    unfold ringK;gcongr;apply Real.le_sqrt_of_sq_le;rw [←Fin.prod_const sideA];/-> ⊢ … ^ 2 ≤ ∏ _i, ∑ i ∈ range 2, ∑ j ∈ range 2, cc c (i + j) 2 2 ^ 2 -/ simp [-prod_const,-Fin.sum_univ_two,nu,fro_sq,kp,sum_range,Fintype.prod_sum,prod_pow]
  --> K : Matrix (Fin sideA → Fin 2) (Fin sideA → Fin 2) ℝ;  s : Kᵀ = K;  l : fro K ≤ ringK c k
  --> h : ∀ (f : ℕ), Maj f T (fun x => cl ∘ x) (mpo sideA (cT c f) + K)
  have S (f) : (mpo sideA (cT c f))ᵀ=mpo _ (cT c f) := by ext;/-> i✝ j✝ : Fin sideA → Fin 2  ⊢ (mpo sideA (cT c f))ᵀ i✝ j✝ = mpo sideA (cT c f) i✝ j✝ -/ simp [ring,cT,add_comm]
  --> S : ∀ (f : ℕ), (mpo sideA (cT c f))ᵀ = mpo sideA (cT c f)
  have a0:=swp_in c0 0 1 0;have a1:=swp_in c0 0 2 0;have a5:=swp_in c0 0 8 1;have a6:=swp_in c0 1 4 1;have a7:=swp_in c0 1 2 1
  --> a0 : have x := if 0 = 0 then rows c 0 1 0 0 else trace (rows c 0 1); max 0 (swp c 0 1 (↑0) 0) ≤ x ∧ x ≤ swu c 0 1 ↑0
  --> a1 : have x := if 0 = 0 then rows c 0 2 0 0 else trace (rows c 0 2); max 0 (swp c 0 2 (↑0) 0) ≤ x ∧ x ≤ swu c 0 2 ↑0
  --> a5 : have x := if 1 = 0 then rows c 0 8 0 0 else trace (rows c 0 8); max 0 (swp c 0 8 (↑1) 0) ≤ x ∧ x ≤ swu c 0 8 ↑1
  --> a6 : have x := if 1 = 0 then rows c 1 4 0 0 else trace (rows c 1 4); max 0 (swp c 1 4 (↑1) 0) ≤ x ∧ x ≤ swu c 1 4 ↑1
  --> a7 : have x := if 1 = 0 then rows c 1 2 0 0 else trace (rows c 1 2); max 0 (swp c 1 2 (↑1) 0) ≤ x ∧ x ≤ swu c 1 2 ↑1
  simp [rows,-sup_le_iff] at a0 a1 a5 a6 a7;have Q:=polT_le c0
  --> a0 : max 0 (swp c 0 1 0 0) ≤ mpo sideA (cT c 0) 0 0 ∧ mpo sideA (cT c 0) 0 0 ≤ swu c 0 1 0
  --> a1 : max 0 (swp c 0 2 0 0) ≤ (mpo sideA (cT c 0) * mpo sideA (cT c 0)) 0 0 ∧ (mpo sideA (cT c 0) * mpo sideA (cT c 0)) 0 0 ≤ swu c 0 2 0
  --> a5 : max 0 (swp c 0 8 1 0) ≤ trace (mpo sideA (cT c 0) * (mpo sideA (cT c 0) * (mpo sideA (cT c 0) * (mpo sideA (cT c 0) * (mpo sideA (cT c 0) * (mpo sideA (cT c 0) * (mpo sideA (cT c 0) * mpo sideA (cT c 0)))))))) ∧ trace (mpo sideA (cT c 0) * (mpo sideA (cT c 0) * (mpo sideA (cT c 0) * (mpo sideA (cT c 0) * (mpo sideA (cT c 0) * (mpo sideA (cT c 0) * (mpo sideA (cT c 0) * mpo sideA (cT c 0)))))))) ≤ swu c 0 8 1
  --> a6 : max 0 (swp c 1 4 1 0) ≤ trace (mpo sideA (cT c 0) * (mpo sideA (cT c 0) * (mpo sideA (cT c 1) * mpo sideA (cT c 1)))) ∧ trace (mpo sideA (cT c 0) * (mpo sideA (cT c 0) * (mpo sideA (cT c 1) * mpo sideA (cT c 1)))) ≤ swu c 1 4 1
  --> a7 : max 0 (swp c 1 2 1 0) ≤ trace (mpo sideA (cT c 1) * mpo sideA (cT c 1)) ∧ trace (mpo sideA (cT c 1) * mpo sideA (cT c 1)) ≤ swu c 1 2 1
  --> Q : ∀ (k : ℕ) (x : ℝ), x * trace ((P1 * mpo sideA (cT c 0)) ^ k) ≤ polT c k x
  have s0:=S 0;have s1:=S 1;have h0:=h 0;have h1:=(h0.mul (h 1)).le;clear S h
  --> h : ∀ (f : ℕ), Maj f T (fun x => cl ∘ x) (mpo sideA (cT c f) + k • kp (Fin sideA) (of fun a b => cT c f a b 2 2))
  --> s0 : (mpo sideA (cT c 0))ᵀ = mpo sideA (cT c 0);  s1 : (mpo sideA (cT c 1))ᵀ = mpo sideA (cT c 1)
  --> h0 : Maj 0 T (fun x => cl ∘ x) (mpo sideA (cT c 0) + K)
  --> h1 : nu 1 (T * T) ≤ nu 1 ((mpo sideA (cT c 0) + K) * (mpo sideA (cT c 1) + K))
  generalize mpo sideA (cT c 0)=N,mpo sideA (cT c 1)=F at *
  --> N F : Mat (Fin sideA → Fin 2) (Fin sideA → Fin 2)
  --> a0 : max 0 (swp c 0 1 0 0) ≤ N 0 0 ∧ N 0 0 ≤ swu c 0 1 0
  --> a1 : max 0 (swp c 0 2 0 0) ≤ (N * N) 0 0 ∧ (N * N) 0 0 ≤ swu c 0 2 0
  --> a5 : max 0 (swp c 0 8 1 0) ≤ trace (N * (N * (N * (N * (N * (N * (N * N))))))) ∧ trace (N * (N * (N * (N * (N * (N * (N * N))))))) ≤ swu c 0 8 1
  --> a6 : max 0 (swp c 1 4 1 0) ≤ trace (N * (N * (F * F))) ∧ trace (N * (N * (F * F))) ≤ swu c 1 4 1
  --> a7 : max 0 (swp c 1 2 1 0) ≤ trace (F * F) ∧ trace (F * F) ≤ swu c 1 2 1
  --> Q : ∀ (k : ℕ) (x : ℝ), x * trace ((P1 * N) ^ k) ≤ polT c k x;  s0 : Nᵀ = N;  s1 : Fᵀ = F
  --> h0 : Maj 0 T (fun x => cl ∘ x) (N + K);  h1 : nu 1 (T * T) ≤ nu 1 ((N + K) * (F + K))
  have P : opn (P1:Mat (Fin sideA→ Fin 2) _)≤1 := (pj_le nr_e0 (by simp)).trans nr_e0.le
  --> P : opn P1 ≤ 1
  have E (A:Mat (Fin sideA→ Fin 2) (Fin sideA→ Fin 2)) : (A*ᵥe0) 0=A 0 0 := by simp [e0]
  have k0:=(fro0 _).trans l
  --> k0 : 0 ≤ ringK c k
  refine h0.crude (by simp [funext_iff]) (by simp [s,s0]) ?_ ?_ (h1.trans ?_)
  --> ⊢ nr (P1 *ᵥ (N + K) *ᵥ e0) ≤ ringB c + ringK c k
  · grw [add_mulVec,mulVec_add,nr_add,nr_mul (K*ᵥ_),nr_mul _ K,P,opn_fro,l];simp only [nr_e0,mul_one,one_mul];gcongr
    --> ⊢ nr (P1 *ᵥ N *ᵥ e0) ≤ ringB c
    apply Real.le_sqrt_of_sq_le;have:=pyth nr_e0 (N*ᵥe0);rw [nr_dot,dotT] at this;simp only [e0_dot,mulVec_mulVec _ N,s0,E] at this
    --> this : (N * N) 0 0 = N 0 0 ^ 2 + nr (pj e0 e0 *ᵥ N *ᵥ e0) ^ 2
    --> ⊢ nr (P1 *ᵥ N *ᵥ e0) ^ 2 ≤ swu c 0 2 0 - max 0 (swp c 0 1 0 0) ^ 2
    unfold P1;/-> ⊢ nr (pj e0 e0 *ᵥ N *ᵥ e0) ^ 2 ≤ swu c 0 2 0 - max 0 (swp c 0 1 0 0) ^ 2 -/ nlinarith only [this,a0.1,a1.2,le_max_left 0 (swp c 0 1 0 0)]
  --> ⊢ opn (P1 * (N + K) * P1) ≤ ringD c + ringK c k
  · grw [mul_add,add_mul,opn_add,opn_mul (_*K),opn_mul _ K,P,P,opn_fro K,l,mul_one,one_mul];gcongr
    --> ⊢ opn (P1 * N * P1) ≤ ringD c
    refine opn_pol (by simp [s0,mul_assoc]) fun k x _=>le_of_eq_of_le ?_ (Q ..)
    --> h : ∀ (f : ℕ), Maj f T (fun x => cl ∘ x) (mpo sideA (cT c f) + k✝ • kp (Fin sideA) (of fun a b => cT c f a b 2 2))
    --> l : fro K ≤ ringK c k✝;  k0 : 0 ≤ ringK c k✝;  k : ℕ;  x : ℝ;  x✝ : k < 8
    --> ⊢ x * trace ((P1 * N * P1) ^ (k + 1)) = x * trace ((P1 * N) ^ (k + 1))
    have (m:ℕ) : (P1*N*P1)^(m+1)=(P1*N)^(m+1)*P1 := by induction m;simp;rw [pow_succ,‹_^_=_›,pow_succ _ (_+1)];/-> a✝ : (P1 * N * P1) ^ (n✝ + 1) = (P1 * N) ^ (n✝ + 1) * P1  ⊢ (P1 * N) ^ (n✝ + 1) * P1 * (P1 * N * P1) = (P1 * N) ^ (n✝ + 1) * (P1 * N) * P1 -/ simp [mul_assoc,←mul_assoc P1 P1]
    rw [this,trace_mul_comm,pow_succ'];/-> ⊢ x * (P1 * (P1 * N * (P1 * N) ^ k)).trace = x * trace (P1 * N * (P1 * N) ^ k) -/ simp [←mul_assoc]
  --> ⊢ nu 1 ((N + K) * (F + K)) ≤ ringF c (ringK c k)
  · change fro _≤_
    --> ⊢ fro ((N + K) * (F + K)) ≤ ringF c (ringK c k)
    have a : fro (N*F)≤√(swu c 1 4 1) := Real.le_sqrt_of_sq_le (by grw [fro_ip,←a6.2];/-> ⊢ ip (N * F) (N * F) ≤ trace (N * (N * (F * F))) -/ simp [ip,s0,s1,mul_assoc,trace_mul_comm F])
    have b : fro F≤√(swu c 1 2 1) := Real.le_sqrt_of_sq_le (by grw [fro_ip,←a7.2,ip,s1])
    grw [mul_add,fro_add,add_mul,fro_add,a,fro_mul K,fro_mul,opn_add,b];grs [opn_fro K,l]
    --> ⊢ √(swu c 1 4 1) + ringK c k * √(swu c 1 2 1) + (opn N + ringK c k) * ringK c k ≤ ringF c (ringK c k)
    grw [opn_s8 (x:=swu c 0 8 1) (by simpa [s0,pow_succ,mul_assoc] using a5.2)];/-> ⊢ √(swu c 1 4 1) + ringK c k * √(swu c 1 2 1) + (√√√(swu c 0 8 1) + ringK c k) * ringK c k ≤ ringF c (ringK c k) -/ rfl
end TN

end
end

section -- Rep


open Finset Matrix Kronecker Numerics MA
noncomputable section
namespace TN
fins ι κ D K
def mx (A:Mat ι κ) : Mat (ι×K) (κ×K) := A⊗ₖ1
def bd (Z:D→ Mat ι κ) : Mat (D×ι) (D×κ) := of fun i j=>if i.1=j.1 then Z i.1 i.2 j.2 else 0
def cm (A:Mat ι κ) : Mat (D×ι) (D×κ) := 1⊗ₖA
@[simp] lemma bd_cm (A:Mat ι κ) : bd (fun _:D=>A)=cm A := by ext;/-> i✝ : D × ι;  j✝ : D × κ  ⊢ bd (fun x => A) i✝ j✝ = cm A i✝ j✝ -/ simp [bd,cm,one_apply]
abbrev Fi (w c:ℕ) := Fin (dim w c)
variable {w s a b c n m k o z u v q T i j l:ℕ}
@[simp] lemma dim01 : dim w 0=0∧dim w 1=1 := ⟨rfl,rfl⟩
instance : Unique (Fi w 1) := ⟨⟨0⟩,Fin.eq_zero⟩
@[simp] lemma fi1 (i:Fi w 1) : i.1=0 := Fin.val_eq_zero i
def lm (w a o i n m:ℕ) : Mat (Fi w n) (Fi w m) := of fun j l=>lf w a o i j l
def lk (w a o n m:ℕ) : Mat (Fi w n) (Fi w m) := of fun j l=>lf w a o 0 (j/dim w (2*n-9)) (l/dim w (2*m-9))*lf w (a+1) o 0 (j%dim w (2*n-9)) (l%dim w (2*m-9))
def ld (w a n) := diagonal fun j:Fi w n=>lf w a 0 0 j 0
def lb (w a o n m k:ℕ) : Mat (Fi w n×Fi w m) (Fi w k×Fi w 1) := of fun j l=>lf w a o l.1 j.1 j.2
@[simp] lemma lf_leaf (h:a≠20∧a≠29∧a≠13∧a≠14∧a≠30) : lf w a=leaf w a := by simp [lf,own,h]
lemma leaf1 [Fact Facts] : lf w a 1 i j l=lf w a 0 i l j := by simp only [lf_eq,lfW,tile1,flp,wAd,Nat.mod_add_mod,add_comm (j%2),add_right_comm _ (j%16*_),Nat.sub_self,Nat.sub_zero]
@[simp] lemma lm1 [Fact Facts] : lm w a 1 i n m=(lm w a 0 i m n)ᵀ∧lk w a 1 n m=(lk w a 0 m n)ᵀ := by constructor<;>ext<;>simp [lm,lk,leaf1]
def ds (s) := let c:=code s;let f a:=if a< s then a else 511
  if s< nStage then [fK c,fO c,fZ c,if fK c=3 then f (fA c) else fA c,f (fB c),f (fC c),fI c,fJ c,fL c,fU c,fV c,fQ c,fM c,fN c,fT c] else []
@[simp] lemma val511 (x) : MA.val w 511 i x=0 := by rw [MA.val];simp [size,nStage]
lemma val_eq {K} (h:ds s=[K,o,z,a,b,c,i,j,l,u,v,q,m,k,T]) (x) : let P:=dim w q*dim w m*dim w k;fT (code s)=T∧
    (K=3→ z=1→ MA.val w s 0 x=∑l∈range P,MA.val w a l x*MA.val w b l x-MA.val w c 0 x)∧
    (K+z≠4→∀(I:Fi w i) (J:Fi w j) (t:(Fi w q×Fi w m)×Fi w k),let y:=(I*dim w j+J)*P+en t;MA.val w s y x=(if K=0 then if I=en t then z*x^(dim w j+1-2*o+J)+x^(dim w j-1-J) else 0 else
    ∑L:Fi w l,(if K=3 then MA.val w a ((if o=1 then J.1 else I*dim w j+J)*dim w l+L) x else if K=1 then lf w a o (I*z) J L else lf w a o L I J)*MA.val w b ((I*dim w u+J*dim w v)*P+en t+L*P) x)-MA.val w c y x) := by
  have R (a t) : (if a< s then MA.val w a t x else 0)=MA.val w (if a< s then a else 511) t x := by split<;>simp
  by_cases e:s< nStage<;>simp [ds,e] at h;casesm* _∧_;subst_vars;refine ⟨rfl,fun a b=>?_,fun a I J t=>?_⟩
  --> e : s < nStage;  a : fK (code s) = 3;  b : fZ (code s) = 1
  --> ⊢ MA.val w s 0 x = ∑ l ∈ range (dim w (fQ (code s)) * dim w (fM (code s)) * dim w (fN (code s))), MA.val w (if fK (code s) = 3 then if fA (code s) < s then fA (code s) else 511 else fA (code s)) l x * MA.val w (if fB (code s) < s then fB (code s) else 511) l x - MA.val w (if fC (code s) < s then fC (code s) else 511) 0 x
  · rw [MA.val];simp only [R];simp [a,b,size,e,post]
  --> e : s < nStage;  a : fK (code s) + fZ (code s) ≠ 4;  I : Fi w (fI (code s));  J : Fi w (fJ (code s))
  --> t : (Fi w (fQ (code s)) × Fi w (fM (code s))) × Fi w (fN (code s))  ⊢ (long)
  have p:=Enc.lt t;have q:=Enc.lt ((I,J),t);rw [en_prod] at q;dsimp only at q ⊢;generalize en t=t at p q;simp at p q
  --> t : ℕ;  p : t < dim w (fQ (code s)) * dim w (fM (code s)) * dim w (fN (code s))
  --> q : (↑I * dim w (fJ (code s)) + ↑J) * (dim w (fQ (code s)) * dim w (fM (code s)) * dim w (fN (code s))) + t < dim w (fI (code s)) * dim w (fJ (code s)) * (dim w (fQ (code s)) * dim w (fM (code s)) * dim w (fN (code s)))
  --> ⊢ (long)
  rw [MA.val];simp only [R,a,↓reduceIte];simp [-ite_mul,a,size,e.not_ge,post,q,dm p,sum_range];by_cases k:fK (code s)=3<;>simp only [k,↓reduceIte]
def Rep (w s n m k) (V:ℝ→ Mat κ (Fi w k)) (M:Mat (Fi w n×Fi w m) κ) := ∀x i t,(M*V x) i t=MA.val w s (en (i,t)) x
def Sc (w s k) (V:ℝ→ Mat κ (Fi w k)) (Q:Mat κ κ) := ∀x,MA.val w s 0 x=((V x)ᵀ*Q*V x).trace
variable {V:ℝ→ Mat κ (Fi w k)} {M N:Mat (Fi w n×Fi w m) κ}
macro "stp" h:term:max e:term : tactic => `(tactic|(have e:=$e;have h:∀x i t,_=_:=$h;rw [Matrix.mul_assoc,mul_apply];simp [Fintype.sum_prod_type,h,mx,TN.bd,cm,lm,ld,lb,one_apply,diagonal] at e ⊢;ring_nf at e ⊢ <;>exact e.symm))
abbrev ve (w) {K} (h:ds s=[K,o,z,a,b,c,i,j,l,u,v,q,m,k,T]) (x) (I J t₁ t₂ t₃) (p:K+z≠4:=by omega) := (val_eq (w:=w) h x).2.2 p I J ((t₁,t₂),t₃)
lemma Rep.bd (h:Rep w b n m k V M) (e:ds s=[1,o,z,a,b,511,n,j,m,m,0,1,1,k,0]) (_:z<2:=by simp) : Rep w s n j k V (bd (fun i:Fi w n=>lm w a o (i*z) j m)*M) := fun x i t=>by stp h ve w e x i.1 i.2 0 0 t
lemma Rep.mx (h:Rep w b n m k V M) (e:ds s=[1,o,0,a,b,511,1,j,n,0,0,1,m,k,0]) : Rep w s j m k V (mx (K:=Fi w m) (lm w a o 0 j n)*M) := fun x i t=>by stp h ve w e x 0 i.1 0 i.2 t
lemma Rep.dl (h:Rep w b n m k V M) (e:ds s=[1,0,0,a,b,511,1,n,1,0,1,1,m,k,0]) : Rep w s n m k V (TN.mx (K:=Fi w m) (ld w a n)*M) := fun x i t=>by stp h ve w e x 0 i.1 0 i.2 t
lemma Rep.db (h:Rep w b n m k V M) (e:ds s=[1,0,0,a,b,511,n,m,1,m,1,1,1,k,0]) : Rep w s n m k V (cm (D:=Fi w n) (ld w a m)*M) := fun x i t=>by stp h ve w e x i.1 i.2 0 0 t

lemma Rep.tp (h:Rep w b n m k V M) (e:ds s=[1,0,0,0,b,511,m,n,1,1,m,1,1,k,0]) (o:∀l:Fi w n,leaf w 0 0 0 l 0=1:=by assumption) : Rep w s m n k V (M.submatrix Prod.swap id) := fun x i t=>(h x i.swap t).trans (by simpa [o,add_comm] using (ve w e x i.1 i.2 0 0 t).symm)
lemma Rep.mb {M} (h:Rep w b n 1 k V M) (e:ds s=[2,o,0,a,b,511,j,m,n,0,0,1,1,k,0]) : Rep w s j m k V (lb w a o j m n*M) := fun x i t=>by stp h ve w e x i.1 i.2 0 0 t
lemma Rep.sub (h:Rep w b n m k V M) (g:Rep w c n m k V N) (e:ds s=[1,0,0,a,b,c,1,1,1,0,0,n,m,k,T]) : Rep w s n m k V (lf w a 0 0 0 0•M-N) := fun x i t=>by
  --> ⊢ ((lf w a 0 0 0 0 • M - N) * V x) i t = MA.val w s (en (i, t)) x
  simpa [Matrix.sub_mul,h x,g x] using (ve w e x 0 0 i.1 i.2 t).symm
lemma Rep.mbT (h:Rep w b n m k V M) (f:ds c=[1,0,1,a,b,511,j,n,m,0,m,1,1,k,0]) (e:ds s=[1,0,0,0,c,511,j,1,n,n,0,1,1,k,0]) (o:∀l:Fi w n,leaf w 0 0 0 0 l=1:=by assumption) : Rep w s j 1 k V ((lb w a 0 n m j)ᵀ*M) := fun x i t=>by
  --> ⊢ ((lb w a 0 n m j)ᵀ * M * V x) i t = MA.val w s (en (i, t)) x
  have f:=(ve w f x i.1 · 0 0 t);have e:=ve w e x i.1 0 0 0 t;simp [add_mul,add_right_comm _ t.1] at f e
  --> f : ∀ (x_1 : Fi w n), MA.val w c (↑i.1 * dim w n * dim w k + ↑x_1 * dim w k + ↑t) x = ∑ x_2, lf w a 0 ↑i.1 ↑x_1 ↑x_2 * MA.val w b (↑x_1 * dim w m * dim w k + ↑x_2 * dim w k + ↑t) x
  --> e : MA.val w s (↑i.1 * dim w k + ↑t) x = ∑ x_1, leaf w 0 0 0 0 ↑x_1 * MA.val w c (↑i.1 * dim w n * dim w k + ↑x_1 * dim w k + ↑t) x
  simp [Matrix.mul_assoc,mul_apply (M:=_ᵀ),h x,Fintype.sum_prod_type,lb,e,f,o,add_mul]
lemma sum_mul_rg (n m) (f:ℕ→ℝ) : ∑i∈range (n*m),f i=∑i∈range n,∑j∈range m,f (i*m+j) := by
  induction n<;>simp [sum_range_add,add_mul, *]
lemma Rep.kr (j) (h:Rep w b n m k V M) (f:ds c=[1,o,0,a+1,b,511,u,2*j-9,2*n-9,2*n-9,0,1,m,k,0]) (p:dim w j=dim w (2*j-10)*dim w (2*j-9)) (q:dim w n=dim w u*dim w (2*n-9)) (e:ds s=[1,o,0,a,c,511,1,2*j-10,u,0,0,2*j-9,m,k,0]) : Rep w s j m k V (TN.mx (K:=Fi w m) (lk w a o j n)*M) := fun x i t=>by
  --> ⊢ (TN.mx (lk w a o j n) * M * V x) i t = MA.val w s (en (i, t)) x
  have f:=(ve w f x · (i.1.cast p).modNat 0 i.2 t);have e:=ve w e x 0 (i.1.cast p).divNat (i.1.cast p).modNat i.2 t
  rw [Matrix.mul_assoc,mul_apply];simp [h x,Fintype.sum_prod_type,TN.mx,one_apply,lk,←(finProdFinEquiv.trans (finCongr q.symm)).sum_comp,Nat.add_mul_div_left _ _ (Fin.pos ‹_›)] at f e ⊢
  --> f : ∀ (x_1 : Fi w u), MA.val w c ((↑x_1 * dim w (2 * j - 9) + ↑i.1 % dim w (2 * j - 9)) * (dim w m * dim w k) + (↑i.2 * dim w k + ↑t)) x = ∑ x_2, lf w (a + 1) o 0 (↑i.1 % dim w (2 * j - 9)) ↑x_2 * MA.val w b (↑x_1 * dim w (2 * n - 9) * (dim w m * dim w k) + (↑i.2 * dim w k + ↑t) + ↑x_2 * (dim w m * dim w k)) x
  --> e : MA.val w s (↑i.1 / dim w (2 * j - 9) * (dim w (2 * j - 9) * dim w m * dim w k) + ((↑i.1 % dim w (2 * j - 9) * dim w m + ↑i.2) * dim w k + ↑t)) x = ∑ x_1, lf w a o 0 (↑i.1 / dim w (2 * j - 9)) ↑x_1 * MA.val w c ((↑i.1 % dim w (2 * j - 9) * dim w m + ↑i.2) * dim w k + ↑t + ↑x_1 * (dim w (2 * j - 9) * dim w m * dim w k)) x
  --> ⊢ ∑ x_1, ∑ x_2, lf w a o 0 (↑i.1 / dim w (2 * j - 9)) ((↑x_2 + dim w (2 * n - 9) * ↑x_1) / dim w (2 * n - 9)) * lf w (a + 1) o 0 (↑i.1 % dim w (2 * j - 9)) ↑x_2 * MA.val w b (((↑x_2 + dim w (2 * n - 9) * ↑x_1) * dim w m + ↑i.2) * dim w k + ↑t) x = MA.val w s ((↑i.1 * dim w m + ↑i.2) * dim w k + ↑t) x
  convert e.symm using 2 with l
  --> l : Fin (dim w u);  a✝ : l ∈ univ
  --> ⊢ ∑ x_1, lf w a o 0 (↑i.1 / dim w (2 * j - 9)) ((↑x_1 + dim w (2 * n - 9) * ↑l) / dim w (2 * n - 9)) * lf w (a + 1) o 0 (↑i.1 % dim w (2 * j - 9)) ↑x_1 * MA.val w b (((↑x_1 + dim w (2 * n - 9) * ↑l) * dim w m + ↑i.2) * dim w k + ↑t) x = lf w a o 0 (↑i.1 / dim w (2 * j - 9)) ↑l * MA.val w c ((↑i.1 % dim w (2 * j - 9) * dim w m + ↑i.2) * dim w k + ↑t + ↑l * (dim w (2 * j - 9) * dim w m * dim w k)) x
  · convert congr(lf w a o 0 (i.1/dim w (2*j-9)) l*$(f l)).symm using 1;swap;/-> ⊢ … = lf w a o 0 (↑i.1 / dim w (2 * j - 9)) ↑l * MA.val w c ((↑l * dim w (2 * j - 9) + ↑i.1 % dim w (2 * j - 9)) * (dim w m * dim w k) + (↑i.2 * dim w k + ↑t)) x -/ ring_nf
    --> ⊢ … = … * ∑ x_1, lf w (a + 1) o 0 (↑i.1 % dim w (2 * j - 9)) ↑x_1 * MA.val w b (↑l * dim w (2 * n - 9) * (dim w m * dim w k) + (↑i.2 * dim w k + ↑t) + ↑x_1 * (dim w m * dim w k)) x
    rw [mul_sum];congr! 1 with r;rw [add_comm r.1,mul_comm _ l.1,dmf];/-> r : Fin (dim w (2 * n - 9));  a✝ : r ∈ univ  ⊢ … * lf w (a + 1) o 0 (↑i.1 % dim w (2 * j - 9)) ↑r * MA.val w b (((↑l * dim w (2 * n - 9) + ↑r) * dim w m + ↑i.2) * dim w k + ↑t) x = lf w a o 0 (↑i.1 / dim w (2 * j - 9)) ↑l * (lf w (a + 1) o 0 (↑i.1 % dim w (2 * j - 9)) ↑r * MA.val w b (… + ↑r * (dim w m * dim w k)) x) -/ ring_nf
  --> ⊢ (↑i.1 * dim w m + ↑i.2) * dim w k + ↑t = ↑i.1 / dim w (2 * j - 9) * (dim w (2 * j - 9) * dim w m * dim w k) + ((↑i.1 % dim w (2 * j - 9) * dim w m + ↑i.2) * dim w k + ↑t)
  · nth_rw 1 [←i.1.1.div_add_mod (dim w (2*j-9))];/-> ⊢ ((dim w (2 * j - 9) * (↑i.1 / dim w (2 * j - 9)) + ↑i.1 % dim w (2 * j - 9)) * dim w m + ↑i.2) * dim w k + ↑t = … -/ ring
lemma Rep.none (h:Rep w b n m k V M) : Sc w 511 k V 0 := by simp [Sc]
lemma Rep.dot (h:Rep w a n m k V M) (g:Rep w b n m k V N) {Q} (f:Sc w c k V Q) (e:ds s=[3,0,1,a,b,c,1,1,1,0,0,n,m,k,0]) : Sc w s k V (Mᵀ*N-Q) := fun x=>by
  --> ⊢ MA.val w s 0 x = ((V x)ᵀ * (Mᵀ * N - Q) * V x).trace
  have:=ip_sum (M*V x) (N*V x);simp [ip,h x,g x,Matrix.mul_assoc] at this
  --> this : ((V x)ᵀ * (Mᵀ * (N * V x))).trace = ∑ x_1, ∑ x_2, MA.val w a ((↑x_1.1 * dim w m + ↑x_1.2) * dim w k + ↑x_2) x * MA.val w b ((↑x_1.1 * dim w m + ↑x_1.2) * dim w k + ↑x_2) x
  have k:=sum_en (ι:=(Fi w n×Fi w m)×Fi w k);simp at k
  --> V : ℝ → Mat κ (Fi w k✝);  h : Rep w a n m k✝ V M;  g : Rep w b n m k✝ V N;  f : Sc w c k✝ V Q
  --> e : ds s = [3, 0, 1, a, b, c, 1, 1, 1, 0, 0, n, m, k✝, 0]
  --> this : ((V x)ᵀ * (Mᵀ * (N * V x))).trace = ∑ x_1, ∑ x_2, MA.val w a ((↑x_1.1 * dim w m + ↑x_1.2) * dim w k✝ + ↑x_2) x * MA.val w b ((↑x_1.1 * dim w m + ↑x_1.2) * dim w k✝ + ↑x_2) x
  --> k : ∀ (f : ℕ → ℝ), ∑ x ∈ range (dim w n * dim w m * dim w k✝), f x = ∑ x, f ((↑x.1.1 * dim w m + ↑x.1.2) * dim w k✝ + ↑x.2)
  simp [(val_eq e x).2.1,f x,Matrix.mul_sub,Matrix.sub_mul,Matrix.mul_assoc,this,k,Fintype.sum_prod_type]
abbrev Cst (w s n m) := Rep (κ:=Fi w 1) w s n m 1 fun _=>1
lemma Rep.one (w) (e:ds s=[0,0,0,0,511,511,1,1,0,0,0,1,1,1,0]) : Cst w s 1 1 (of fun _ _=>1) := fun x i t=>by simpa using (ve w e x 0 0 0 0 t).symm
lemma Rep.had {M N} (h:Cst w a n m M) (g:Cst w b n m N) (e:ds s=[3,0,0,a,b,511,n,m,1,m,1,1,1,1,0]) : Cst w s n m (M⊙N) := fun x i t=>by
  --> ⊢ (M ⊙ N * (fun x => 1) x) i t = MA.val w s (en (i, t)) x
  have:=(ve w e x i.1 i.2 0 0 t).symm;have:=h x i t;have:=g x i t;/-> this✝ : (M * (fun x => 1) x) i t = MA.val w a (en (i, t)) x;  this : (N * (fun x => 1) x) i t = MA.val w b (en (i, t)) x -/ simp_all
lemma Rep.tt {A:Mat (Fi w n) (Fi w n)} (h:Rep w b m n k V (TN.bd (fun _:Fi w m=>A)*M.submatrix Prod.swap id)) (e:ds s=[1,0,0,0,b,511,n,m,1,1,n,1,1,k,0]) (o:∀l:Fi w m,leaf w 0 0 0 l 0=1:=by assumption) : Rep w s n m k V (TN.mx (K:=Fi w m) A*M) := by
  convert h.tp e o;ext;/-> i✝ : Fi w n × Fi w m;  j✝ : κ  ⊢ (TN.mx A * M) i✝ j✝ = ((TN.bd fun x => A) * submatrix M Prod.swap id).submatrix Prod.swap id i✝ j✝ -/ simp [mul_apply,TN.mx,cm,Fintype.sum_prod_type,one_apply]
lemma Rep.ker {N} (g:Cst w a m m N) (h:Rep w b n m k V M) (e:ds s=[3,1,0,a,b,511,n,m,m,m,0,1,1,k,0]) : Rep w s n m k V (TN.bd (fun _:Fi w n=>of fun i j=>N (i,j) 0)*M) := fun x i t=>by
  --> ⊢ ((TN.bd fun x => of fun i j => N (i, j) 0) * M * V x) i t = MA.val w s (en (i, t)) x
  have:=g x;simp only [Matrix.mul_one] at this;simp only [this];/-> this : ∀ (i : Fi w m × Fi w m) (t : Fi w 1), N i t = MA.val w a (en (i, t)) x  ⊢ ((TN.bd fun x_1 => of fun i j => MA.val w a (en ((i, j), 0)) x) * M * V x) i t = MA.val w s (en (i, t)) x -/ stp h ve w e x i.1 i.2 0 0 t
variable [Enc κ]
def cV {R} [CommRing R] (h k:ℕ) (x:R) : Matrix κ (Fin k) R := of fun i t=>if en i/h=t then x^(h+1+en i%h)+x^(h-1-en i%h) else 0
lemma Rep.gen (w n m) (p:sz (Fi w n×Fi w m)≤ dim w k*dim w j) (e:ds s=[0,0,1,0,511,511,k,j,0,0,0,1,1,k,0]) : Rep w s n m k (cV (dim w j) _) (1:Mat (Fi w n×Fi w m) (Fi w n×Fi w m)) := fun x i t=>by
  --> ⊢ (1 * cV (dim w j) (dim w k) x) i t = MA.val w s (en (i, t)) x
  let y : Fin _ := ⟨_,(Enc.lt i).trans_le p⟩
  simpa [y,cV,Nat.div_add_mod',-Nat.mul_add_mod_self_right] using (ve w e x y.divNat y.modNat 0 0 t).symm
open Polynomial in
lemma cV_tr {h} [NeZero h] (p:sz κ≤ k*h) (Q:Mat κ κ) (c:ℕ→ℝ) (e:∀x,((cV h k x:Mat κ _)ᵀ*Q*(cV h k x:Mat κ _)).trace=∑l∈range (2*h+1),c l*(x^(2*h+l)+x^(2*h-l))) : Q.trace=c 0 := by
  replace e : ∑j,∑i,Q i j•∑t,cV h k (X:ℝ[X]) i t*cV h k X j t=∑l∈range (2*h+1),c l•(X^(2*h+l)+X^(2*h-l)) := Polynomial.funext fun x=>by
    --> x : ℝ
    --> ⊢ eval x (∑ j, ∑ i, Q i j • ∑ t, cV h k X i t * cV h k X j t) = eval x (∑ l ∈ range (2 * h + 1), c l • (X ^ (2 * h + l) + X ^ (2 * h - l)))
    simp [-smul_add,eval_finset_sum,←e,trace,mul_apply,mul_sum,sum_mul,sum_comm (γ:=Fin k)];congr! 3;simp [cV];split_ifs<;>simp;/-> x✝² : κ;  a✝² : x✝² ∈ univ;  x✝¹ : κ;  a✝¹ : x✝¹ ∈ univ;  x✝ : Fin k;  a✝ : x✝ ∈ univ;  h✝¹ : en x✝¹ / h = ↑x✝;  h✝ : en x✝² / h = ↑x✝  ⊢ Q x✝¹ x✝² * ((x ^ (h + 1 + en x✝¹ % h) + x ^ (h - 1 - en x✝¹ % h)) * (x ^ (h + 1 + en x✝² % h) + x ^ (h - 1 - en x✝² % h))) = (x ^ (h + 1 + en x✝¹ % h) + x ^ (h - 1 - en x✝¹ % h)) * Q x✝¹ x✝² * (x ^ (h + 1 + en x✝² % h) + x ^ (h - 1 - en x✝² % h)) -/ ring
  have h0:=NeZero.pos h
  --> h0 : 0 < h
  have a (i j:κ) : (∑t,cV h k (X:ℝ[X]) i t*cV h k X j t).coeff (2*h)=if i=j then 2 else 0 := by
    rw [Fintype.sum_eq_single (Fin.divNat ⟨_,(Enc.lt i).trans_le p⟩) (by simp +contextual [cV,Fin.ext_iff,eq_comm])]
    --> ⊢ (cV h k X i ⟨en i, ⋯⟩.divNat * cV h k X j ⟨en i, ⋯⟩.divNat).coeff (2 * h) = if i = j then 2 else 0
    have:=(en i).mod_lt h0;have:=(en j).mod_lt h0
    --> this✝ : en i % h < h;  this : en j % h < h
    simp only [cV,of_apply,Fin.coe_divNat,↓reduceIte,←Enc.inj.eq_iff (a:=i),Nat.ext_div_mod_iff h (en i)]
    --> ⊢ ((X ^ (h + 1 + en i % h) + X ^ (h - 1 - en i % h)) * if en j / h = en i / h then X ^ (h + 1 + en j % h) + X ^ (h - 1 - en j % h) else 0).coeff (2 * h) = if en i / h = en j / h ∧ en i % h = en j % h then 2 else 0
    by_cases e:en j/h=en i/h<;>simp [e,mul_add,add_mul,←pow_add]<;>(try split_ifs)<;>first|omega|norm_num
  have b (l) : (X^(2*h+l)+X^(2*h-l):ℝ[X]).coeff (2*h)=if l=0 then 2 else 0 := by simp;clear p e a;/-> ⊢ ((if l = 0 then 1 else 0) + if 2 * h = 2 * h - l then 1 else 0) = if l = 0 then 2 else 0 -/ grind
  have:=congr(coeff $e (2*h));simp only [finset_sum_coeff (ι:=κ),finset_sum_coeff (ι:=ℕ),coeff_smul,a,b] at this;/-> this : (∑ x, ∑ x_1, Q x_1 x • if x_1 = x then 2 else 0) = ∑ x ∈ range (2 * h + 1), c x • if x = 0 then 2 else 0 -/ simpa [h0,←sum_mul,trace] using this
variable [Fact Facts] [NeZero j]
lemma Rep.zero (h:Rep w s n m k (cV (dim w j) _) M) (p:sz κ≤ dim w k*dim w j) (e:fT (code s)=1) (hw:w<10:=by assumption) : M=0 :=
  trace_conjTranspose_mul_self_eq_zero_iff.1 (cV_tr p _ 0 fun x=>by simp [Matrix.mul_assoc,Matrix.ext (N:=0) fun i t=>(h x i t).trans (val_zero hw e ..)])
lemma Sc.wit {Q:Mat κ κ} (h:Sc w c k (cV (dim w j) _) Q) (p:sz κ≤ dim w k*dim w j) (f:ds b=[0,1,1,0,511,511,1,l,0,0,0,1,1,1,0]) (e:ds s=[1,0,0,a,b,c,1,1,l,0,0,1,1,1,1]) (q:dim w l=2*dim w j+1) (hw:w<10:=by assumption) : lf w a 0 0 0 0=Q.trace := .symm <|cV_tr p _ _ fun x=>by
  --> ⊢ ((cV (dim w j) (dim w k) x)ᵀ * Q * cV (dim w j) (dim w k) x).trace = ∑ l ∈ range (2 * dim w j + 1), lf w a 0 0 0 l * (x ^ (2 * dim w j + l) + x ^ (2 * dim w j - l))
  have f:=(ve w f x 0 · 0 0 0);have g:=ve w e x 0 0 0 0 0;simp at f;simp [f,val_zero hw (val_eq (w:=w) e x).1] at g
  --> f : ∀ (x_1 : Fi w l), MA.val w b (↑x_1) x = x ^ (dim w l - 1 + ↑x_1) + x ^ (dim w l - 1 - ↑x_1)
  --> g : 0 = ∑ x_1, lf w a 0 0 0 ↑x_1 * (x ^ (dim w l - 1 + ↑x_1) + x ^ (dim w l - 1 - ↑x_1)) - MA.val w c 0 x
  rw [←h,←q,sum_range];simp only [show dim w l-1=2*dim w j by omega] at g;/-> g : 0 = ∑ x_1, lf w a 0 0 0 ↑x_1 * (x ^ (2 * dim w j + ↑x_1) + x ^ (2 * dim w j - ↑x_1)) - MA.val w c 0 x  ⊢ MA.val w c 0 x = ∑ i, lf w a 0 0 0 ↑i * (x ^ (2 * dim w j + ↑i) + x ^ (2 * dim w j - ↑i)) -/ linarith
lemma dimXY : dim w 8≤ dim w 10*dim w 11∧dim w 9≤ dim w 10*dim w 12 := by constructor<;>exact Nat.lt_mul_div_succ _ (Nat.succ_pos _)
macro "dims" : tactic => `(tactic|simp [dimXY])
end TN

end
end

section -- Gen

set_option hygiene false
macro "run_ch2" : tactic => `(tactic|(
  have h0:=Rep.gen w 1 8 (by dims) (by decide+kernel:ds 0=[0, 0, 1, 0, 511, 511, 10, 11, 0, 0, 0, 1, 1, 10, 0])
  have h511:=h0.none;have o6 (i):=(ones hw 6 i).1;have o7 (i):=(ones hw 7 i).1;have o8 (i):=(ones hw 8 i).1
  have h1:=Rep.mx h0 (by decide+kernel:ds 1=[1, 0, 0, 0, 0, 511, 1, 6, 1, 0, 0, 1, 8, 10, 0])
  have h2:=Rep.bd h1 (by decide+kernel:ds 2=[1, 0, 1, 10, 1, 511, 6, 8, 8, 8, 0, 1, 1, 10, 0])
  have h3:=Rep.dl h2 (by decide+kernel:ds 3=[1, 0, 0, 3, 2, 511, 1, 6, 1, 0, 1, 1, 8, 10, 0])
  have h4:=Rep.db h3 (by decide+kernel:ds 4=[1, 0, 0, 4, 3, 511, 6, 8, 1, 8, 1, 1, 1, 10, 0])
  have h5:=Rep.bd h1 (by decide+kernel:ds 5=[1, 0, 1, 20, 1, 511, 6, 8, 8, 8, 0, 1, 1, 10, 0])
  have h7:=Rep.kr 7 h4 (by decide+kernel:ds 6=[1, 1, 0, 6, 4, 511, 2, 5, 3, 3, 0, 1, 8, 10, 0]) rfl rfl (by decide+kernel:ds 7=[1, 1, 0, 5, 6, 511, 1, 4, 2, 0, 0, 5, 8, 10, 0])
  have h8:=Rep.bd h7 (by decide+kernel:ds 8=[1, 0, 1, 29, 7, 511, 7, 8, 8, 8, 0, 1, 1, 10, 0])
  have h9:=Rep.db h8 (by decide+kernel:ds 9=[1, 0, 0, 4, 8, 511, 7, 8, 1, 8, 1, 1, 1, 10, 0])
  have h10:=Rep.bd h9 (by decide+kernel:ds 10=[1, 0, 1, 11, 9, 511, 7, 8, 8, 8, 0, 1, 1, 10, 0])
  have h11:=Rep.dl h10 (by decide+kernel:ds 11=[1, 0, 0, 2, 10, 511, 1, 7, 1, 0, 1, 1, 8, 10, 0])
  have h13:=Rep.kr 6 h11 (by decide+kernel:ds 12=[1, 0, 0, 8, 11, 511, 4, 3, 5, 5, 0, 1, 8, 10, 0]) rfl rfl (by decide+kernel:ds 13=[1, 0, 0, 7, 12, 511, 1, 2, 4, 0, 0, 3, 8, 10, 0])
  have h14:=Rep.sub h5 h13 (by decide+kernel:ds 14=[1, 0, 0, 25, 5, 13, 1, 1, 1, 0, 0, 6, 8, 10, 0])
  have h15:=Rep.db h0 (by decide+kernel:ds 15=[1, 0, 0, 4, 0, 511, 1, 8, 1, 8, 1, 1, 1, 10, 0])
  have h16:=Rep.mx h15 (by decide+kernel:ds 16=[1, 0, 0, 0, 15, 511, 1, 6, 1, 0, 0, 1, 8, 10, 0])
  have h17:=Rep.bd h16 (by decide+kernel:ds 17=[1, 0, 1, 20, 16, 511, 6, 8, 8, 8, 0, 1, 1, 10, 0])
  have h18:=Rep.db h17 (by decide+kernel:ds 18=[1, 0, 0, 4, 17, 511, 6, 8, 1, 8, 1, 1, 1, 10, 0])
  have h19:=Rep.dl h18 (by decide+kernel:ds 19=[1, 0, 0, 3, 18, 511, 1, 6, 1, 0, 1, 1, 8, 10, 0])
  have h20:=Rep.dot h5 h19 h511 (by decide+kernel:ds 20=[3, 0, 1, 5, 19, 511, 1, 1, 1, 0, 0, 6, 8, 10, 0])
  have w0:=h20.wit (by dims) (by decide+kernel:ds 21=[0, 1, 1, 0, 511, 511, 1, 13, 0, 0, 0, 1, 1, 1, 0]) (by decide+kernel:ds 22=[1, 0, 0, 40, 21, 20, 1, 1, 13, 0, 0, 1, 1, 1, 1]) rfl
  have h23:=Rep.dot h14 h19 h511 (by decide+kernel:ds 23=[3, 0, 1, 14, 19, 511, 1, 1, 1, 0, 0, 6, 8, 10, 0])
  have w1:=h23.wit (by dims) (by decide+kernel:ds 21=[0, 1, 1, 0, 511, 511, 1, 13, 0, 0, 0, 1, 1, 1, 0]) (by decide+kernel:ds 24=[1, 0, 0, 41, 21, 23, 1, 1, 13, 0, 0, 1, 1, 1, 1]) rfl
  have h25:=Rep.tp h5 (by decide+kernel:ds 25=[1, 0, 0, 0, 5, 511, 8, 6, 1, 1, 8, 1, 1, 10, 0]) o6
  have h26:=Rep.bd h25 (by decide+kernel:ds 26=[1, 0, 0, 9, 25, 511, 8, 6, 6, 6, 0, 1, 1, 10, 0])
  have h27:=Rep.tt (A:=lm w 9 0 0 6 6) h26 (by decide+kernel:ds 27=[1, 0, 0, 0, 26, 511, 6, 8, 1, 1, 6, 1, 1, 10, 0]) o8
  have h28:=Rep.dot h5 h27 h511 (by decide+kernel:ds 28=[3, 0, 1, 5, 27, 511, 1, 1, 1, 0, 0, 6, 8, 10, 0])
  have w2:=h28.wit (by dims) (by decide+kernel:ds 21=[0, 1, 1, 0, 511, 511, 1, 13, 0, 0, 0, 1, 1, 1, 0]) (by decide+kernel:ds 29=[1, 0, 0, 42, 21, 28, 1, 1, 13, 0, 0, 1, 1, 1, 1]) rfl
  have h30:=Rep.tp h14 (by decide+kernel:ds 30=[1, 0, 0, 0, 14, 511, 8, 6, 1, 1, 8, 1, 1, 10, 0]) o6
  have h31:=Rep.bd h30 (by decide+kernel:ds 31=[1, 0, 0, 9, 30, 511, 8, 6, 6, 6, 0, 1, 1, 10, 0])
  have h32:=Rep.tt (A:=lm w 9 0 0 6 6) h31 (by decide+kernel:ds 32=[1, 0, 0, 0, 31, 511, 6, 8, 1, 1, 6, 1, 1, 10, 0]) o8
  have h33:=Rep.dot h14 h32 h511 (by decide+kernel:ds 33=[3, 0, 1, 14, 32, 511, 1, 1, 1, 0, 0, 6, 8, 10, 0])
  have w3:=h33.wit (by dims) (by decide+kernel:ds 21=[0, 1, 1, 0, 511, 511, 1, 13, 0, 0, 0, 1, 1, 1, 0]) (by decide+kernel:ds 34=[1, 0, 0, 43, 21, 33, 1, 1, 13, 0, 0, 1, 1, 1, 1]) rfl))
macro "run_eqs" : tactic => `(tactic|(
  have h35:=Rep.gen w 1 8 (by dims) (by decide+kernel:ds 35=[0, 0, 1, 0, 511, 511, 1, 8, 0, 0, 0, 1, 1, 1, 0])
  have h36:=Rep.mx h35 (by decide+kernel:ds 36=[1, 0, 0, 0, 35, 511, 1, 7, 1, 0, 0, 1, 8, 1, 0])
  have h37:=Rep.bd h36 (by decide+kernel:ds 37=[1, 0, 1, 29, 36, 511, 7, 8, 8, 8, 0, 1, 1, 1, 0])
  have h38:=Rep.mx h35 (by decide+kernel:ds 38=[1, 0, 0, 0, 35, 511, 1, 6, 1, 0, 0, 1, 8, 1, 0])
  have h39:=Rep.bd h38 (by decide+kernel:ds 39=[1, 0, 1, 20, 38, 511, 6, 8, 8, 8, 0, 1, 1, 1, 0])
  have h40:=Rep.dl h39 (by decide+kernel:ds 40=[1, 0, 0, 3, 39, 511, 1, 6, 1, 0, 1, 1, 8, 1, 0])
  have h42:=Rep.kr 7 h40 (by decide+kernel:ds 41=[1, 1, 0, 8, 40, 511, 2, 5, 3, 3, 0, 1, 8, 1, 0]) rfl rfl (by decide+kernel:ds 42=[1, 1, 0, 7, 41, 511, 1, 4, 2, 0, 0, 5, 8, 1, 0])
  have h43:=Rep.sub h37 h42 (by decide+kernel:ds 43=[1, 0, 0, 0, 37, 42, 1, 1, 1, 0, 0, 7, 8, 1, 1])
  have uh:=h43.zero (by dims) (by decide+kernel)
  have h44:=Rep.bd h36 (by decide+kernel:ds 44=[1, 0, 1, 11, 36, 511, 7, 8, 8, 8, 0, 1, 1, 1, 0])
  have h45:=Rep.bd h38 (by decide+kernel:ds 45=[1, 0, 1, 10, 38, 511, 6, 8, 8, 8, 0, 1, 1, 1, 0])
  have h46:=Rep.dl h45 (by decide+kernel:ds 46=[1, 0, 0, 3, 45, 511, 1, 6, 1, 0, 1, 1, 8, 1, 0])
  have h48:=Rep.kr 7 h46 (by decide+kernel:ds 47=[1, 1, 0, 6, 46, 511, 2, 5, 3, 3, 0, 1, 8, 1, 0]) rfl rfl (by decide+kernel:ds 48=[1, 1, 0, 5, 47, 511, 1, 4, 2, 0, 0, 5, 8, 1, 0])
  have h49:=Rep.sub h44 h48 (by decide+kernel:ds 49=[1, 0, 0, 0, 44, 48, 1, 1, 1, 0, 0, 7, 8, 1, 1])
  have xv:=h49.zero (by dims) (by decide+kernel)
  have h50:=Rep.bd h38 (by decide+kernel:ds 50=[1, 1, 1, 10, 38, 511, 6, 8, 8, 8, 0, 1, 1, 1, 0])
  have h51:=Rep.sub h50 h45 (by decide+kernel:ds 51=[1, 0, 0, 0, 50, 45, 1, 1, 1, 0, 0, 6, 8, 1, 1])
  have xs:=h51.zero (by dims) (by decide+kernel)
  have h52:=Rep.bd h35 (by decide+kernel:ds 52=[1, 0, 0, 16, 35, 511, 1, 8, 8, 8, 0, 1, 1, 1, 0])
  have h53:=Rep.mx h46 (by decide+kernel:ds 53=[1, 1, 0, 15, 46, 511, 1, 1, 6, 0, 0, 1, 8, 1, 0])
  have h54:=Rep.sub h52 h53 (by decide+kernel:ds 54=[1, 0, 0, 0, 52, 53, 1, 1, 1, 0, 0, 1, 8, 1, 1])
  have x0:=h54.zero (by dims) (by decide+kernel)
  have h55:=Rep.gen w 6 1 (by dims) (by decide+kernel:ds 55=[0, 0, 1, 0, 511, 511, 1, 6, 0, 0, 0, 1, 1, 1, 0])
  have h56:=Rep.mb h55 (by decide+kernel:ds 56=[2, 0, 0, 10, 55, 511, 8, 8, 6, 0, 0, 1, 1, 1, 0])
  have h58:=Rep.mx h55 (by decide+kernel:ds 58=[1, 0, 0, 17, 55, 511, 1, 6, 6, 0, 0, 1, 1, 1, 0])
  have h59:=Rep.mbT h56 (by decide+kernel:ds 57=[1, 0, 1, 10, 56, 511, 6, 8, 8, 0, 8, 1, 1, 1, 0]) (by decide+kernel:ds 59=[1, 0, 0, 0, 57, 511, 6, 1, 8, 8, 0, 1, 1, 1, 0])
  have h60:=Rep.sub h58 h59 (by decide+kernel:ds 60=[1, 0, 0, 0, 58, 59, 1, 1, 1, 0, 0, 6, 1, 1, 1])
  have gr:=h60.zero (by dims) (by decide+kernel)
  have h61:=Rep.gen w 1 8 (by dims) (by decide+kernel:ds 61=[0, 0, 1, 0, 511, 511, 1, 8, 0, 0, 0, 1, 1, 1, 0])
  have h62:=Rep.mx h61 (by decide+kernel:ds 62=[1, 0, 0, 0, 61, 511, 1, 7, 1, 0, 0, 1, 8, 1, 0])
  have h63:=Rep.bd h62 (by decide+kernel:ds 63=[1, 0, 1, 14, 62, 511, 7, 8, 8, 8, 0, 1, 1, 1, 0])
  have h64:=Rep.mx h61 (by decide+kernel:ds 64=[1, 0, 0, 0, 61, 511, 1, 6, 1, 0, 0, 1, 8, 1, 0])
  have h65:=Rep.bd h64 (by decide+kernel:ds 65=[1, 0, 1, 13, 64, 511, 6, 8, 8, 8, 0, 1, 1, 1, 0])
  have h66:=Rep.dl h65 (by decide+kernel:ds 66=[1, 0, 0, 3, 65, 511, 1, 6, 1, 0, 1, 1, 8, 1, 0])
  have h68:=Rep.kr 7 h66 (by decide+kernel:ds 67=[1, 1, 0, 8, 66, 511, 2, 5, 3, 3, 0, 1, 8, 1, 0]) rfl rfl (by decide+kernel:ds 68=[1, 1, 0, 7, 67, 511, 1, 4, 2, 0, 0, 5, 8, 1, 0])
  have h69:=Rep.sub h63 h68 (by decide+kernel:ds 69=[1, 0, 0, 0, 63, 68, 1, 1, 1, 0, 0, 7, 8, 1, 1])
  have yh:=h69.zero (by dims) (by decide+kernel)))
macro "run_ch3" : tactic => `(tactic|(
  have h70:=Rep.gen w 1 8 (by dims) (by decide+kernel:ds 70=[0, 0, 1, 0, 511, 511, 10, 11, 0, 0, 0, 1, 1, 10, 0])
  have h511:=h70.none;have o6 (i):=(ones hw 6 i).1;have o7 (i):=(ones hw 7 i).1;have o8 (i):=(ones hw 8 i).1
  have h71:=Rep.mx h70 (by decide+kernel:ds 71=[1, 0, 0, 0, 70, 511, 1, 6, 1, 0, 0, 1, 8, 10, 0])
  have h72:=Rep.bd h71 (by decide+kernel:ds 72=[1, 0, 1, 10, 71, 511, 6, 8, 8, 8, 0, 1, 1, 10, 0])
  have h73:=Rep.tp h72 (by decide+kernel:ds 73=[1, 0, 0, 0, 72, 511, 8, 6, 1, 1, 8, 1, 1, 10, 0]) o6
  have h74:=Rep.bd h73 (by decide+kernel:ds 74=[1, 0, 0, 9, 73, 511, 8, 6, 6, 6, 0, 1, 1, 10, 0])
  have h75:=Rep.tt (A:=lm w 9 0 0 6 6) h74 (by decide+kernel:ds 75=[1, 0, 0, 0, 74, 511, 6, 8, 1, 1, 6, 1, 1, 10, 0]) o8
  have h76:=Rep.db h75 (by decide+kernel:ds 76=[1, 0, 0, 4, 75, 511, 6, 8, 1, 8, 1, 1, 1, 10, 0])
  have h77:=Rep.bd h70 (by decide+kernel:ds 77=[1, 0, 0, 21, 70, 511, 1, 8, 8, 8, 0, 1, 1, 10, 0])
  have h78:=Rep.mx h77 (by decide+kernel:ds 78=[1, 0, 0, 0, 77, 511, 1, 6, 1, 0, 0, 1, 8, 10, 0])
  have h79:=Rep.bd h78 (by decide+kernel:ds 79=[1, 0, 1, 13, 78, 511, 6, 8, 8, 8, 0, 1, 1, 10, 0])
  have h80:=Rep.bd h76 (by decide+kernel:ds 80=[1, 0, 0, 21, 76, 511, 6, 8, 8, 8, 0, 1, 1, 10, 0])
  have h82:=Rep.kr 7 h80 (by decide+kernel:ds 81=[1, 1, 0, 6, 80, 511, 2, 5, 3, 3, 0, 1, 8, 10, 0]) rfl rfl (by decide+kernel:ds 82=[1, 1, 0, 5, 81, 511, 1, 4, 2, 0, 0, 5, 8, 10, 0])
  have h83:=Rep.bd h82 (by decide+kernel:ds 83=[1, 0, 1, 14, 82, 511, 7, 8, 8, 8, 0, 1, 1, 10, 0])
  have h84:=Rep.db h83 (by decide+kernel:ds 84=[1, 0, 0, 4, 83, 511, 7, 8, 1, 8, 1, 1, 1, 10, 0])
  have h85:=Rep.bd h84 (by decide+kernel:ds 85=[1, 0, 1, 11, 84, 511, 7, 8, 8, 8, 0, 1, 1, 10, 0])
  have h86:=Rep.dl h85 (by decide+kernel:ds 86=[1, 0, 0, 2, 85, 511, 1, 7, 1, 0, 1, 1, 8, 10, 0])
  have h88:=Rep.kr 6 h86 (by decide+kernel:ds 87=[1, 0, 0, 8, 86, 511, 4, 3, 5, 5, 0, 1, 8, 10, 0]) rfl rfl (by decide+kernel:ds 88=[1, 0, 0, 7, 87, 511, 1, 2, 4, 0, 0, 3, 8, 10, 0])
  have h89:=Rep.sub h79 h88 (by decide+kernel:ds 89=[1, 0, 0, 26, 79, 88, 1, 1, 1, 0, 0, 6, 8, 10, 0])
  have h90:=Rep.db h70 (by decide+kernel:ds 90=[1, 0, 0, 4, 70, 511, 1, 8, 1, 8, 1, 1, 1, 10, 0])
  have h91:=Rep.bd h90 (by decide+kernel:ds 91=[1, 0, 0, 21, 90, 511, 1, 8, 8, 8, 0, 1, 1, 10, 0])
  have h92:=Rep.mx h91 (by decide+kernel:ds 92=[1, 0, 0, 0, 91, 511, 1, 6, 1, 0, 0, 1, 8, 10, 0])
  have h93:=Rep.bd h92 (by decide+kernel:ds 93=[1, 0, 1, 13, 92, 511, 6, 8, 8, 8, 0, 1, 1, 10, 0])
  have h94:=Rep.db h93 (by decide+kernel:ds 94=[1, 0, 0, 4, 93, 511, 6, 8, 1, 8, 1, 1, 1, 10, 0])
  have h95:=Rep.dl h94 (by decide+kernel:ds 95=[1, 0, 0, 3, 94, 511, 1, 6, 1, 0, 1, 1, 8, 10, 0])
  have h96:=Rep.dot h79 h95 h511 (by decide+kernel:ds 96=[3, 0, 1, 79, 95, 511, 1, 1, 1, 0, 0, 6, 8, 10, 0])
  have w0:=h96.wit (by dims) (by decide+kernel:ds 97=[0, 1, 1, 0, 511, 511, 1, 13, 0, 0, 0, 1, 1, 1, 0]) (by decide+kernel:ds 98=[1, 0, 0, 44, 97, 96, 1, 1, 13, 0, 0, 1, 1, 1, 1]) rfl
  have h99:=Rep.dot h89 h95 h511 (by decide+kernel:ds 99=[3, 0, 1, 89, 95, 511, 1, 1, 1, 0, 0, 6, 8, 10, 0])
  have w1:=h99.wit (by dims) (by decide+kernel:ds 97=[0, 1, 1, 0, 511, 511, 1, 13, 0, 0, 0, 1, 1, 1, 0]) (by decide+kernel:ds 100=[1, 0, 0, 45, 97, 99, 1, 1, 13, 0, 0, 1, 1, 1, 1]) rfl
  have h101:=Rep.tp h79 (by decide+kernel:ds 101=[1, 0, 0, 0, 79, 511, 8, 6, 1, 1, 8, 1, 1, 10, 0]) o6
  have h102:=Rep.bd h101 (by decide+kernel:ds 102=[1, 0, 0, 9, 101, 511, 8, 6, 6, 6, 0, 1, 1, 10, 0])
  have h103:=Rep.tt (A:=lm w 9 0 0 6 6) h102 (by decide+kernel:ds 103=[1, 0, 0, 0, 102, 511, 6, 8, 1, 1, 6, 1, 1, 10, 0]) o8
  have h104:=Rep.dot h79 h103 h511 (by decide+kernel:ds 104=[3, 0, 1, 79, 103, 511, 1, 1, 1, 0, 0, 6, 8, 10, 0])
  have w2:=h104.wit (by dims) (by decide+kernel:ds 97=[0, 1, 1, 0, 511, 511, 1, 13, 0, 0, 0, 1, 1, 1, 0]) (by decide+kernel:ds 105=[1, 0, 0, 46, 97, 104, 1, 1, 13, 0, 0, 1, 1, 1, 1]) rfl
  have h106:=Rep.tp h89 (by decide+kernel:ds 106=[1, 0, 0, 0, 89, 511, 8, 6, 1, 1, 8, 1, 1, 10, 0]) o6
  have h107:=Rep.bd h106 (by decide+kernel:ds 107=[1, 0, 0, 9, 106, 511, 8, 6, 6, 6, 0, 1, 1, 10, 0])
  have h108:=Rep.tt (A:=lm w 9 0 0 6 6) h107 (by decide+kernel:ds 108=[1, 0, 0, 0, 107, 511, 6, 8, 1, 1, 6, 1, 1, 10, 0]) o8
  have h109:=Rep.dot h89 h108 h511 (by decide+kernel:ds 109=[3, 0, 1, 89, 108, 511, 1, 1, 1, 0, 0, 6, 8, 10, 0])
  have w3:=h109.wit (by dims) (by decide+kernel:ds 97=[0, 1, 1, 0, 511, 511, 1, 13, 0, 0, 0, 1, 1, 1, 0]) (by decide+kernel:ds 110=[1, 0, 0, 47, 97, 109, 1, 1, 13, 0, 0, 1, 1, 1, 1]) rfl))
macro "run_ch4" : tactic => `(tactic|(
  have h70:=Rep.gen w 1 8 (by dims) (by decide+kernel:ds 70=[0, 0, 1, 0, 511, 511, 10, 11, 0, 0, 0, 1, 1, 10, 0])
  have h511:=h70.none;have o6 (i):=(ones hw 6 i).1;have o7 (i):=(ones hw 7 i).1;have o8 (i):=(ones hw 8 i).1
  have h71:=Rep.mx h70 (by decide+kernel:ds 71=[1, 0, 0, 0, 70, 511, 1, 6, 1, 0, 0, 1, 8, 10, 0])
  have h111:=Rep.bd h71 (by decide+kernel:ds 111=[1, 0, 1, 13, 71, 511, 6, 8, 8, 8, 0, 1, 1, 10, 0])
  have h112:=Rep.db h111 (by decide+kernel:ds 112=[1, 0, 0, 4, 111, 511, 6, 8, 1, 8, 1, 1, 1, 10, 0])
  have h113:=Rep.dl h112 (by decide+kernel:ds 113=[1, 0, 0, 3, 112, 511, 1, 6, 1, 0, 1, 1, 8, 10, 0])
  have h114:=Rep.bd h113 (by decide+kernel:ds 114=[1, 1, 1, 13, 113, 511, 6, 8, 8, 8, 0, 1, 1, 10, 0])
  have h115:=Rep.mx h114 (by decide+kernel:ds 115=[1, 1, 0, 0, 114, 511, 1, 1, 6, 0, 0, 1, 8, 10, 0])
  have h117:=Rep.kr 7 h113 (by decide+kernel:ds 116=[1, 1, 0, 8, 113, 511, 2, 5, 3, 3, 0, 1, 8, 10, 0]) rfl rfl (by decide+kernel:ds 117=[1, 1, 0, 7, 116, 511, 1, 4, 2, 0, 0, 5, 8, 10, 0])
  have h118:=Rep.dl h117 (by decide+kernel:ds 118=[1, 0, 0, 2, 117, 511, 1, 7, 1, 0, 1, 1, 8, 10, 0])
  have h119:=Rep.bd h118 (by decide+kernel:ds 119=[1, 1, 1, 11, 118, 511, 7, 8, 8, 8, 0, 1, 1, 10, 0])
  have h120:=Rep.db h119 (by decide+kernel:ds 120=[1, 0, 0, 4, 119, 511, 7, 8, 1, 8, 1, 1, 1, 10, 0])
  have h121:=Rep.bd h120 (by decide+kernel:ds 121=[1, 1, 1, 14, 120, 511, 7, 8, 8, 8, 0, 1, 1, 10, 0])
  have h123:=Rep.kr 6 h121 (by decide+kernel:ds 122=[1, 0, 0, 6, 121, 511, 4, 3, 5, 5, 0, 1, 8, 10, 0]) rfl rfl (by decide+kernel:ds 123=[1, 0, 0, 5, 122, 511, 1, 2, 4, 0, 0, 3, 8, 10, 0])
  have h124:=Rep.dot h115 h115 h511 (by decide+kernel:ds 124=[3, 0, 1, 115, 115, 511, 1, 1, 1, 0, 0, 1, 8, 10, 0])
  have w0:=h124.wit (by dims) (by decide+kernel:ds 97=[0, 1, 1, 0, 511, 511, 1, 13, 0, 0, 0, 1, 1, 1, 0]) (by decide+kernel:ds 125=[1, 0, 0, 48, 97, 124, 1, 1, 13, 0, 0, 1, 1, 1, 1]) rfl
  have h126:=Rep.tp h123 (by decide+kernel:ds 126=[1, 0, 0, 0, 123, 511, 8, 6, 1, 1, 8, 1, 1, 10, 0]) o6
  have h127:=Rep.bd h126 (by decide+kernel:ds 127=[1, 0, 0, 9, 126, 511, 8, 6, 6, 6, 0, 1, 1, 10, 0])
  have h128:=Rep.tt (A:=lm w 9 0 0 6 6) h127 (by decide+kernel:ds 128=[1, 0, 0, 0, 127, 511, 6, 8, 1, 1, 6, 1, 1, 10, 0]) o8
  have h129:=Rep.dot h123 h128 h511 (by decide+kernel:ds 129=[3, 0, 1, 123, 128, 511, 1, 1, 1, 0, 0, 6, 8, 10, 0])
  have w1:=h129.wit (by dims) (by decide+kernel:ds 97=[0, 1, 1, 0, 511, 511, 1, 13, 0, 0, 0, 1, 1, 1, 0]) (by decide+kernel:ds 130=[1, 0, 0, 49, 97, 129, 1, 1, 13, 0, 0, 1, 1, 1, 1]) rfl
  have h131:=Rep.tp h111 (by decide+kernel:ds 131=[1, 0, 0, 0, 111, 511, 8, 6, 1, 1, 8, 1, 1, 10, 0]) o6
  have h132:=Rep.bd h131 (by decide+kernel:ds 132=[1, 0, 0, 9, 131, 511, 8, 6, 6, 6, 0, 1, 1, 10, 0])
  have h133:=Rep.tt (A:=lm w 9 0 0 6 6) h132 (by decide+kernel:ds 133=[1, 0, 0, 0, 132, 511, 6, 8, 1, 1, 6, 1, 1, 10, 0]) o8
  have h134:=Rep.dot h111 h133 h511 (by decide+kernel:ds 134=[3, 0, 1, 111, 133, 511, 1, 1, 1, 0, 0, 6, 8, 10, 0])
  have w2:=h134.wit (by dims) (by decide+kernel:ds 97=[0, 1, 1, 0, 511, 511, 1, 13, 0, 0, 0, 1, 1, 1, 0]) (by decide+kernel:ds 135=[1, 0, 0, 50, 97, 134, 1, 1, 13, 0, 0, 1, 1, 1, 1]) rfl
  have h136:=Rep.bd h133 (by decide+kernel:ds 136=[1, 1, 1, 13, 133, 511, 6, 8, 8, 8, 0, 1, 1, 10, 0])
  have h137:=Rep.mx h136 (by decide+kernel:ds 137=[1, 1, 0, 0, 136, 511, 1, 1, 6, 0, 0, 1, 8, 10, 0])
  have h138:=Rep.dot h137 h137 h511 (by decide+kernel:ds 138=[3, 0, 1, 137, 137, 511, 1, 1, 1, 0, 0, 1, 8, 10, 0])
  have w4:=h138.wit (by dims) (by decide+kernel:ds 97=[0, 1, 1, 0, 511, 511, 1, 13, 0, 0, 0, 1, 1, 1, 0]) (by decide+kernel:ds 139=[1, 0, 0, 52, 97, 138, 1, 1, 13, 0, 0, 1, 1, 1, 1]) rfl
  have h140:=Rep.one w (by decide+kernel:ds 140=[0, 0, 0, 0, 511, 511, 1, 1, 0, 0, 0, 1, 1, 1, 0])
  have h141:=Rep.mb h140 (by decide+kernel:ds 141=[2, 0, 0, 9, 140, 511, 6, 6, 1, 0, 0, 1, 1, 1, 0])
  have h143:=Rep.kr 7 h141 (by decide+kernel:ds 142=[1, 1, 0, 8, 141, 511, 2, 5, 3, 3, 0, 1, 6, 1, 0]) rfl rfl (by decide+kernel:ds 143=[1, 1, 0, 7, 142, 511, 1, 4, 2, 0, 0, 5, 6, 1, 0])
  have h144:=Rep.tp h143 (by decide+kernel:ds 144=[1, 0, 0, 0, 143, 511, 6, 7, 1, 1, 6, 1, 1, 1, 0]) o7
  have h146:=Rep.kr 7 h144 (by decide+kernel:ds 145=[1, 1, 0, 8, 144, 511, 2, 5, 3, 3, 0, 1, 7, 1, 0]) rfl rfl (by decide+kernel:ds 146=[1, 1, 0, 7, 145, 511, 1, 4, 2, 0, 0, 5, 7, 1, 0])
  have h148:=Rep.kr 7 h141 (by decide+kernel:ds 147=[1, 1, 0, 6, 141, 511, 2, 5, 3, 3, 0, 1, 6, 1, 0]) rfl rfl (by decide+kernel:ds 148=[1, 1, 0, 5, 147, 511, 1, 4, 2, 0, 0, 5, 6, 1, 0])
  have h149:=Rep.tp h148 (by decide+kernel:ds 149=[1, 0, 0, 0, 148, 511, 6, 7, 1, 1, 6, 1, 1, 1, 0]) o7
  have h151:=Rep.kr 7 h149 (by decide+kernel:ds 150=[1, 1, 0, 6, 149, 511, 2, 5, 3, 3, 0, 1, 7, 1, 0]) rfl rfl (by decide+kernel:ds 151=[1, 1, 0, 5, 150, 511, 1, 4, 2, 0, 0, 5, 7, 1, 0])
  have h152:=Rep.had h146 h151 (by decide+kernel:ds 152=[3, 0, 0, 146, 151, 511, 7, 7, 1, 7, 1, 1, 1, 1, 0])
  have h153:=Rep.mx h70 (by decide+kernel:ds 153=[1, 0, 0, 0, 70, 511, 1, 7, 1, 0, 0, 1, 8, 10, 0])
  have h154:=Rep.bd h153 (by decide+kernel:ds 154=[1, 0, 1, 14, 153, 511, 7, 8, 8, 8, 0, 1, 1, 10, 0])
  have h155:=Rep.db h154 (by decide+kernel:ds 155=[1, 0, 0, 4, 154, 511, 7, 8, 1, 8, 1, 1, 1, 10, 0])
  have h156:=Rep.bd h155 (by decide+kernel:ds 156=[1, 0, 1, 11, 155, 511, 7, 8, 8, 8, 0, 1, 1, 10, 0])
  have h157:=Rep.dl h156 (by decide+kernel:ds 157=[1, 0, 0, 2, 156, 511, 1, 7, 1, 0, 1, 1, 8, 10, 0])
  have h158:=Rep.tp h157 (by decide+kernel:ds 158=[1, 0, 0, 0, 157, 511, 8, 7, 1, 1, 8, 1, 1, 10, 0]) o7
  have h159:=Rep.ker h152 h158 (by decide+kernel:ds 159=[3, 1, 0, 152, 158, 511, 8, 7, 7, 7, 0, 1, 1, 10, 0])
  have h160:=Rep.tt h159 (by decide+kernel:ds 160=[1, 0, 0, 0, 159, 511, 7, 8, 1, 1, 7, 1, 1, 10, 0]) o8
  have h161:=Rep.dot h157 h160 h511 (by decide+kernel:ds 161=[3, 0, 1, 157, 160, 511, 1, 1, 1, 0, 0, 7, 8, 10, 0])
  have w5:=h161.wit (by dims) (by decide+kernel:ds 97=[0, 1, 1, 0, 511, 511, 1, 13, 0, 0, 0, 1, 1, 1, 0]) (by decide+kernel:ds 162=[1, 0, 0, 53, 97, 161, 1, 1, 13, 0, 0, 1, 1, 1, 1]) rfl
  have h163:=Rep.gen w 1 9 (by dims) (by decide+kernel:ds 163=[0, 0, 1, 0, 511, 511, 10, 12, 0, 0, 0, 1, 1, 10, 0])
  have h511:=h163.none;have o6 (i):=(ones hw 6 i).1;have o7 (i):=(ones hw 7 i).1;have o8 (i):=(ones hw 8 i).1
  have h164:=Rep.bd h163 (by decide+kernel:ds 164=[1, 0, 0, 22, 163, 511, 1, 9, 9, 9, 0, 1, 1, 10, 0])
  have h165:=Rep.mx h164 (by decide+kernel:ds 165=[1, 0, 0, 0, 164, 511, 1, 6, 1, 0, 0, 1, 9, 10, 0])
  have h166:=Rep.bd h165 (by decide+kernel:ds 166=[1, 0, 1, 31, 165, 511, 6, 8, 9, 9, 0, 1, 1, 10, 0])
  … (20 more lines like those above)
  have h193:=Rep.bd h192 (by decide+kernel:ds 193=[1, 0, 1, 13, 192, 511, 6, 8, 8, 8, 0, 1, 1, 10, 0])
  have h194:=Rep.sub h193 h191 (by decide+kernel:ds 194=[1, 0, 0, 27, 193, 191, 1, 1, 1, 0, 0, 6, 8, 10, 0])
  have h195:=Rep.mx h194 (by decide+kernel:ds 195=[1, 0, 0, 9, 194, 511, 1, 6, 6, 0, 0, 1, 8, 10, 0])
  have h197:=Rep.kr 7 h195 (by decide+kernel:ds 196=[1, 1, 0, 8, 195, 511, 2, 5, 3, 3, 0, 1, 8, 10, 0]) rfl rfl (by decide+kernel:ds 197=[1, 1, 0, 7, 196, 511, 1, 4, 2, 0, 0, 5, 8, 10, 0])
  have h198:=Rep.bd h197 (by decide+kernel:ds 198=[1, 1, 1, 30, 197, 511, 7, 8, 8, 8, 0, 1, 1, 10, 0])
  have h200:=Rep.kr 6 h198 (by decide+kernel:ds 199=[1, 0, 0, 6, 198, 511, 4, 3, 5, 5, 0, 1, 8, 10, 0]) rfl rfl (by decide+kernel:ds 200=[1, 0, 0, 5, 199, 511, 1, 2, 4, 0, 0, 3, 8, 10, 0])
  have h201:=Rep.bd h200 (by decide+kernel:ds 201=[1, 1, 1, 31, 200, 511, 6, 9, 8, 8, 0, 1, 1, 10, 0])
  have h202:=Rep.mx h201 (by decide+kernel:ds 202=[1, 1, 0, 0, 201, 511, 1, 1, 6, 0, 0, 1, 9, 10, 0])
  have h203:=Rep.bd h202 (by decide+kernel:ds 203=[1, 1, 0, 22, 202, 511, 1, 9, 9, 9, 0, 1, 1, 10, 0])
  have h204:=Rep.dot h194 h195 h511 (by decide+kernel:ds 204=[3, 0, 1, 194, 195, 511, 1, 1, 1, 0, 0, 6, 8, 10, 0])
  have h205:=Rep.dot h203 h203 h204 (by decide+kernel:ds 205=[3, 0, 1, 203, 203, 204, 1, 1, 1, 0, 0, 1, 9, 10, 0])
  have h206:=Rep.dot h194 h195 h205 (by decide+kernel:ds 206=[3, 0, 1, 194, 195, 205, 1, 1, 1, 0, 0, 6, 8, 10, 0])
  have w3:=h206.wit (by dims) (by decide+kernel:ds 207=[0, 1, 1, 0, 511, 511, 1, 14, 0, 0, 0, 1, 1, 1, 0]) (by decide+kernel:ds 208=[1, 0, 0, 51, 207, 206, 1, 1, 14, 0, 0, 1, 1, 1, 1]) rfl
  have h209:=Rep.sub h193 h194 (by decide+kernel:ds 209=[1, 0, 0, 1, 193, 194, 1, 1, 1, 0, 0, 6, 8, 10, 0])
  have h210:=Rep.mx h209 (by decide+kernel:ds 210=[1, 0, 0, 9, 209, 511, 1, 6, 6, 0, 0, 1, 8, 10, 0])
  have h212:=Rep.kr 7 h210 (by decide+kernel:ds 211=[1, 1, 0, 8, 210, 511, 2, 5, 3, 3, 0, 1, 8, 10, 0]) rfl rfl (by decide+kernel:ds 212=[1, 1, 0, 7, 211, 511, 1, 4, 2, 0, 0, 5, 8, 10, 0])
  have h213:=Rep.bd h212 (by decide+kernel:ds 213=[1, 1, 1, 30, 212, 511, 7, 8, 8, 8, 0, 1, 1, 10, 0])
  have h215:=Rep.kr 6 h213 (by decide+kernel:ds 214=[1, 0, 0, 6, 213, 511, 4, 3, 5, 5, 0, 1, 8, 10, 0]) rfl rfl (by decide+kernel:ds 215=[1, 0, 0, 5, 214, 511, 1, 2, 4, 0, 0, 3, 8, 10, 0])
  have h216:=Rep.bd h215 (by decide+kernel:ds 216=[1, 1, 1, 31, 215, 511, 6, 9, 8, 8, 0, 1, 1, 10, 0])
  have h217:=Rep.mx h216 (by decide+kernel:ds 217=[1, 1, 0, 0, 216, 511, 1, 1, 6, 0, 0, 1, 9, 10, 0])
  have h218:=Rep.bd h217 (by decide+kernel:ds 218=[1, 1, 0, 22, 217, 511, 1, 9, 9, 9, 0, 1, 1, 10, 0])
  have h219:=Rep.bd h176 (by decide+kernel:ds 219=[1, 1, 1, 30, 176, 511, 7, 8, 8, 8, 0, 1, 1, 10, 0])
  have h221:=Rep.kr 6 h219 (by decide+kernel:ds 220=[1, 0, 0, 6, 219, 511, 4, 3, 5, 5, 0, 1, 8, 10, 0]) rfl rfl (by decide+kernel:ds 221=[1, 0, 0, 5, 220, 511, 1, 2, 4, 0, 0, 3, 8, 10, 0])
  have h222:=Rep.bd h221 (by decide+kernel:ds 222=[1, 1, 1, 31, 221, 511, 6, 9, 8, 8, 0, 1, 1, 10, 0])
  have h223:=Rep.mx h222 (by decide+kernel:ds 223=[1, 1, 0, 0, 222, 511, 1, 1, 6, 0, 0, 1, 9, 10, 0])
  have h224:=Rep.bd h223 (by decide+kernel:ds 224=[1, 1, 0, 22, 223, 511, 1, 9, 9, 9, 0, 1, 1, 10, 0])
  have h225:=Rep.sub h163 h224 (by decide+kernel:ds 225=[1, 0, 0, 28, 163, 224, 1, 1, 1, 0, 0, 1, 9, 10, 0])
  have h226:=Rep.dot h218 h225 h511 (by decide+kernel:ds 226=[3, 0, 1, 218, 225, 511, 1, 1, 1, 0, 0, 1, 9, 10, 0])
  have w6:=h226.wit (by dims) (by decide+kernel:ds 207=[0, 1, 1, 0, 511, 511, 1, 14, 0, 0, 0, 1, 1, 1, 0]) (by decide+kernel:ds 227=[1, 0, 0, 54, 207, 226, 1, 1, 14, 0, 0, 1, 1, 1, 1]) rfl))
macro "run_ch0" : tactic => `(tactic|(
  have h228:=Rep.gen w 1 8 (by dims) (by decide+kernel:ds 228=[0, 0, 1, 0, 511, 511, 10, 11, 0, 0, 0, 1, 1, 10, 0])
  have h511:=h228.none;have o6 (i):=(ones hw 6 i).1;have o7 (i):=(ones hw 7 i).1;have o8 (i):=(ones hw 8 i).1
  have h229:=Rep.mx h228 (by decide+kernel:ds 229=[1, 0, 0, 0, 228, 511, 1, 6, 1, 0, 0, 1, 8, 10, 0])
  have h230:=Rep.bd h229 (by decide+kernel:ds 230=[1, 0, 1, 10, 229, 511, 6, 8, 8, 8, 0, 1, 1, 10, 0])
  have h231:=Rep.dl h230 (by decide+kernel:ds 231=[1, 0, 0, 3, 230, 511, 1, 6, 1, 0, 1, 1, 8, 10, 0])
  have h232:=Rep.db h231 (by decide+kernel:ds 232=[1, 0, 0, 4, 231, 511, 6, 8, 1, 8, 1, 1, 1, 10, 0])
  have h233:=Rep.bd h228 (by decide+kernel:ds 233=[1, 0, 0, 18, 228, 511, 1, 8, 8, 8, 0, 1, 1, 10, 0])
  have h234:=Rep.bd h232 (by decide+kernel:ds 234=[1, 0, 0, 18, 232, 511, 6, 8, 8, 8, 0, 1, 1, 10, 0])
  have h235:=Rep.db h234 (by decide+kernel:ds 235=[1, 0, 0, 4, 234, 511, 6, 8, 1, 8, 1, 1, 1, 10, 0])
  have h236:=Rep.bd h235 (by decide+kernel:ds 236=[1, 1, 1, 10, 235, 511, 6, 8, 8, 8, 0, 1, 1, 10, 0])
  have h237:=Rep.mx h236 (by decide+kernel:ds 237=[1, 1, 0, 0, 236, 511, 1, 1, 6, 0, 0, 1, 8, 10, 0])
  have h238:=Rep.sub h233 h237 (by decide+kernel:ds 238=[1, 0, 0, 23, 233, 237, 1, 1, 1, 0, 0, 1, 8, 10, 0])
  have h239:=Rep.db h228 (by decide+kernel:ds 239=[1, 0, 0, 4, 228, 511, 1, 8, 1, 8, 1, 1, 1, 10, 0])
  have h240:=Rep.bd h239 (by decide+kernel:ds 240=[1, 0, 0, 18, 239, 511, 1, 8, 8, 8, 0, 1, 1, 10, 0])
  have h241:=Rep.db h240 (by decide+kernel:ds 241=[1, 0, 0, 4, 240, 511, 1, 8, 1, 8, 1, 1, 1, 10, 0])
  have h242:=Rep.dot h233 h241 h511 (by decide+kernel:ds 242=[3, 0, 1, 233, 241, 511, 1, 1, 1, 0, 0, 1, 8, 10, 0])
  have w0:=h242.wit (by dims) (by decide+kernel:ds 243=[0, 1, 1, 0, 511, 511, 1, 13, 0, 0, 0, 1, 1, 1, 0]) (by decide+kernel:ds 244=[1, 0, 0, 32, 243, 242, 1, 1, 13, 0, 0, 1, 1, 1, 1]) rfl
  have h245:=Rep.dot h238 h241 h511 (by decide+kernel:ds 245=[3, 0, 1, 238, 241, 511, 1, 1, 1, 0, 0, 1, 8, 10, 0])
  have w1:=h245.wit (by dims) (by decide+kernel:ds 243=[0, 1, 1, 0, 511, 511, 1, 13, 0, 0, 0, 1, 1, 1, 0]) (by decide+kernel:ds 246=[1, 0, 0, 33, 243, 245, 1, 1, 13, 0, 0, 1, 1, 1, 1]) rfl
  have h247:=Rep.dot h233 h233 h511 (by decide+kernel:ds 247=[3, 0, 1, 233, 233, 511, 1, 1, 1, 0, 0, 1, 8, 10, 0])
  have w2:=h247.wit (by dims) (by decide+kernel:ds 243=[0, 1, 1, 0, 511, 511, 1, 13, 0, 0, 0, 1, 1, 1, 0]) (by decide+kernel:ds 248=[1, 0, 0, 34, 243, 247, 1, 1, 13, 0, 0, 1, 1, 1, 1]) rfl
  have h249:=Rep.dot h238 h238 h511 (by decide+kernel:ds 249=[3, 0, 1, 238, 238, 511, 1, 1, 1, 0, 0, 1, 8, 10, 0])
  have w3:=h249.wit (by dims) (by decide+kernel:ds 243=[0, 1, 1, 0, 511, 511, 1, 13, 0, 0, 0, 1, 1, 1, 0]) (by decide+kernel:ds 250=[1, 0, 0, 35, 243, 249, 1, 1, 13, 0, 0, 1, 1, 1, 1]) rfl))
macro "run_ch1" : tactic => `(tactic|(
  have h228:=Rep.gen w 1 8 (by dims) (by decide+kernel:ds 228=[0, 0, 1, 0, 511, 511, 10, 11, 0, 0, 0, 1, 1, 10, 0])
  have h511:=h228.none;have o6 (i):=(ones hw 6 i).1;have o7 (i):=(ones hw 7 i).1;have o8 (i):=(ones hw 8 i).1
  have h229:=Rep.mx h228 (by decide+kernel:ds 229=[1, 0, 0, 0, 228, 511, 1, 6, 1, 0, 0, 1, 8, 10, 0])
  have h230:=Rep.bd h229 (by decide+kernel:ds 230=[1, 0, 1, 10, 229, 511, 6, 8, 8, 8, 0, 1, 1, 10, 0])
  have h251:=Rep.tp h230 (by decide+kernel:ds 251=[1, 0, 0, 0, 230, 511, 8, 6, 1, 1, 8, 1, 1, 10, 0]) o6
  have h252:=Rep.bd h251 (by decide+kernel:ds 252=[1, 0, 0, 9, 251, 511, 8, 6, 6, 6, 0, 1, 1, 10, 0])
  have h253:=Rep.tt (A:=lm w 9 0 0 6 6) h252 (by decide+kernel:ds 253=[1, 0, 0, 0, 252, 511, 6, 8, 1, 1, 6, 1, 1, 10, 0]) o8
  have h254:=Rep.db h253 (by decide+kernel:ds 254=[1, 0, 0, 4, 253, 511, 6, 8, 1, 8, 1, 1, 1, 10, 0])
  have h255:=Rep.bd h228 (by decide+kernel:ds 255=[1, 0, 0, 19, 228, 511, 1, 8, 8, 8, 0, 1, 1, 10, 0])
  have h256:=Rep.bd h254 (by decide+kernel:ds 256=[1, 0, 0, 19, 254, 511, 6, 8, 8, 8, 0, 1, 1, 10, 0])
  have h257:=Rep.db h256 (by decide+kernel:ds 257=[1, 0, 0, 4, 256, 511, 6, 8, 1, 8, 1, 1, 1, 10, 0])
  have h258:=Rep.bd h257 (by decide+kernel:ds 258=[1, 1, 1, 10, 257, 511, 6, 8, 8, 8, 0, 1, 1, 10, 0])
  have h259:=Rep.mx h258 (by decide+kernel:ds 259=[1, 1, 0, 0, 258, 511, 1, 1, 6, 0, 0, 1, 8, 10, 0])
  have h260:=Rep.sub h255 h259 (by decide+kernel:ds 260=[1, 0, 0, 24, 255, 259, 1, 1, 1, 0, 0, 1, 8, 10, 0])
  have h239:=Rep.db h228 (by decide+kernel:ds 239=[1, 0, 0, 4, 228, 511, 1, 8, 1, 8, 1, 1, 1, 10, 0])
  have h261:=Rep.bd h239 (by decide+kernel:ds 261=[1, 0, 0, 19, 239, 511, 1, 8, 8, 8, 0, 1, 1, 10, 0])
  have h262:=Rep.db h261 (by decide+kernel:ds 262=[1, 0, 0, 4, 261, 511, 1, 8, 1, 8, 1, 1, 1, 10, 0])
  have h263:=Rep.dot h255 h262 h511 (by decide+kernel:ds 263=[3, 0, 1, 255, 262, 511, 1, 1, 1, 0, 0, 1, 8, 10, 0])
  have w0:=h263.wit (by dims) (by decide+kernel:ds 243=[0, 1, 1, 0, 511, 511, 1, 13, 0, 0, 0, 1, 1, 1, 0]) (by decide+kernel:ds 264=[1, 0, 0, 36, 243, 263, 1, 1, 13, 0, 0, 1, 1, 1, 1]) rfl
  have h265:=Rep.dot h260 h262 h511 (by decide+kernel:ds 265=[3, 0, 1, 260, 262, 511, 1, 1, 1, 0, 0, 1, 8, 10, 0])
  have w1:=h265.wit (by dims) (by decide+kernel:ds 243=[0, 1, 1, 0, 511, 511, 1, 13, 0, 0, 0, 1, 1, 1, 0]) (by decide+kernel:ds 266=[1, 0, 0, 37, 243, 265, 1, 1, 13, 0, 0, 1, 1, 1, 1]) rfl
  have h267:=Rep.dot h255 h255 h511 (by decide+kernel:ds 267=[3, 0, 1, 255, 255, 511, 1, 1, 1, 0, 0, 1, 8, 10, 0])
  have w2:=h267.wit (by dims) (by decide+kernel:ds 243=[0, 1, 1, 0, 511, 511, 1, 13, 0, 0, 0, 1, 1, 1, 0]) (by decide+kernel:ds 268=[1, 0, 0, 38, 243, 267, 1, 1, 13, 0, 0, 1, 1, 1, 1]) rfl
  have h269:=Rep.dot h260 h260 h511 (by decide+kernel:ds 269=[3, 0, 1, 260, 260, 511, 1, 1, 1, 0, 0, 1, 8, 10, 0])
  have w3:=h269.wit (by dims) (by decide+kernel:ds 243=[0, 1, 1, 0, 511, 511, 1, 13, 0, 0, 0, 1, 1, 1, 0]) (by decide+kernel:ds 270=[1, 0, 0, 39, 243, 269, 1, 1, 13, 0, 0, 1, 1, 1, 1]) rfl))

end

section -- Site

open Finset Matrix Kronecker Numerics
noncomputable section
namespace TN
fins ι D S
def qf (A:Mat D D) (x:D→ℝ) := x⬝ᵥA*ᵥx
section
variable (A B:Mat D D) (x u:D→ℝ) (c:ℝ) (U:Mat D S)
@[simp] lemma qf_add : qf (A+B) x=qf A x+qf B x∧qf (A-B) x=qf A x-qf B x := by simp [qf,add_mulVec,sub_mulVec]
@[simp] lemma qf_smul : qf (c•A) x=c*qf A x := by simp [qf,smul_mulVec]
@[simp] lemma qf_neg : qf (-A) x= -qf A x := by simp [qf,neg_mulVec]
@[simp] lemma qf_one : qf 0 x=0∧qf 1 x=nr x^2 := by simp [qf,nr_dot]
@[simp] lemma qf_vv : qf (vecMulVec u u) x=(u⬝ᵥx)^2 := by simp [qf,vecMulVec_mulVec,sq,dotProduct_comm]
lemma qf_conj (y) : qf (Uᵀ*A*U) y=qf A (U*ᵥy) := by simp only [qf,←mulVec_mulVec,dotT y,transpose_transpose]
lemma qf_sq : qf (U*Uᵀ) x=nr (Uᵀ*ᵥx)^2 := by simpa using qf_conj 1 Uᵀ x
lemma qf_sum : qf A x=∑i,∑j,x i*A i j*x j := by simp [qf,mulVec,dotProduct,mul_sum,mul_assoc]
lemma le_qf : Le A B↔∀x,qf A x≤ qf B x := .rfl
lemma opn_qf {A:Mat D D} {c} (s:Aᵀ=A) (c0:0< c) (h:∀x,|qf A x|≤ c*nr x^2) : opn A≤ c := by
  apply opn_sym s _ _ c0<;>simp [le_qf]<;>grind
end
variable [Zero D]
structure Frame (m η L J:Mat D D) (u:D→ℝ) (k:ℝ) : Prop where
  hm : Lᵀ*L=m
  hη : Lᵀ*J*L=η
  good : Good J cl
  hu : L*ᵥu=e0
  hq : Lᵀ*ᵥe0=η*ᵥu
  he : J*ᵥe0=e0
  inv : ∃C,L*C=1
  hk (z) : qf m (η*ᵥLᵀ*ᵥz)≤ k^2*nr z^2
variable {m η L J:Mat D D} {u:D→ℝ} {k:ℝ}
lemma frame_ex (sm:mᵀ=m) (sη:ηᵀ=η) (mu:m*ᵥu=η*ᵥu) (uu:u⬝ᵥη*ᵥu=1) (k0:0< k) (p:Le 0 (m+η-(1e-6:ℝ)•1)) (n:Le 0 (m-η+vecMulVec (η*ᵥu) (η*ᵥu))) (hk:∀x,|qf (m*η*m) x|≤ k*qf m x) : ∃L J,Frame m η L J u k := by
  simp [le_qf] at p n
  --> p : ∀ (x : D → ℝ), 1e-6 * nr x ^ 2 ≤ qf m x + qf η x
  --> n : ∀ (x : D → ℝ), 0 ≤ qf m x - qf η x + (η *ᵥ u ⬝ᵥ x) ^ 2
  replace n (x) : qf η x≤ qf m x := by
    have:=n (x-(x⬝ᵥη*ᵥu)•u);simp [qf,mulVec_sub,mulVec_smul,mu,uu,dotT u x,sm,sη,dotProduct_comm (η*ᵥu)] at this;/-> this : x ⬝ᵥ η *ᵥ x ≤ x ⬝ᵥ m *ᵥ x -/ exact this
  obtain ⟨L,C,rfl,c,hu⟩ : ∃L C:Mat D D,m=Lᵀ*L∧C*L=1∧L*ᵥu=e0 := by
    obtain ⟨B,C,rfl,c⟩:=Le.pd (c:=1e-7) (by simp [le_qf];intro x;linarith [p x,n x,sq_nonneg (nr x)]) sm (by norm_num)
    --> B C : Mat D D;  c : C * B = 1;  sm : (Bᵀ * B)ᵀ = Bᵀ * B;  mu : (Bᵀ * B) *ᵥ u = η *ᵥ u
    --> hk : ∀ (x : D → ℝ), |qf (Bᵀ * B * η * (Bᵀ * B)) x| ≤ k * qf (Bᵀ * B) x
    --> p : ∀ (x : D → ℝ), 1e-6 * nr x ^ 2 ≤ qf (Bᵀ * B) x + qf η x
    --> n : ∀ (x : D → ℝ), qf η x ≤ qf (Bᵀ * B) x  ⊢ ∃ L C, Bᵀ * B = Lᵀ * L ∧ C * L = 1 ∧ L *ᵥ u = e0
    rw [←mu,←mulVec_mulVec,dotT,transpose_transpose] at uu
    --> uu : B *ᵥ u ⬝ᵥ B *ᵥ u = 1
    obtain ⟨v,e⟩ : ∃v,B*ᵥu=v+e0 := ⟨_,(sub_add_cancel ..).symm⟩
    by_cases z:v⬝ᵥv=0;/-> z : v ⬝ᵥ v = 0 -/ exact ⟨B,C,rfl,c,by simpa [e] using z⟩
    --> z : ¬v ⬝ᵥ v = 0
    have a : v⬝ᵥv= -2*v 0 := by simp [e] at uu;/-> uu : v ⬝ᵥ v + v 0 + (v 0 + 1) = 1 -/ linarith
    simp [a] at z;let O:=1+(v 0)⁻¹•vecMulVec v v
    --> z : ¬v 0 = 0
    have o : Oᵀ*O=1 := by simp [O,mul_add,add_mul,vecMulVec_mul_vecMulVec,a];/-> ⊢ 1 + (v 0)⁻¹ • vecMulVec v v + ((v 0)⁻¹ • vecMulVec v v + -((v 0)⁻¹ • (v 0)⁻¹ • (2 * v 0) • vecMulVec v v)) = 1 -/ match_scalars<;>field
    refine ⟨O*B,C*Oᵀ,?_,?_,?_⟩;/-> ⊢ Bᵀ * B = (O * B)ᵀ * (O * B) -/ iterate 2 simp [mul_assoc,←mul_assoc Oᵀ,o,c]
    --> ⊢ (O * B) *ᵥ u = e0
    rw [←mulVec_mulVec,e];simp [O,add_mulVec,smul_mulVec,vecMulVec_mulVec,a,-MulOpposite.op_add,-MulOpposite.op_mul,-MulOpposite.op_neg];/-> ⊢ v + e0 + (v 0)⁻¹ • (-(2 * v 0) + v 0) • v = e0 -/ match_scalars<;>field
  --> ⊢ ∃ L_1 J, Frame (Lᵀ * L) η L_1 J u k
  have d : L*C=1 := mul_eq_one_comm.1 c
  have M (x) : qf (Lᵀ*L) x=nr (L*ᵥx)^2 := qf_sq x Lᵀ
  have hq : Lᵀ*ᵥe0=η*ᵥu := by simp [←hu,mu]
  have he : (Cᵀ*η*C)*ᵥe0=e0 := by nth_rw 1 [←hu,mulVec_mulVec,mul_assoc,c,mul_one,←mulVec_mulVec,←hq];/-> ⊢ Cᵀ *ᵥ Lᵀ *ᵥ e0 = e0 -/ simp [←transpose_mul,d]
  have s : (Cᵀ*η*C)ᵀ=Cᵀ*η*C := by simp [mul_assoc,sη]
  refine ⟨L,_,rfl,by simp [←mul_assoc,←transpose_mul,c];simp [mul_assoc,c],⟨s,opn_qf s one_pos fun x=>?_,fun i j=>?_⟩,hu,hq,he,⟨C,d⟩,fun z=>?_⟩
  --> x : D → ℝ  ⊢ |qf (Cᵀ * η * C) x| ≤ 1 * nr x ^ 2
  · have a:=p (C*ᵥx);have b:=n (C*ᵥx);simp [M,d] at a b;rw [qf_conj,abs_le];/-> a : 1e-6 * nr (C *ᵥ x) ^ 2 ≤ nr x ^ 2 + qf η (C *ᵥ x);  b : qf η (C *ᵥ x) ≤ nr x ^ 2  ⊢ -(1 * nr x ^ 2) ≤ qf η (C *ᵥ x) ∧ qf η (C *ᵥ x) ≤ 1 * nr x ^ 2 -/ constructor<;>linarith [sq_nonneg (nr (C*ᵥx))]
  --> i j : D  ⊢ cl i ≠ cl j → (Cᵀ * η * C) i j = 0
  · generalize Cᵀ*η*C=J at s he;have a:=congrFun he;have b:=congr($s i j);simp [e0,Pi.single_apply,cl] at a b ⊢;clear*-a b;/-> J : Matrix D D ℝ;  b : J j i = J i j;  a : ∀ (a : D), J a 0 = if a = 0 then 1 else 0  ⊢ (¬(if i = 0 then 0 else 1) = if j = 0 then 0 else 1) → J i j = 0 -/ grind
  --> z : D → ℝ  ⊢ qf (Lᵀ * L) (η *ᵥ Lᵀ *ᵥ z) ≤ k ^ 2 * nr z ^ 2
  grw [M,←mul_pow,←opn_qf (A:=Cᵀ*(Lᵀ*L*η*(Lᵀ*L))*C) (by simp [mul_assoc,sη]) k0 fun x=>by grw [qf_conj,hk];simp [M,d],←nr_mul]
  --> ⊢ nr (L *ᵥ η *ᵥ Lᵀ *ᵥ z) ^ 2 ≤ nr ((Cᵀ * (Lᵀ * L * η * (Lᵀ * L)) * C) *ᵥ z) ^ 2
  simp [←mul_assoc,←transpose_mul,d];/-> ⊢ nr ((L * η * Lᵀ) *ᵥ z) ^ 2 ≤ nr ((L * η * Lᵀ * L * C) *ᵥ z) ^ 2 -/ simp [mul_assoc,d]
def fo (f:ℕ) (J:Mat D D) := if f=0 then J else 1
lemma Good.fo {p:D→ι} (h:Good J p) (f) : Good (fo f J) p := by unfold TN.fo;split;/-> h✝ : f = 0  ⊢ Good J p -/ exacts [h,.one]
lemma sn_sq {Γ:_→ Mat D D} {q} (h:q≠0) {U:Mat D S} {y:ℝ} (e:Γ q=U*Uᵀ+y•1) (p:0< y) (z) : sn Γ q z^2=nr (Uᵀ*ᵥP1*ᵥz)^2+y*nr (P1*ᵥz)^2 := by
  rw [sn,if_neg h,←qf,e];simp only [qf_add,qf_sq,qf_smul,qf_one];/-> ⊢ √(nr (Uᵀ *ᵥ P1 *ᵥ z) ^ 2 + y * nr (P1 *ᵥ z) ^ 2) ^ 2 = nr (Uᵀ *ᵥ P1 *ᵥ z) ^ 2 + y * nr (P1 *ᵥ z) ^ 2 -/ exact Real.sq_sqrt (by pos)
lemma Frame.up (h:Frame m η L J u k) (f) (x) : let φ:=fo f J;let q:=η*ᵥu;(φ*ᵥL*ᵥx) 0=q⬝ᵥx∧Lᵀ*ᵥP1*ᵥφ*ᵥL*ᵥx=(Lᵀ*φ*L-vecMulVec q q)*ᵥx∧nr (P1*ᵥφ*ᵥL*ᵥx)^2≤ qf (m-vecMulVec q q) x := by
  have a : (fo f J*ᵥL*ᵥx) 0=(η*ᵥu)⬝ᵥx := by rw [←(e0_dot (fo f J*ᵥ_)).1,dotT,dotT,(h.good.fo f).1,fo];/-> ⊢ Lᵀ *ᵥ (if f = 0 then J else 1) *ᵥ e0 ⬝ᵥ x = η *ᵥ u ⬝ᵥ x -/ split<;>simp only [h.he,one_mulVec,h.hq]
  refine ⟨a,by rw [P1_ap,a];simp [mulVec_sub,mulVec_smul,sub_mulVec,vecMulVec_mulVec,h.hq,mul_assoc],?_⟩
  --> ⊢ nr (P1 *ᵥ fo f J *ᵥ L *ᵥ x) ^ 2 ≤ qf (m - vecMulVec (η *ᵥ u) (η *ᵥ u)) x
  have:=(pyth nr_e0 (fo f J*ᵥL*ᵥx)).ge;grw [nr_mul _ (fo f J),(h.good.fo f).2,(e0_dot _).1,a] at this
  --> this : (η *ᵥ u ⬝ᵥ x) ^ 2 + nr (pj e0 e0 *ᵥ fo f J *ᵥ L *ᵥ x) ^ 2 ≤ (1 * nr (L *ᵥ x)) ^ 2
  have b:=qf_sq x Lᵀ;simp [h.hm] at b;simp only [qf_add,qf_vv,P1];/-> b : qf m x = nr (L *ᵥ x) ^ 2  ⊢ nr (pj e0 e0 *ᵥ fo f J *ᵥ L *ᵥ x) ^ 2 ≤ qf m x - (η *ᵥ u ⬝ᵥ x) ^ 2 -/ linarith
variable [Zero ι]
def cp (A B:Mat D S) (z:S→ Mat ι ι) : Ten ι D := fun l r=>A*diagonal (z · l r)*Bᵀ
lemma sites_of {Γ c} {A B:Mat D S} {z:S→ Mat ι ι} (G:ℕ→ Mat S S) (K:Fin 3→ Mat S S) (hG:∀(a b:Fin 2) s t,∑l with cl l=a,∑r with cl r=b,z s l r*z t l r=G (a+b) s t)
    (hK:∀q x,sn Γ q (A*ᵥx)^2≤ qf (K q) x) (c0:∀n<3,∀f,∀q r:Fin 3,0≤ cf c f n q r∧cc c n 2 1=0) (vv:opn (P1*(∑s,(A 0 s*B 0 s)•z s)*P1)≤ cc c 2 0 0)
    (h:∀n<3,∀q,qf (G n⊙K q) (B 0)≤ cf c 1 n q 0^2∧∃r≠0,∀y,y 0=0→ qf (G n⊙K q) (Bᵀ*ᵥy)≤ sn Γ r y^2*cc c n q r^2) (f) : Sites Γ f (cp A B z) (cT c f) := fun a b=>by
  --> ⊢ Site Γ f (cut cl (cp A B z) a b) (cT c f a b)
  have F (q y) : fro (of fun l r=>sn Γ q (cut cl (cp A B z) a b l r*ᵥy))^2≤ qf (G (a+b)⊙K q) (Bᵀ*ᵥy) := by
    trans ∑l with cl l=a,∑r with cl r=b,qf (K q) (diagonal (z · l r)*ᵥBᵀ*ᵥy)
    --> ⊢ … ≤ ∑ l with cl l = a, ∑ r with cl r = b, qf (K q) ((diagonal fun x => z x l r) *ᵥ Bᵀ *ᵥ y)
    · grw [←hK,fro_sq];simp only [sum_filter,ite_sum_zero];gcongr 2;simp only [cut,of_apply,ite_and];/-> i : ι;  a✝¹ : i ∈ univ;  j : ι;  a✝ : j ∈ univ  ⊢ sn Γ q ((if cl i = a then if cl j = b then cp A B z i j else 0 else 0) *ᵥ y) ^ 2 ≤ if cl i = a then if cl j = b then sn Γ q (A *ᵥ (diagonal fun x => z x i j) *ᵥ Bᵀ *ᵥ y) ^ 2 else 0 else 0 -/ split_ifs<;>simp [cp,sn,Matrix.mul_assoc]
    --> ⊢ ∑ l with cl l = a, ∑ r with cl r = b, qf (K q) ((diagonal fun x => z x l r) *ᵥ Bᵀ *ᵥ y) ≤ qf (G (↑a + ↑b) ⊙ K q) (Bᵀ *ᵥ y)
    · simp only [qf_sum,hadamard_apply,←hG,sum_mul,mul_sum,mulVec_diagonal,sum_comm (γ:=ι) (α:=S)];gcongr 4;/-> x✝¹ : S;  a✝³ : x✝¹ ∈ univ;  y : S;  a✝² : y ∈ univ;  x✝ : ι;  a✝¹ : x✝ ∈ {l | cl l = a};  x : ι;  a✝ : x ∈ {r | cl r = b}  ⊢ z x✝¹ x✝ x * (Bᵀ *ᵥ y✝) x✝¹ * K q x✝¹ y * (z y x✝ x * (Bᵀ *ᵥ y✝) y) ≤ (Bᵀ *ᵥ y✝) x✝¹ * (z x✝¹ x✝ x * z y x✝ x * K q x✝¹ y) * (Bᵀ *ᵥ y✝) y -/ linarith
  specialize h (a+b) (by omega);specialize c0 (a+b) (by omega)
  --> c0 : ∀ (f : ℕ) (q r : Fin 3), 0 ≤ cf c f (↑a + ↑b) ↑q ↑r ∧ cc c (↑a + ↑b) 2 1 = 0
  --> h : ∀ (q : Fin 3), qf (G (↑a + ↑b) ⊙ K q) (B 0) ≤ cf c 1 (↑a + ↑b) (↑q) 0 ^ 2 ∧ ∃ r, r ≠ 0 ∧ ∀ (y : D → ℝ), y 0 = 0 → qf (G (↑a + ↑b) ⊙ K q) (Bᵀ *ᵥ y) ≤ sn Γ r y ^ 2 * cc c (↑a + ↑b) ↑q ↑r ^ 2
  have E (q) := sq_le ((F q e0).trans (by simpa [e0] using! (h q).1)) (c0 1 q 0).1
  --> E : ∀ (q : Fin 3), fro (of fun l r => sn Γ q (cut cl (cp A B z) a b l r *ᵥ e0)) ≤ cf c 1 (↑a + ↑b) ↑q ↑0
  refine ⟨fun _ _=>(c0 ..).1,by simp [cT,cf,(c0 0 0 0).2],?_,fun q e=>by simpa [cT,cf,e] using E q,fun q y e=>?_⟩
  --> ⊢ nu f (of fun l r => cut cl (cp A B z) a b l r 0 0) ≤ cT c f a b 0 0
  · by_cases e:f=0∧a=1∧b=1
    --> e : f = 0 ∧ a = 1 ∧ b = 1
    · simp only [e,nu,↓reduceIte];convert! vv using 2;ext;simp [P1_dg,dg,cut,Matrix.sum_apply];/-> i✝ j✝ : ι  ⊢ (if ¬i✝ = 0 ∧ ¬j✝ = 0 then cp A B z i✝ j✝ else 0) 0 0 = if j✝ = 0 then 0 else if i✝ = 0 then 0 else ∑ x, A 0 x * B 0 x * z x i✝ j✝ -/ split_ifs<;>simp_all [cp,mul_apply,diagonal,mul_right_comm]
    --> e : ¬(f = 0 ∧ a = 1 ∧ b = 1)
    grw [nu_fro,show cT c f a b 0 0=cf c 1 (a+b) 0 0 by simp [cT,cf];clear*-e;grind];refine (sq_le ?_).trans (E 0);/-> ⊢ fro … ^ 2 ≤ fro (of fun l r => sn Γ 0 (cut cl (cp A B z) a b l r *ᵥ e0)) ^ 2 -/ simp [fro_sq,sn,e0]
  --> q : Fin 3;  y : D → ℝ;  e : y 0 = 0
  --> ⊢ fro (of fun l r => sn Γ q (cut cl (cp A B z) a b l r *ᵥ y)) ≤ ∑ r, cT c f a b q r * sn Γ r y
  obtain ⟨r,r0,h⟩:=(h q).2
  --> r : Fin 3;  r0 : r ≠ 0
  --> h : ∀ (y : D → ℝ), y 0 = 0 → qf (G (↑a + ↑b) ⊙ K q) (Bᵀ *ᵥ y) ≤ sn Γ r y ^ 2 * cc c (↑a + ↑b) ↑q ↑r ^ 2
  have p (r:Fin 3) := mul_nonneg (c0 f q r).1 (sn0 Γ r y)
  --> p : ∀ (r : Fin 3), 0 ≤ cf c f (↑a + ↑b) ↑q ↑r * sn Γ r y
  refine (sq_le ?_ (p r)).trans (single_le_sum (fun r _=>p r) (mem_univ r));grw [F,h y e];simp [cf,r0];/-> ⊢ sn Γ r y ^ 2 * cc c (↑a + ↑b) ↑q ↑r ^ 2 ≤ (cc c (↑a + ↑b) ↑q ↑r * sn Γ r y) ^ 2 -/ linarith
fins κ α β
def side (t:Ten α D) (X:D→ Mat κ κ) (s:D) : Mat (α×κ) (α×κ) := ∑k,(of fun l r=>t l r s k)⊗ₖX k
def chan (φ:Mat D D) (A:D→ Mat α α) (B:D→ Mat β β) := ∑s,∑t,φ s t•B t⊗ₖA s
lemma chan_maj [Zero α] [Zero β] {Γ f} {X:D→ Mat ι ι} {s:Ten α D} {t t':Ten β D} {φ ψ c0 c1 c2 c3} (e:∀l r,t' l r*ψ=φ*t l r) (h0:Sites Γ f (cp (vecMulVec e0 1) 1 X) c0) (h1:Sites Γ f (fun l r=>(s l r)ᵀ) c1) (h2:Sites Γ f t' c2) (h3:Sites Γ f (cp ψ (vecMulVec e0 1) X) c3) :
    Maj f (chan φ (side s X) (side t X)) (Prod.map (Prod.map cl cl) (Prod.map cl cl)) (of fun a b=>(c0 a.2.2 b.2.2*c1 a.2.1 b.2.1*c2 a.1.1 b.1.1*c3 a.1.2 b.1.2) 0 0) := fun a b=>by
  --> ⊢ nu f (msk (fun x => Prod.map (Prod.map cl cl) (Prod.map cl cl) x = a) (fun x => Prod.map (Prod.map cl cl) (Prod.map cl cl) x = b) (chan φ (side s X) (side t X))) ≤ of (fun a b => (c0 a.2.2 b.2.2 * c1 a.2.1 b.2.1 * c2 a.1.1 b.1.1 * c3 a.1.2 b.1.2) 0 0) a b
  convert! ((((Bds.start.step h0).step h1).step h2).step h3).maj.eqv (D:=(β×ι)×α×ι) ⟨fun i=>(i.1.2,i.1.1,i.2.1,i.2.2,()),fun i=>((i.2.1,i.1),i.2.2.1,i.2.2.2.1),fun _=>rfl,fun _=>rfl⟩ (a.1.2,a.1.1,a.2.1,a.2.2,()) (b.1.2,b.1.1,b.2.1,b.2.2,()) using 1
  swap;simp [-single_vecMul];/-> ⊢ … = (e0 ᵥ* (c0 a.2.2 b.2.2 * c1 a.2.1 b.2.1 * c2 a.1.1 b.1.1 * c3 a.1.2 b.1.2)) 0 -/ simp [e0]
  congr 1;ext i j;refine if_congr (by simp [Prod.ext_iff];tauto) ?_ rfl
  --> i j : (β × ι) × α × ι  ⊢ (long)
  have a (l r) : cp (vecMulVec e0 1) 1 X l r=vecMulVec e0 (X · l r)∧cp ψ (vecMulVec e0 1) X l r=ψ*vecMulVec (X · l r) e0 := by constructor<;>ext<;>simp [cp,mul_apply,vecMulVec,diagonal,mul_assoc,one_apply]
  trans (s i.2.1 j.2.1*ᵥ(X · i.2.2 j.2.2))⬝ᵥφ*ᵥt i.1.1 j.1.1*ᵥ(X · i.1.2 j.1.2)
  --> ⊢ chan φ (side s X) (side t X) i j = (s i.2.1 j.2.1 *ᵥ fun x => X x i.2.2 j.2.2) ⬝ᵥ φ *ᵥ t i.1.1 j.1.1 *ᵥ fun x => X x i.1.2 j.1.2
  · rw [chan,Matrix.sum_apply,dotProduct];congr! 1;rw [Matrix.sum_apply,mulVec.eq_1 φ,dotProduct,mul_sum];congr! 1;simp [-mulVec_mulVec,side,mulVec,dotProduct,Matrix.sum_apply];/-> x✝¹ : D;  a✝¹ : x✝¹ ∈ univ;  x✝ : D;  a✝ : x✝ ∈ univ  ⊢ φ x✝¹ x✝ * ((∑ c, t i.1.1 j.1.1 x✝ c * X c i.1.2 j.1.2) * ∑ c, s i.2.1 j.2.1 x✝¹ c * X c i.2.2 j.2.2) = (∑ x, s i.2.1 j.2.1 x✝¹ x * X x i.2.2 j.2.2) * (φ x✝¹ x✝ * ∑ x, t i.1.1 j.1.1 x✝ x * X x i.1.2 j.1.2) -/ ring
  · rw [mulVec_mulVec,←e];simp [-vecMul_vecMul,-vecMulVec_one,a,←vecMul_vecMul,vecMul_vecMulVec,dotProduct_mulVec,vecMul_transpose]
lemma sites_one [Zero α] [Unique α] (Γ:_→ Mat D D) (f) : Sites Γ f (fun _ _:α=>1) fun a b=>if a=0∧b=0 then 1 else 0 := fun a b=>by
  --> ⊢ Site Γ f (cut cl (fun x x_1 => 1) a b) ((fun a b => if a = 0 ∧ b = 0 then 1 else 0) a b)
  have F (x:ℝ) : fro (of fun _ _:α=>x)=|x| := by simp [←sq_eq_sq₀ (fro0 _) (abs_nonneg _),fro_sq]
  --> F : ∀ (x : ℝ), fro (of fun x_1 x_2 => x) = |x|
  unfold cut;simp only [fun i:α=>(cl0 i).1.2 (Subsingleton.elim ..),eq_comm (a:=(0:Fin 2))]
  --> ⊢ Site Γ f (fun i j => if a = 0 ∧ b = 0 then 1 else 0) (if a = 0 ∧ b = 0 then 1 else 0)
  split<;>constructor<;>(try grw [nu_fro])<;>simp +contextual [F,one_apply,abs_of_nonneg (sn0 ..)]<;>simp +contextual [sn,P1_ap,ite_nonneg]
end TN

end
end

section -- Hil



open Finset Matrix Kronecker Numerics
noncomputable section
namespace TN
macro "memo" xs:(ppSpace colGt ident)* : command => return ⟨Lean.mkNullNode (←xs.mapM fun x=>let n s:=Lean.mkIdent ((`Numerics++x.getId).appendAfter s)
  `(theorem $(Lean.mkIdent (x.getId.appendAfter "_eq")) (t w i j) : $(n "") t w i j=$(n "F") t w i j := by simp +contextual [$(n ""):ident,$(n "T"):ident,dm,Nat.mod_eq_of_lt]))⟩
memo met mem thin thinH half halfH both bothH stat xrow xgr thinD mte nul hor low
lemma low_tri (t w i j) : low t w (max i j) (min i j)=∑k∈range (rk w),thin (t+3) w i k*thin (t+3) w j k := by
  rw [low_eq,lowF,if_neg min_le_max.not_gt];/-> ⊢ ∑ k ∈ range (rk w), thin (t + 3) w (max i j) k * thin (t + 3) w (min i j) k = … -/ obtain h|h:=le_total i j<;>simp [h,mul_comm]
attribute [simp] met_eq metF lv
lemma tri (w i j) : mem 0 w (max i j) (min i j)=∑k∈range (dim w 6),met 0 w i k*lv w 3 k*met 0 w j k∧xgr 0 w (max i j) (min i j)=∑k∈range (dim w 8),xrow 0 w i k*xrow 0 w j k := by
  simp only [mem_eq,memF,xgr_eq,xgrF,mte_eq,mteF,if_neg min_le_max.not_gt];/-> ⊢ ∑ x ∈ range (dim w 6), met 0 w (max i j) x * lv w 3 x * met 0 w (min i j) x = … ∧ ∑ k ∈ range (dim w 8), xrow 0 w (max i j) k * xrow 0 w (min i j) k = … -/ obtain h|h:=le_total i j<;>simp [h]<;>constructor<;>congr! 1<;>ring
fins ι κ α β D S O
variable [Unique O]
def ap (L:Mat S D) (X:D→ Mat ι κ) (i) := ∑j,L i j•X j
lemma ap_ap (A:Mat S D) (L:Mat D D) (X:D→ Mat ι κ) : ap A (ap L X)=ap (A*L) X := by
  funext i;simp only [ap,mul_apply,smul_sum,sum_smul,mul_smul];/-> i : S  ⊢ ∑ j, ∑ x, A i j • L j x • X x = ∑ x, ∑ x_1, A i x_1 • L x_1 x • X x -/ exact sum_comm
@[simp] lemma ap_apply (L:Mat S D) (X:D→ Mat ι κ) (i l r) : ap L X i l r=∑j,L i j*X j l r := Matrix.sum_apply ..
def st (O:Type) (X:D→ Mat ι κ) : Mat (D×ι) (O×κ) := of fun i r=>X i.1 i.2 r.2
section
variable (A:Mat D S) (B:Mat S α) (M:Mat ι κ) (N:Mat κ β) (X:S→ Mat ι κ) {γ:Type}
@[simp] lemma mx_T : (mx (K:=ι) A)ᵀ=mx Aᵀ∧(cm (D:=ι) A)ᵀ=cm Aᵀ := by simp [mx,cm,←kroneckerMap_transpose]
@[simp] lemma bd_T : bd (fun i=>(X i)ᵀ)=(bd X)ᵀ := by ext;simp [bd];/-> i✝ : S × κ;  j✝ : S × ι  ⊢ (if i✝.1 = j✝.1 then X i✝.1 j✝.2 i✝.2 else 0) = if j✝.1 = i✝.1 then X j✝.1 j✝.2 i✝.2 else 0 -/ grind
@[simp] lemma mx_one : mx (K:=ι) (1:Mat D D)=1∧cm (D:=ι) (1:Mat D D)=1 := by simp [mx,cm]
@[simp] lemma mx_mx : mx (K:=ι) A*mx (K:=ι) B=mx (A*B)∧cm (D:=ι) A*cm (D:=ι) B=cm (A*B) := by simp [mx,cm,←mul_kronecker_mul]
@[simp] lemma cm_mx : cm (D:=D) M*mx (K:=κ) A=mx (K:=ι) A*cm (D:=S) M := by simp [mx,cm,←mul_kronecker_mul]
lemma kron_eq : A⊗ₖM=mx (K:=ι) A*cm (D:=S) M := by simp [mx,cm,←mul_kronecker_mul]
@[simp] lemma mx_mx' : (∀Z:Mat (α×ι) γ,mx (K:=ι) A*(mx (K:=ι) B*Z)=mx (K:=ι) (A*B)*Z)∧∀Z:Mat (ι×α) γ,cm (D:=ι) A*(cm (D:=ι) B*Z)=cm (D:=ι) (A*B)*Z := by simp [←Matrix.mul_assoc]
@[simp] lemma cm_mx' (Z:Mat (S×κ) γ) : cm (D:=D) M*(mx (K:=κ) A*Z)=mx (K:=ι) A*(cm (D:=S) M*Z) := by simp [←Matrix.mul_assoc]
lemma mx_ap (Z:Mat (S×ι) γ) (i j) : (mx (K:=ι) A*Z) i j=∑s,A i.1 s*Z (s,i.2) j := by simp [mul_apply,mx,Fintype.sum_prod_type,one_apply]
lemma bd_ap (Z:Mat (S×κ) γ) (i j) : (bd X*Z) i j=∑r,X i.1 i.2 r*Z (i.1,r) j := by simp [mul_apply,bd,Fintype.sum_prod_type]
lemma cm_ap (Z:Mat (S×κ) γ) (i j) : (cm (D:=S) M*Z) i j=∑r,M i.2 r*Z (i.1,r) j := by rw [←bd_cm,bd_ap]
lemma st_ap : st O (ap A X)=mx (K:=ι) A*st O X := by ext;/-> i✝ : D × ι;  j✝ : O × κ  ⊢ st O (ap A X) i✝ j✝ = (mx A * st O X) i✝ j✝ -/ simp [mx_ap,st]
lemma st_eq : st O X=bd X*mx (K:=κ) (of fun (_:S) (_:O)=>1) := by ext;/-> i✝ : S × ι;  j✝ : O × κ  ⊢ st O X i✝ j✝ = (bd X * mx (of fun x x_1 => 1)) i✝ j✝ -/ simp [bd_ap,st,mx,one_apply]
lemma bd_bd (Y:S→ Mat κ β) : bd X*bd Y=bd fun s=>X s*Y s := by ext;rw [bd_ap];/-> i✝ : S × ι;  j✝ : S × β  ⊢ ∑ r, X i✝.1 i✝.2 r * bd Y (i✝.1, r) j✝ = bd (fun s => X s * Y s) i✝ j✝ -/ simp [bd,mul_apply]
lemma mx_dg (d:S→ℝ) : mx (K:=ι) (diagonal d)=bd (d ·•1) := by ext;/-> i✝ j✝ : S × ι  ⊢ mx (diagonal d) i✝ j✝ = bd (fun x => d x • 1) i✝ j✝ -/ simp [bd,mx,diagonal]
lemma ip_had (B:Mat D S) (N) (h:bd X=N) : let F:=mx (K:=ι) A*N*mx (K:=κ) Bᵀ;let x:=N*mx (K:=κ) (of fun (_:S) (_:O)=>1);ip F F=ip x (mx (K:=ι) ((Aᵀ*A)⊙(Bᵀ*B))*x) := by
  subst h;intro F x;trans ip (bd X) (mx (K:=ι) (Aᵀ*A)*(bd X*mx (K:=κ) (Bᵀ*B)ᵀ))
  --> F : Matrix (D × ι) (D × κ) ℝ;  x : Matrix (S × ι) (O × κ) ℝ
  --> ⊢ ip F F = ip (bd X) (mx (Aᵀ * A) * (bd X * mx (Bᵀ * B)ᵀ))
  · simp [F,ip,Matrix.mul_assoc,trace_mul_comm (mx B)]
  --> F : Matrix (D × ι) (D × κ) ℝ;  x : Matrix (S × ι) (O × κ) ℝ
  --> ⊢ ip (bd X) (mx (Aᵀ * A) * (bd X * mx (Bᵀ * B)ᵀ)) = ip x (mx ((Aᵀ * A) ⊙ (Bᵀ * B)) * x)
  generalize Aᵀ*A=P,Bᵀ*B=Q;simp only [x,←st_eq,ip_sum,mx_ap,bd_ap];simp [bd,mx,st,one_apply,Fintype.sum_prod_type];congr! 5;/-> P Q : Matrix S S ℝ;  x✝³ : S;  a✝³ : x✝³ ∈ univ;  x✝² : ι;  a✝² : x✝² ∈ univ;  x✝¹ : κ;  a✝¹ : x✝¹ ∈ univ;  x✝ : S;  a✝ : x✝ ∈ univ  ⊢ P x✝³ x✝ * (X x✝ x✝² x✝¹ * Q x✝³ x✝) = P x✝³ x✝ * Q x✝³ x✝ * X x✝ x✝² x✝¹ -/ ring
end
lemma sum_cl [Zero ι] (a) (f:ι→ℝ) : ∑i with cl i=a,f i=if a=0 then f 0 else ∑i,f i-f 0 := by fin_cases a<;>simp [filter_eq',filter_ne']
variable (w:ℕ)
def mm := lm w 9 0 0 6 6
abbrev et := ld w 3 6
abbrev gv := lk w 5 0 6 7
abbrev gh := lk w 7 0 6 7
def uu (i:Fi w 6) := lv w 15 i
def qq (i:Fi w 6) := qv w i
def UU (q) := of fun (i:Fi w 6) (k:Fin (rk w))=>gU w q i k
def lt (a n m) (i:Fi w n) := lm w a 0 i 8 m
def kM (t) := of fun (i:Fi w 6) (s:Fi w 7)=>kf t w 0 (i/dim w 3) (s/dim w 5)*kf t w 1 (i%dim w 3) (s%dim w 5)
abbrev nM {n} (f:ℕ→ℕ→ℝ) := of fun i j:Fin n=>f i j
def zB (G:Mat D (Fi w 7)) (s:Fi w 7) := lv w 2 s•vecMulVec (G · s) (G · s)
variable {w}
@[simp] lemma ld_T (a n) : (ld w a n)ᵀ=ld w a n := diagonal_transpose _
@[simp] lemma et_uu : et w*ᵥuu w=qq w := funext (mulVec_diagonal _ _)
@[simp] lemma kM1 : kM w 1=gv w∧kM w 2=gv w := ⟨rfl,rfl⟩
lemma sum_dm {n} (a b) (h:n=a*b) (f:ℕ→ℝ) : ∑i:Fin n,f i=∑i:Fin a,∑j:Fin b,f (i*b+j) := by rw [←sum_range,h,sum_mul_rg];/-> ⊢ ∑ i ∈ range a, ∑ j ∈ range b, f (i * b + j) = ∑ i, ∑ j, f (↑i * b + ↑j) -/ simp [sum_range]
lemma krons (t j) (s:Fi w 7) : thin t w s j=∑i,kM w (t%3) i s*thinS t w i j∧half t w s j=∑i,kM w (t%3) i s*halfS t w i j∧both t w s j=∑i,kM w (t%3) i s*bothS t w i j := by
  have (f:ℕ→ℝ) : ∑i,kM w (t%3) i s*f i=_ := sum_dm (dim w 2) (dim w 3) rfl fun i=>kf _ w 0 (i/dim w 3) _*kf _ w 1 (i%dim w 3) _*f i
  --> this : ∀ (f : ℕ → ℝ), ∑ i, kM w (t % 3) i s * f ↑i = ∑ i, ∑ j, kf (t % 3) w 0 ((↑i * dim w 3 + ↑j) / dim w 3) (↑s / dim w 5) * kf (t % 3) w 1 ((↑i * dim w 3 + ↑j) % dim w 3) (↑s % dim w 5) * f (↑i * dim w 3 + ↑j)
  rw [this (thinS t w · j),this (halfS t w · j),this (bothS t w · j)]
  simp [thin_eq,thinF,thinH_eq,thinHF,half_eq,halfF,halfH_eq,halfHF,both_eq,bothF,bothH_eq,bothHF,sum_range,mul_sum,mul_assoc,dm (s.1.mod_lt (NeZero.pos (dim w 5)))]
lemma both01 : nM (both 0 w)=(et w*kM w 0)ᵀ*(mm w)ᵀ*(et w*kM w 0)∧nM (both 1 w)=(gv w)ᵀ*(mm w)ᵀ*gv w := by
  constructor<;>ext<;>rw [Matrix.mul_assoc]<;>simp [-transpose_mul,krons,bothS,halfS,mul_apply (M:=_ᵀ),ld,mm,lm,mul_sum,sum_mul]<;>congr! 2<;>ring
lemma psd_qf {n f} (h:psd n f) (x:Fin n→ℝ) (A) (e:∀i j:Fin n,A i j=f i j) : 0≤ qf A x := by
  simpa [←e] using! psd_en (ι:=Fin n) h (by simp) x
lemma sgn_abs {a b:ℝ} (h:∀s<2,0≤ b-sgn s*a) : |a|≤ b := by simp [Nat.forall_lt_succ_right,-Order.lt_two_iff,sgn] at h;/-> h : a ≤ b ∧ -a ≤ b -/ grind
lemma psd_op [Zero ι] [Enc ι] {n c} {f:ℕ→ℕ→ℝ} (h:∀s<2,psd n fun i j=>(if i=j then c else 0)-sgn s*if i=0∨j=0 then 0 else f i j) (c0:0< c) {A:Mat ι ι} (s:Aᵀ=A) (e:∀i j,f (en i) (en j)=A i j) (k:sz ι=n:=by simp) (z:en (0:ι)=0:=by simp) : opn (P1*A*P1)≤ c :=
  opn_qf (by simp [s,mul_assoc]) c0 fun x=>sgn_abs fun s l=>by
    --> ⊢ 0 ≤ c * nr x ^ 2 - sgn s * qf (P1 * A * P1) x
    have : Le 0 (c•1-sgn s•(P1*A*P1)) := by
      convert psd_en (h s l) k;ext;simp [e,Enc.inj.eq_iff,Enc.inj.eq_iff' z,P1_dg,dg,one_apply];/-> i✝ j✝ : ι  ⊢ (if j✝ = 0 then 0 else if i✝ = 0 then 0 else sgn s * A i✝ j✝) = if i✝ = 0 ∨ j✝ = 0 then 0 else sgn s * A i✝ j✝ -/ split_ifs<;>tauto
    simpa using (le_qf ..).1 this x
def Gam (L:Mat (Fi w 6) (Fi w 6)) (q:Fin 3) := L*UU w q*(L*UU w q)ᵀ+gy w q•1
variable [Fact Facts] (hw:w<10)
include hw

lemma ones (n) (i:Fi w n) (h:dim w n≤ dim w 6+dim w 7+dim w 8:=by omega) : leaf w 0 0 0 i 0=1∧leaf w 0 0 0 0 i=1 := (Fa.signs w hw).2.1 _ (by omega)
lemma eqs : lt w 11 7 8=ap (et w*gv w)ᵀ (lt w 10 6 8)∧(lt w 14 7 8=ap (et w*gh w)ᵀ (lt w 13 6 8)∧lt w 29 7 8=ap (et w*gh w)ᵀ (lt w 20 6 8))∧(∀i l r,lt w 10 6 8 i r l=lt w 10 6 8 i l r)∧
    (∀i j:Fi w 6,leaf w 17 0 0 i j=∑l,∑r,lt w 10 6 8 i l r*lt w 10 6 8 j l r)∧∀l r:Fi w 8,leaf w 16 0 0 l r=∑i,qq w i*lt w 10 6 8 i l r := by
  have o (i) := (ones hw 8 i).2;run_eqs
  --> o : ∀ (i : Fi w 8), leaf w 0 0 0 0 ↑i = 1;  h35 : Rep w 35 1 8 1 (cV (dim w 8) (dim w 1)) 1
  --> h36 : Rep w 36 7 8 1 (cV (dim w 8) (dim w 1)) (mx (lm w 0 0 0 7 1) * 1)
  --> h37 : Rep w 37 7 8 1 (cV (dim w 8) (dim w 1)) ((bd fun i => lm w 29 0 (↑i * 1) 8 8) * (mx (lm w 0 0 0 7 1) * 1))
  --> h38 : Rep w 38 6 8 1 (cV (dim w 8) (dim w 1)) (mx (lm w 0 0 0 6 1) * 1)
  --> h39 : Rep w 39 6 8 1 (cV (dim w 8) (dim w 1)) ((bd fun i => lm w 20 0 (↑i * 1) 8 8) * (mx (lm w 0 0 0 6 1) * 1))
  --> h40 : Rep w 40 6 8 1 (cV (dim w 8) (dim w 1)) (mx (ld w 3 6) * ((bd fun i => lm w 20 0 (↑i * 1) 8 8) * (mx (lm w 0 0 0 6 1) * 1)))
  --> h42 : Rep w 42 7 8 1 (cV (dim w 8) (dim w 1)) (mx (lk w 7 1 7 6) * (mx (ld w 3 6) * ((bd fun i => lm w 20 0 (↑i * 1) 8 8) * (mx (lm w 0 0 0 6 1) * 1))))
  --> h43 : Rep w 43 7 8 1 (cV (dim w 8) (dim w 1)) (MA.lf w 0 0 0 0 0 • ((bd fun i => lm w 29 0 (↑i * 1) 8 8) * (mx (lm w 0 0 0 7 1) * 1)) - mx (lk w 7 1 7 6) * (mx (ld w 3 6) * ((bd fun i => lm w 20 0 (↑i * 1) 8 8) * (mx (lm w 0 0 0 6 1) * 1))))
  --> uh : MA.lf w 0 0 0 0 0 • ((bd fun i => lm w 29 0 (↑i * 1) 8 8) * (mx (lm w 0 0 0 7 1) * 1)) - mx (lk w 7 1 7 6) * (mx (ld w 3 6) * ((bd fun i => lm w 20 0 (↑i * 1) 8 8) * (mx (lm w 0 0 0 6 1) * 1))) = 0
  --> h44 : Rep w 44 7 8 1 (cV (dim w 8) (dim w 1)) ((bd fun i => lm w 11 0 (↑i * 1) 8 8) * (mx (lm w 0 0 0 7 1) * 1))
  --> h45 : Rep w 45 6 8 1 (cV (dim w 8) (dim w 1)) ((bd fun i => lm w 10 0 (↑i * 1) 8 8) * (mx (lm w 0 0 0 6 1) * 1))
  --> h46 : Rep w 46 6 8 1 (cV (dim w 8) (dim w 1)) (mx (ld w 3 6) * ((bd fun i => lm w 10 0 (↑i * 1) 8 8) * (mx (lm w 0 0 0 6 1) * 1)))
  --> h48 : Rep w 48 7 8 1 (cV (dim w 8) (dim w 1)) (mx (lk w 5 1 7 6) * (mx (ld w 3 6) * ((bd fun i => lm w 10 0 (↑i * 1) 8 8) * (mx (lm w 0 0 0 6 1) * 1))))
  --> h49 : Rep w 49 7 8 1 (cV (dim w 8) (dim w 1)) (MA.lf w 0 0 0 0 0 • ((bd fun i => lm w 11 0 (↑i * 1) 8 8) * (mx (lm w 0 0 0 7 1) * 1)) - mx (lk w 5 1 7 6) * (mx (ld w 3 6) * ((bd fun i => lm w 10 0 (↑i * 1) 8 8) * (mx (lm w 0 0 0 6 1) * 1))))
  --> xv : MA.lf w 0 0 0 0 0 • ((bd fun i => lm w 11 0 (↑i * 1) 8 8) * (mx (lm w 0 0 0 7 1) * 1)) - mx (lk w 5 1 7 6) * (mx (ld w 3 6) * ((bd fun i => lm w 10 0 (↑i * 1) 8 8) * (mx (lm w 0 0 0 6 1) * 1))) = 0
  --> h50 : Rep w 50 6 8 1 (cV (dim w 8) (dim w 1)) ((bd fun i => lm w 10 1 (↑i * 1) 8 8) * (mx (lm w 0 0 0 6 1) * 1))
  --> h51 : Rep w 51 6 8 1 (cV (dim w 8) (dim w 1)) (MA.lf w 0 0 0 0 0 • ((bd fun i => lm w 10 1 (↑i * 1) 8 8) * (mx (lm w 0 0 0 6 1) * 1)) - (bd fun i => lm w 10 0 (↑i * 1) 8 8) * (mx (lm w 0 0 0 6 1) * 1))
  --> xs : MA.lf w 0 0 0 0 0 • ((bd fun i => lm w 10 1 (↑i * 1) 8 8) * (mx (lm w 0 0 0 6 1) * 1)) - (bd fun i => lm w 10 0 (↑i * 1) 8 8) * (mx (lm w 0 0 0 6 1) * 1) = 0
  --> h52 : Rep w 52 1 8 1 (cV (dim w 8) (dim w 1)) ((bd fun i => lm w 16 0 (↑i * 0) 8 8) * 1)
  --> h53 : Rep w 53 1 8 1 (cV (dim w 8) (dim w 1)) (mx (lm w 15 1 0 1 6) * (mx (ld w 3 6) * ((bd fun i => lm w 10 0 (↑i * 1) 8 8) * (mx (lm w 0 0 0 6 1) * 1))))
  --> h54 : Rep w 54 1 8 1 (cV (dim w 8) (dim w 1)) (MA.lf w 0 0 0 0 0 • ((bd fun i => lm w 16 0 (↑i * 0) 8 8) * 1) - mx (lm w 15 1 0 1 6) * (mx (ld w 3 6) * ((bd fun i => lm w 10 0 (↑i * 1) 8 8) * (mx (lm w 0 0 0 6 1) * 1))))
  --> x0 : MA.lf w 0 0 0 0 0 • ((bd fun i => lm w 16 0 (↑i * 0) 8 8) * 1) - mx (lm w 15 1 0 1 6) * (mx (ld w 3 6) * ((bd fun i => lm w 10 0 (↑i * 1) 8 8) * (mx (lm w 0 0 0 6 1) * 1))) = 0
  --> h55 : Rep w 55 6 1 1 (cV (dim w 6) (dim w 1)) 1
  --> h56 : Rep w 56 8 8 1 (cV (dim w 6) (dim w 1)) (lb w 10 0 8 8 6 * 1)
  --> h58 : Rep w 58 6 1 1 (cV (dim w 6) (dim w 1)) (mx (lm w 17 0 0 6 6) * 1)
  --> h59 : Rep w 59 6 1 1 (cV (dim w 6) (dim w 1)) ((lb w 10 0 8 8 6)ᵀ * (lb w 10 0 8 8 6 * 1))
  --> h60 : Rep w 60 6 1 1 (cV (dim w 6) (dim w 1)) (MA.lf w 0 0 0 0 0 • (mx (lm w 17 0 0 6 6) * 1) - (lb w 10 0 8 8 6)ᵀ * (lb w 10 0 8 8 6 * 1))
  --> gr : MA.lf w 0 0 0 0 0 • (mx (lm w 17 0 0 6 6) * 1) - (lb w 10 0 8 8 6)ᵀ * (lb w 10 0 8 8 6 * 1) = 0
  --> h61 : Rep w 61 1 8 1 (cV (dim w 8) (dim w 1)) 1
  --> h62 : Rep w 62 7 8 1 (cV (dim w 8) (dim w 1)) (mx (lm w 0 0 0 7 1) * 1)
  --> h63 : Rep w 63 7 8 1 (cV (dim w 8) (dim w 1)) ((bd fun i => lm w 14 0 (↑i * 1) 8 8) * (mx (lm w 0 0 0 7 1) * 1))
  --> h64 : Rep w 64 6 8 1 (cV (dim w 8) (dim w 1)) (mx (lm w 0 0 0 6 1) * 1)
  --> h65 : Rep w 65 6 8 1 (cV (dim w 8) (dim w 1)) ((bd fun i => lm w 13 0 (↑i * 1) 8 8) * (mx (lm w 0 0 0 6 1) * 1))
  --> h66 : Rep w 66 6 8 1 (cV (dim w 8) (dim w 1)) (mx (ld w 3 6) * ((bd fun i => lm w 13 0 (↑i * 1) 8 8) * (mx (lm w 0 0 0 6 1) * 1)))
  --> h68 : Rep w 68 7 8 1 (cV (dim w 8) (dim w 1)) (mx (lk w 7 1 7 6) * (mx (ld w 3 6) * ((bd fun i => lm w 13 0 (↑i * 1) 8 8) * (mx (lm w 0 0 0 6 1) * 1))))
  --> h69 : Rep w 69 7 8 1 (cV (dim w 8) (dim w 1)) (MA.lf w 0 0 0 0 0 • ((bd fun i => lm w 14 0 (↑i * 1) 8 8) * (mx (lm w 0 0 0 7 1) * 1)) - mx (lk w 7 1 7 6) * (mx (ld w 3 6) * ((bd fun i => lm w 13 0 (↑i * 1) 8 8) * (mx (lm w 0 0 0 6 1) * 1))))
  --> yh : MA.lf w 0 0 0 0 0 • ((bd fun i => lm w 14 0 (↑i * 1) 8 8) * (mx (lm w 0 0 0 7 1) * 1)) - mx (lk w 7 1 7 6) * (mx (ld w 3 6) * ((bd fun i => lm w 13 0 (↑i * 1) 8 8) * (mx (lm w 0 0 0 6 1) * 1))) = 0
  rw [show MA.lf w 0 0 0 0 0=1 from o 0,one_smul,sub_eq_zero,←Matrix.ext_iff] at xv yh uh xs gr x0
  --> uh : ∀ (i : Fi w 7 × Fi w 8) (j : Fi w 1 × Fi w 8), … i j = (mx (lk w 7 1 7 6) * …) i j
  --> xv : ∀ (i : Fi w 7 × Fi w 8) (j : Fi w 1 × Fi w 8), … i j = (mx (lk w 5 1 7 6) * …) i j
  --> xs : ∀ (i : Fi w 6 × Fi w 8) (j : Fi w 1 × Fi w 8), … i j = (… * (mx (lm w 0 0 0 6 1) * 1)) i j
  --> x0 : ∀ (i j : Fi w 1 × Fi w 8), … i j = (mx (lm w 15 1 0 1 6) * …) i j
  --> gr : ∀ (i j : Fi w 6 × Fi w 1), (mx (lm w 17 0 0 6 6) * 1) i j = ((lb w 10 0 8 8 6)ᵀ * (lb w 10 0 8 8 6 * 1)) i j
  --> yh : ∀ (i : Fi w 7 × Fi w 8) (j : Fi w 1 × Fi w 8), … i j = (mx (lk w 7 1 7 6) * …) i j
  clear*-hw xv yh uh xs gr x0;have o (i) := (ones hw 6 i).1;have p (i) := (ones hw 7 i).1
  --> o : ∀ (i : Fi w 6), leaf w 0 0 0 (↑i) 0 = 1;  p : ∀ (i : Fi w 7), leaf w 0 0 0 (↑i) 0 = 1
  simp only [Matrix.mul_one,bd_ap,mx_ap,lm1,(lm1 (i:=0)).2] at xv yh uh xs gr x0
  --> xv : ∀ (i : Fi w 7 × Fi w 8) (j : Fi w 1 × Fi w 8), ∑ r, lm w 11 0 (↑i.1 * 1) 8 8 i.2 r * mx (lm w 0 0 0 7 1) (i.1, r) j = ∑ x, (lk w 5 0 6 7)ᵀ i.1 x * ∑ x_1, ld w 3 6 x x_1 * ∑ x, lm w 10 0 (↑x_1 * 1) 8 8 i.2 x * mx (lm w 0 0 0 6 1) (x_1, x) j
  --> yh : ∀ (i : Fi w 7 × Fi w 8) (j : Fi w 1 × Fi w 8), ∑ r, lm w 14 0 (↑i.1 * 1) 8 8 i.2 r * mx (lm w 0 0 0 7 1) (i.1, r) j = ∑ x, (lk w 7 0 6 7)ᵀ i.1 x * ∑ x_1, ld w 3 6 x x_1 * ∑ x, lm w 13 0 (↑x_1 * 1) 8 8 i.2 x * mx (lm w 0 0 0 6 1) (x_1, x) j
  --> uh : ∀ (i : Fi w 7 × Fi w 8) (j : Fi w 1 × Fi w 8), ∑ r, lm w 29 0 (↑i.1 * 1) 8 8 i.2 r * mx (lm w 0 0 0 7 1) (i.1, r) j = ∑ x, (lk w 7 0 6 7)ᵀ i.1 x * ∑ x_1, ld w 3 6 x x_1 * ∑ x, lm w 20 0 (↑x_1 * 1) 8 8 i.2 x * mx (lm w 0 0 0 6 1) (x_1, x) j
  --> xs : ∀ (i : Fi w 6 × Fi w 8) (j : Fi w 1 × Fi w 8), ∑ r, (lm w 10 0 (↑i.1 * 1) 8 8)ᵀ i.2 r * mx (lm w 0 0 0 6 1) (i.1, r) j = ∑ r, lm w 10 0 (↑i.1 * 1) 8 8 i.2 r * mx (lm w 0 0 0 6 1) (i.1, r) j
  --> gr : ∀ (i j : Fi w 6 × Fi w 1), ∑ s, lm w 17 0 0 6 6 i.1 s * 1 (s, i.2) j = ((lb w 10 0 8 8 6)ᵀ * lb w 10 0 8 8 6) i j
  --> x0 : ∀ (i j : Fi w 1 × Fi w 8), ∑ r, lm w 16 0 (↑i.1 * 0) 8 8 i.2 r * 1 (i.1, r) j = ∑ x, (lm w 15 0 0 6 1)ᵀ i.1 x * ∑ x_1, ld w 3 6 x x_1 * ∑ x, lm w 10 0 (↑x_1 * 1) 8 8 i.2 x * mx (lm w 0 0 0 6 1) (x_1, x) j
  simp [mul_apply,lb,mx,lm,ld,diagonal,Fintype.sum_prod_type,Unique.forall_iff,one_apply,eq_iff_true_of_subsingleton,o,p] at xv yh uh xs gr x0
  --> xv : ∀ (a : Fi w 7) (b b_1 : Fi w 8), leaf w 11 0 ↑a ↑b ↑b_1 = ∑ x, lk w 5 0 6 7 x a * (leaf w 3 0 0 (↑x) 0 * leaf w 10 0 ↑x ↑b ↑b_1)
  --> yh : ∀ (a : Fi w 7) (b b_1 : Fi w 8), MA.lf w 14 0 ↑a ↑b ↑b_1 = ∑ x, lk w 7 0 6 7 x a * (leaf w 3 0 0 (↑x) 0 * MA.lf w 13 0 ↑x ↑b ↑b_1)
  --> uh : ∀ (a : Fi w 7) (b b_1 : Fi w 8), MA.lf w 29 0 ↑a ↑b ↑b_1 = ∑ x, lk w 7 0 6 7 x a * (leaf w 3 0 0 (↑x) 0 * MA.lf w 20 0 ↑x ↑b ↑b_1)
  --> xs : ∀ (a : Fi w 6) (b b_1 : Fi w 8), leaf w 10 0 ↑a ↑b_1 ↑b = leaf w 10 0 ↑a ↑b ↑b_1
  --> gr : ∀ (a a_1 : Fi w 6), leaf w 17 0 0 ↑a ↑a_1 = ∑ x, ∑ x_1, leaf w 10 0 ↑a ↑x ↑x_1 * leaf w 10 0 ↑a_1 ↑x ↑x_1
  --> x0 : ∀ (b b_1 : Fi w 8), leaf w 16 0 0 ↑b ↑b_1 = ∑ x, leaf w 15 0 0 (↑x) 0 * (leaf w 3 0 0 (↑x) 0 * leaf w 10 0 ↑x ↑b ↑b_1)
  refine ⟨?_,?_,fun _ _ _=>xs ..,gr,?_⟩<;>simp [funext_iff,←Matrix.ext_iff,lt,lm,ld,qq,qv,xv,yh,uh,x0,mul_comm,mul_left_comm,mul_assoc]
lemma mm_T : (mm w)ᵀ=mm w := by ext i j;/-> i j : Fi w 6  ⊢ (mm w)ᵀ i j = mm w i j -/ simpa using! ((Fa.frame w hw).1 i i.2).2.2 j j.2
lemma frame : ∃L J,Frame (mm w) (et w) L J (uu w) (kap w) := by
  obtain ⟨a,b,c,-⟩:=Fa.frame w hw;have p:=Fa.psd1 (w/5) (by omega) (w%5) (by omega);rw [Nat.div_add_mod] at p
  --> a : ∀ i < dim w 6, lv w 3 i * lv w 3 i = 1 ∧ ∑ j ∈ range (dim w 6), met 0 w i j * lv w 15 j = qv w i ∧ ∀ j < dim w 6, met 0 w j i = met 0 w i j
  --> b : ∑ i ∈ range (dim w 6), lv w 15 i * qv w i = 1;  c : 0 < kap w
  --> p : (psd (dim w 6) fun i j => form 1 w i j + form 0 w i j - if i = j then 1e-6 else 0) ∧ (psd (dim w 6) fun i j => form 1 w i j - form 0 w i j + qv w i * qv w j) ∧ ∀ s < 2, psd (dim w 6) fun i j => kap w * met 0 w i j - sgn s * mem 0 w (max i j) (min i j)
  refine frame_ex (mm_T hw) (by simp) ?_ (by simpa [sum_range] using! b) c (fun x=>?_) (fun x=>?_) fun x=>sgn_abs fun s h=>?_
  --> ⊢ mm w *ᵥ uu w = et w *ᵥ uu w
  · ext i;/-> i : Fi w 6  ⊢ (mm w *ᵥ uu w) i = (et w *ᵥ uu w) i -/ simpa [sum_range] using! (a i i.2).2.1
  --> x : Fi w 6 → ℝ  ⊢ x ⬝ᵥ 0 *ᵥ x ≤ x ⬝ᵥ (mm w + et w - 1e-6 • 1) *ᵥ x
  · simpa only [zero_mulVec,dotProduct_zero] using! psd_qf p.1 x (mm w+et w-(1e-6:ℝ)•1) (by simp [form,mm,lm,ld,diagonal,one_apply,Fin.val_inj])
  --> x : Fi w 6 → ℝ  ⊢ x ⬝ᵥ 0 *ᵥ x ≤ x ⬝ᵥ (mm w - et w + vecMulVec (et w *ᵥ uu w) (et w *ᵥ uu w)) *ᵥ x
  · simpa only [zero_mulVec,dotProduct_zero,et_uu] using! psd_qf p.2.1 x (mm w-et w+vecMulVec (qq w) (qq w)) (by simp [form,mm,lm,ld,diagonal,vecMulVec,qq,Fin.val_inj])
  --> x : Fi w 6 → ℝ;  s : ℕ;  h : s < 2  ⊢ 0 ≤ kap w * qf (mm w) x - sgn s * qf (mm w * et w * mm w) x
  · simpa using psd_qf (p.2.2 s h) x (kap w•mm w-sgn s•(mm w*et w*mm w)) (by nth_rw 3 [←mm_T hw];/-> ⊢ ∀ (i j : Fin (dim w 6)), (kap w • mm w - sgn s • (mm w * et w * (mm w)ᵀ)) i j = kap w * met 0 w ↑i ↑j - sgn s * mem 0 w (max ↑i ↑j) (min ↑i ↑j) -/ simp [tri,mm,lm,ld,mul_apply (N:=_ᵀ),sum_range])
lemma rinv : gv w*(kM w 0)ᵀ=1 := by
  have a (h) (l:h<2) (i j) (p:i< dim w (2+h)) (q:j< dim w (2+h)) : ∑s:Fi w (4+h),kf 1 w h i s*kf 0 w h j s=if i=j then 1 else 0 := by
    obtain ⟨a,b⟩:=Fa.rinv w hw h l;/-> a : 0 < gd w h;  b : ∀ i < dim w (2 + h), ∀ j < dim w (2 + h), ∑ s ∈ range (dim w (4 + h)), kf 1 w h i s * gp w h j s = if i = j then gd w h else 0 -/ simpa [sum_range,sum_div,ite_div,a.ne',mul_div_assoc] using! congr($(b i p j q)/gd w h)
  ext i j;refine (sum_dm (dim w 4) (dim w 5) rfl fun s=>kf 1 w 0 _ (s/dim w 5)*kf 1 w 1 _ (s%dim w 5)*(kf 0 w 0 _ (s/dim w 5)*kf 0 w 1 _ (s%dim w 5))).trans ?_
  --> i j : Fi w 6
  --> ⊢ ∑ i_1, ∑ j_1, kf 1 w 0 (↑i / dim w (2 * 6 - 9)) ((↑i_1 * dim w 5 + ↑j_1) / dim w 5) * kf 1 w 1 (↑i % dim w (2 * 6 - 9)) ((↑i_1 * dim w 5 + ↑j_1) % dim w 5) * (kf 0 w 0 (↑j / dim w 3) ((↑i_1 * dim w 5 + ↑j_1) / dim w 5) * kf 0 w 1 (↑j % dim w 3) ((↑i_1 * dim w 5 + ↑j_1) % dim w 5)) = 1 i j
  convert congr($(a 0 (by simp) (i/dim w 3) (j/dim w 3) i.divNat.2 j.divNat.2)*$(a 1 (by simp) (i%dim w 3) (j%dim w 3) i.modNat.2 j.modNat.2))
  --> ⊢ … = (∑ s, kf 1 w 0 (↑i / dim w 3) ↑s * kf 0 w 0 (↑j / dim w 3) ↑s) * ∑ s, kf 1 w 1 (↑i % dim w 3) ↑s * kf 0 w 1 (↑j % dim w 3) ↑s
  · simp [sum_mul_sum,mul_mul_mul_comm]
  --> ⊢ 1 i j = (if ↑i / dim w 3 = ↑j / dim w 3 then 1 else 0) * if ↑i % dim w 3 = ↑j % dim w 3 then 1 else 0
  · simp only [one_apply,ite_zero_mul_ite_zero,←Nat.ext_div_mod_iff,Fin.val_inj,mul_one]
variable {L J:Mat (Fi w 6) (Fi w 6)} (F:Frame (mm w) (et w) L J (uu w) (kap w))
include F
omit hw in
lemma form_eq (f) : Lᵀ*fo f J*L=nM (form f w) := by ext;/-> i✝ j✝ : Fi w 6  ⊢ (Lᵀ * fo f J * L) i✝ j✝ = nM (form f w) i✝ j✝ -/ by_cases h:f=0<;>simp [h,fo,F.hm,F.hη,form,mm,lm,ld,diagonal,Fin.val_inj]
lemma X_T (i) : (ap L (lt w 10 6 8) i)ᵀ=ap L (lt w 10 6 8) i := by ext l r;/-> l r : Fi w 8  ⊢ (ap L (lt w 10 6 8) i)ᵀ l r = ap L (lt w 10 6 8) i l r -/ simp [(eqs hw).2.2.1 _ l r]
omit F in
lemma cc0 (k) (h:k<5) (n) (l:n<3) (f) (q r:Fin 3) : 0≤ cf (cid w k) f n q r∧cc (cid w k) n 2 1=0 := by
  obtain ⟨_,a,b,c,_⟩:=Fa.consts w hw k h n l;/-> left✝ : 0 < cc (cid w k) 2 0 0;  a : 0 ≤ cF (cid w k);  b : cc (cid w k) n 2 1 = 0;  c : ∀ q < 3, ∀ r < 3, 0 ≤ cc (cid w k) n q r;  right✝ : cc (cid w 0) 2 0 0 ≤ cc (cid w (3 + k % 2)) 2 0 0 -/ exact ⟨ite_nonneg a (c _ q.2 _ r.2),b⟩
set_option maxHeartbeats 400000 in
lemma sites (f p) (hp:p<2) : let X:=ap L (lt w 10 6 8);Sites (Gam L) f (cp (vecMulVec e0 1) 1 X) (cT (cid w 0) f)∧
    Sites (Gam L) f (cp (fo p J*(L*gv w)) (L*gv w) (zB w (L*gh w))) (cT (cid w (1+p)) f)∧Sites (Gam L) f (cp (fo p J) (vecMulVec e0 1) X) (cT (cid w (3+p)) f) := by
  intro X;obtain ⟨-,-,k0,y0⟩:=Fa.frame w hw;obtain ⟨-,-,xs,gr,x0⟩:=eqs hw
  --> X : Fi w 6 → Mat (Fi w 8) (Fi w 8);  k0 : 0 < kap w;  y0 : ∀ q < 3, 0 < gy w q
  --> xs : ∀ (i : Fi w 6) (l r : Fi w 8), lt w 10 6 8 i r l = lt w 10 6 8 i l r
  --> gr : ∀ (i j : Fi w 6), leaf w 17 0 0 ↑i ↑j = ∑ l, ∑ r, lt w 10 6 8 i l r * lt w 10 6 8 j l r
  --> x0 : ∀ (l r : Fi w 8), leaf w 16 0 0 ↑l ↑r = ∑ i, qq w i * lt w 10 6 8 i l r
  --> ⊢ Sites (Gam L) f (cp (vecMulVec e0 1) 1 X) (cT (cid w 0) f) ∧ Sites (Gam L) f (cp (fo p J * (L * gv w)) (L * gv w) (zB w (L * gh w))) (cT (cid w (1 + p)) f) ∧ Sites (Gam L) f (cp (fo p J) (vecMulVec e0 1) X) (cT (cid w (3 + p)) f)
  have P (a h b k) := And.intro (Fa.psdB a h b k) (And.intro (Fa.psdT a h b k) (Fa.psdX a h b k))
  specialize P (w/5) (by omega) (w%5) (by omega);rw [Nat.div_add_mod] at P;obtain ⟨PB,PT,PX⟩:=P
  --> PB : ∀ f < 2, ∀ n < 3, ∀ q < 3, ∑ i ∈ range (dim w 7), ∑ j ∈ range (dim w 7), thin 1 w i 0 * gramB w f n q i j * thin 1 w j 0 ≤ cf (cid w (1 + f)) 1 n q 0 ^ 2 ∧ (f = 1 ∧ q = 0 ∧ cc (cid w 2) n 0 (nxt n 0) = cc (cid w 1) n 0 (nxt n 0) ∨ psd (dim w 7) fun i j => cc (cid w (1 + f)) n q (nxt n q) ^ 2 * stat (3 * nxt n q - 3) w i j + null w i j - gramB w f n q i j)
  have L0 : L 0=qq w := by simpa [e0] using! F.hq
  have J0 : fo p J 0=e0 := by rw [←(F.good.fo p).1,←show fo p J*ᵥe0=e0 by rw [fo];split<;>simp [F.he],e0,mulVec_single_one];/-> ⊢ (fo p J)ᵀ 0 = col (fo p J) 0 -/ rfl
  let T (t) := of fun (i:Fi w 6) (k:Fin (rk w))=>thinS t w i k
  have TD (t) (i j:Fi w 6) : lowD t w i j=(T t*(T t)ᵀ) i j := by simp [T,lowD,thinS,sum_range,mul_apply]
  have TR (t) (i j:Fi w 7) : ∑k∈range (rk w),thin t w i k*thin t w j k=((kM w (t%3))ᵀ*(T t*(T t)ᵀ)*kM w (t%3)) i j := by
    trans ((kM w (t%3))ᵀ*T t*((kM w (t%3))ᵀ*T t)ᵀ) i j;simp only [krons,sum_range];rfl;/-> ⊢ ((kM w (t % 3))ᵀ * T t * ((kM w (t % 3))ᵀ * T t)ᵀ) i j = ((kM w (t % 3))ᵀ * (T t * (T t)ᵀ) * kM w (t % 3)) i j -/ simp [Matrix.mul_assoc]
  have t1 (i:Fi w 7) : thin 1 w i 0=(qq w ᵥ*gv w) i∧thin 0 w i 0=(uu w ᵥ*kM w 0) i := by simp [krons,thinS,thinD_eq,thinDF,vecMul,dotProduct,qq,uu,mul_comm]
  have B:=both01 (w:=w);simp only [mm_T hw,←Matrix.ext_iff,of_apply] at B
  --> B : (∀ (i j : Fin (dim w 7)), both 0 w ↑i ↑j = ((et w * kM w 0)ᵀ * mm w * (et w * kM w 0)) i j) ∧ ∀ (i j : Fin (dim w 7)), both 1 w ↑i ↑j = ((gv w)ᵀ * mm w * gv w) i j
  let Q:=vecMulVec (qq w) (qq w);let M (a:ℕ):=if a=0 then Q else mm w-Q
  have K (a) (i j:Fi w 7) : cker a w i j=((gv w)ᵀ*M a*gv w) i j := by
    unfold cker M Q;/-> ⊢ (if a = 0 then thin 1 w (↑i) 0 * thin 1 w (↑j) 0 else both 1 w ↑i ↑j - thin 1 w (↑i) 0 * thin 1 w (↑j) 0) = (((gv w)ᵀ * if a = 0 then vecMulVec (qq w) (qq w) else mm w - vecMulVec (qq w) (qq w)) * gv w) i j -/ split<;>simp [t1,B,Matrix.mul_sub,Matrix.sub_mul,mul_vecMulVec,vecMulVec_mul,mulVec_transpose,vecMulVec_apply]
  let Up (q:Fin 3) := if q=0 then Q else T (3*q+1+p)*(T (3*q+1+p))ᵀ+gy w q•M 1
  have up (q x) : sn (Gam L) q (fo p J*ᵥL*ᵥx)^2≤ qf (Up q) x := by
    obtain ⟨a,b,c⟩:=F.up p x;unfold Up;split;rw [sn,if_pos ‹_›,a];/-> a : (fo p J *ᵥ L *ᵥ x) 0 = et w *ᵥ uu w ⬝ᵥ x;  b : Lᵀ *ᵥ P1 *ᵥ fo p J *ᵥ L *ᵥ x = (Lᵀ * fo p J * L - vecMulVec (et w *ᵥ uu w) (et w *ᵥ uu w)) *ᵥ x;  c : nr (P1 *ᵥ fo p J *ᵥ L *ᵥ x) ^ 2 ≤ qf (mm w - vecMulVec (et w *ᵥ uu w) (et w *ᵥ uu w)) x;  h✝ : q = 0  ⊢ |et w *ᵥ uu w ⬝ᵥ x| ^ 2 ≤ qf Q x -/ simp [Q]
    --> a : (fo p J *ᵥ L *ᵥ x) 0 = et w *ᵥ uu w ⬝ᵥ x
    --> b : Lᵀ *ᵥ P1 *ᵥ fo p J *ᵥ L *ᵥ x = (Lᵀ * fo p J * L - vecMulVec (et w *ᵥ uu w) (et w *ᵥ uu w)) *ᵥ x
    --> c : nr (P1 *ᵥ fo p J *ᵥ L *ᵥ x) ^ 2 ≤ qf (mm w - vecMulVec (et w *ᵥ uu w) (et w *ᵥ uu w)) x
    --> h✝ : ¬q = 0
    --> ⊢ sn (Gam L) q (fo p J *ᵥ L *ᵥ x) ^ 2 ≤ qf (T (3 * ↑q + 1 + p) * (T (3 * ↑q + 1 + p))ᵀ + gy w ↑q • M 1) x
    have y:=y0 _ q.2;grw [sn_sq ‹_› rfl y,transpose_mul,←mulVec_mulVec,b,c,(qf_add _ (_•_) _).1,qf_sq,qf_smul,form_eq F,mulVec_mulVec,et_uu]
    --> y : 0 < gy w ↑q
    --> ⊢ nr (((UU w ↑q)ᵀ * (nM (form p w) - vecMulVec (qq w) (qq w))) *ᵥ x) ^ 2 + gy w ↑q * qf (mm w - vecMulVec (qq w) (qq w)) x ≤ nr ((T (3 * ↑q + 1 + p))ᵀ *ᵥ x) ^ 2 + gy w ↑q * qf (M 1) x
    apply le_of_eq;congr;ext;/-> i✝ : Fin (rk w);  j✝ : Fi w 6  ⊢ ((UU w ↑q)ᵀ * (nM (form p w) - vecMulVec (qq w) (qq w))) i✝ j✝ = (T (3 * ↑q + 1 + p))ᵀ i✝ j✝ -/ simp [T,thinS,thinD_eq,thinDF,show ¬3*q+1+p<3∧(3*q+1+p)%3=1+p∧(3*q+1+p)/3=q by omega,mul_apply,sum_range,UU,vecMulVec,qq,mul_comm (gU ..)]
  let I:=(kap w^2)⁻¹•((et w)ᵀ*mm w*et w)
  have hI (z) : qf I (Lᵀ*ᵥz)≤ nr z^2 := by grw [qf_smul,qf_conj,F.hk];/-> ⊢ (kap w ^ 2)⁻¹ * (kap w ^ 2 * nr z ^ 2) ≤ nr z ^ 2 -/ simp [k0.ne']
  let Lo (q) := T (3*q)*(T (3*q))ᵀ+gy w q•I
  have lo (n q) : ∃r:Fin 3,r≠0∧nxt n q=r∧∀z,z 0=0→ qf (Lo r) (Lᵀ*ᵥz)≤ sn (Gam L) r z^2 := by
    obtain ⟨r,a,b⟩ : ∃r:Fin 3,r≠0∧nxt n q=r := by unfold nxt;/-> ⊢ ∃ r, r ≠ 0 ∧ (if n < 2 ∧ q = 0 then 1 else 2) = ↑r -/ split<;>decide
    refine ⟨r,a,b,fun z e=>?_⟩;have y:=y0 _ r.2
    --> z : Fi w 6 → ℝ;  e : z 0 = 0;  y : 0 < gy w ↑r
    grw [sn_sq a rfl y,(qf_add ..).1,qf_sq,qf_smul,hI,P1_ap];/-> ⊢ nr ((T (3 * ↑r))ᵀ *ᵥ Lᵀ *ᵥ z) ^ 2 + gy w ↑r * nr z ^ 2 ≤ nr ((L * UU w ↑r)ᵀ *ᵥ (z - z 0 • e0)) ^ 2 + gy w ↑r * nr (z - z 0 • e0) ^ 2 -/ simp [e,T,thinS,thinD_eq,thinDF,UU,a]
  have u0 (z) : uu w⬝ᵥLᵀ*ᵥz=z 0 := by simp [dotT,F.hu]
  have R (A:Mat (Fi w 6) (Fi w 6)) (B) (c:ℝ) {f} (h:psd (dim w 7) f) (z:_→ℝ) (z0:z 0=0) (e:∀i j,c*((kM w 0)ᵀ*A*kM w 0) i j+null w i j-of B i j=f i j) : qf (of B) ((L*gv w)ᵀ*ᵥz)≤ c*qf A (Lᵀ*ᵥz) := by
    let P:=(kM w 0)ᵀ*gv w
    have a (i j:Fi w 7) : P i j=pg2 w i j := (sum_dm (dim w 2) (dim w 3) rfl fun s=>kf 0 w 0 (s/dim w 3) _*kf 0 w 1 (s%dim w 3) _*(kf 1 w 0 (s/dim w 3) _*kf 1 w 1 (s%dim w 3) _)).trans (by simp [pg2,pg,sum_range,sum_mul_sum,mul_mul_mul_comm])
    have b (i j:Fi w 7) : (P*Pᵀ) i j=pgg w 0 (i/dim w 5) (j/dim w 5)*pgg w 1 (i%dim w 5) (j%dim w 5) := by
      simp only [mul_apply,transpose_apply,a];/-> ⊢ ∑ x, pg2 w ↑i ↑x * pg2 w ↑j ↑x = pgg w 0 (↑i / dim w 5) (↑j / dim w 5) * pgg w 1 (↑i % dim w 5) (↑j % dim w 5) -/ exact (sum_dm (dim w 4) (dim w 5) rfl fun s=>pg2 w i s*pg2 w j s).trans (by simp [pg2,pgg,sum_range,sum_mul_sum,mul_mul_mul_comm])
    have:=psd_qf h ((L*gv w)ᵀ*ᵥz) (c•((kM w 0)ᵀ*A*kM w 0)+(10^18:ℝ)•(vecMulVec (uu w ᵥ*kM w 0) (uu w ᵥ*kM w 0)+(1-P)*(1-P)ᵀ)-of B) fun i j=>by
      --> i j : Fin (dim w 7)
      --> ⊢ (c • ((kM w 0)ᵀ * A * kM w 0) + 10 ^ 18 • (vecMulVec (uu w ᵥ* kM w 0) (uu w ᵥ* kM w 0) + (1 - P) * (1 - P)ᵀ) - of B) i j = f ↑i ↑j
      simp [←e,null,nul_eq,nulF,t1,vecMulVec,sub_mul,mul_sub,a,b,one_apply,Fin.val_inj];split<;>ring
    --> this : 0 ≤ qf (c • ((kM w 0)ᵀ * A * kM w 0) + 10 ^ 18 • (vecMulVec (uu w ᵥ* kM w 0) (uu w ᵥ* kM w 0) + (1 - P) * (1 - P)ᵀ) - of B) ((L * gv w)ᵀ *ᵥ z)
    have r:=congr($(rinv hw)ᵀ);simp at r
    --> r : kM w 0 * (gv w)ᵀ = 1
    simp only [qf_add,qf_smul,qf_conj,qf_sq,qf_vv,←dotProduct_mulVec] at this;/-> this : 0 ≤ c * qf A (kM w 0 *ᵥ (L * gv w)ᵀ *ᵥ z) + 10 ^ 18 * ((uu w ⬝ᵥ kM w 0 *ᵥ (L * gv w)ᵀ *ᵥ z) ^ 2 + nr ((1 - P)ᵀ *ᵥ (L * gv w)ᵀ *ᵥ z) ^ 2) - qf (of B) ((L * gv w)ᵀ *ᵥ z) -/ simpa [P,Matrix.sub_mul,Matrix.mul_assoc (gv w)ᵀ,←Matrix.mul_assoc (kM w 0),r,u0,z0] using this
  have GX (a b:Fin 2) (s t) : ∑l with cl l=a,∑r with cl r=b,X s l r*X t l r=(L*nM (gramX w (a+b))*Lᵀ:Mat (Fi w 6) (Fi w 6)) s t := by
    have (i j:Fi w 6) : gramX w (a+b) i j=∑l with cl l=a,∑r with cl r=b,lt w 10 6 8 i l r*lt w 10 6 8 j l r := by
      have x (i:Fi w 6) (l:Fi w 8) : leaf w 10 0 i l 0=leaf w 10 0 i 0 l := xs i 0 l
      simp only [sum_cl];fin_cases a<;>fin_cases b<;>simp [gramX,gr,xrow_eq,xrowF,tri,sum_range,lt,lm,x];/-> ⊢ ∑ x, ∑ x_1, leaf w 10 0 ↑i ↑x ↑x_1 * leaf w 10 0 ↑j ↑x ↑x_1 - 2 * ∑ i_1, leaf w 10 0 (↑i) 0 ↑i_1 * leaf w 10 0 (↑j) 0 ↑i_1 + leaf w 10 0 (↑i) 0 0 * leaf w 10 0 (↑j) 0 0 = ∑ x, ∑ x_1, leaf w 10 0 ↑i ↑x ↑x_1 * leaf w 10 0 ↑j ↑x ↑x_1 - ∑ x, leaf w 10 0 (↑i) 0 ↑x * leaf w 10 0 (↑j) 0 ↑x - (∑ x, leaf w 10 0 (↑i) 0 ↑x * leaf w 10 0 (↑j) 0 ↑x - leaf w 10 0 (↑i) 0 0 * leaf w 10 0 (↑j) 0 0) -/ ring
    simp only [X,ap_apply,mul_apply,of_apply,this,mul_sum,sum_mul,sum_comm (γ:=Fi w 8) (α:=Fi w 6),transpose_apply];congr! 4;/-> a✝³ : x✝³ ∈ univ;  a✝² : x✝² ∈ univ;  x✝¹ : Fi w 8;  a✝¹ : x✝¹ ∈ {l | cl l = a};  x✝ : Fi w 8;  a✝ : x✝ ∈ {r | cl r = b}  ⊢ L s x✝² * lt w 10 6 8 x✝² x✝¹ x✝ * (L t x✝³ * lt w 10 6 8 x✝³ x✝¹ x✝) = L s x✝² * (lt w 10 6 8 x✝² x✝¹ x✝ * lt w 10 6 8 x✝³ x✝¹ x✝) * L t x✝³ -/ ring
  have X0 : opn (P1*X 0*P1)≤ cc (cid w 0) 2 0 0 := psd_op (fun s h=>(PT s h).2.1) (Fa.consts w hw 0 (by simp) 0 (by simp)).1 (X_T hw F 0) (by simp [X,x0,L0])
  refine ⟨sites_of (fun n=>L*nM (gramX w n)*Lᵀ) (fun q=>if q=0 then vecMulVec 1 1 else 0) GX (fun q x=>?_) (cc0 hw 0 (by simp)) (by simpa [vecMulVec,one_apply] using X0) (fun n h q=>?_) f,?_,?_⟩
  --> q : Fin 3;  x : Fi w 6 → ℝ
  --> ⊢ sn (Gam L) q (vecMulVec e0 1 *ᵥ x) ^ 2 ≤ qf (if q = 0 then vecMulVec 1 1 else 0) x
  · split<;>simp only [qf_vv,sn,vecMulVec_mulVec,P1_ap]<;>rename_i h<;>simp [h]
  --> n : ℕ;  h : n < 3;  q : Fin 3
  --> ⊢ qf ((L * nM (gramX w n) * Lᵀ) ⊙ if q = 0 then vecMulVec 1 1 else 0) (1 0) ≤ cf (cid w 0) 1 n (↑q) 0 ^ 2 ∧ ∃ r, r ≠ 0 ∧ ∀ (y : Fi w 6 → ℝ), y 0 = 0 → qf ((L * nM (gramX w n) * Lᵀ) ⊙ if q = 0 then vecMulVec 1 1 else 0) (1ᵀ *ᵥ y) ≤ sn (Gam L) r y ^ 2 * cc (cid w 0) n ↑q ↑r ^ 2
  · split;swap;/-> h✝ : ¬q = 0  ⊢ qf ((L * nM (gramX w n) * Lᵀ) ⊙ 0) (1 0) ≤ cf (cid w 0) 1 n (↑q) 0 ^ 2 ∧ ∃ r, r ≠ 0 ∧ ∀ (y : Fi w 6 → ℝ), y 0 = 0 → qf ((L * nM (gramX w n) * Lᵀ) ⊙ 0) (1ᵀ *ᵥ y) ≤ … -/ exact ⟨by simp;pos,1,by simp,by intros;simp;/-> y✝ : Fi w 6 → ℝ;  a✝ : y✝ 0 = 0  ⊢ 0 ≤ sn (Gam L) 1 y✝ ^ 2 * cc (cid w 0) n (↑q) 1 ^ 2 -/ pos⟩
    --> h✝ : q = 0
    --> ⊢ qf ((L * nM (gramX w n) * Lᵀ) ⊙ vecMulVec 1 1) (1 0) ≤ cf (cid w 0) 1 n (↑q) 0 ^ 2 ∧ ∃ r, r ≠ 0 ∧ ∀ (y : Fi w 6 → ℝ), y 0 = 0 → qf ((L * nM (gramX w n) * Lᵀ) ⊙ vecMulVec 1 1) (1ᵀ *ᵥ y) ≤ …
    subst q;obtain ⟨r,a,b,c⟩:=lo n 0;rw [show ∀A:Mat (Fi w 6) (Fi w 6),A⊙vecMulVec 1 1=A by intro;ext;/-> r : Fin 3;  a : r ≠ 0;  b : nxt n 0 = ↑r;  c : ∀ (z : Fi w 6 → ℝ), z 0 = 0 → qf (Lo ↑r) (Lᵀ *ᵥ z) ≤ sn (Gam L) r z ^ 2;  i✝ j✝ : Fi w 6  ⊢ (A✝ ⊙ vecMulVec 1 1) i✝ j✝ = A✝ i✝ j✝ -/ simp [vecMulVec]]
    --> r : Fin 3;  a : r ≠ 0;  b : nxt n 0 = ↑r
    --> c : ∀ (z : Fi w 6 → ℝ), z 0 = 0 → qf (Lo ↑r) (Lᵀ *ᵥ z) ≤ sn (Gam L) r z ^ 2
    --> ⊢ qf (L * nM (gramX w n) * Lᵀ) (1 0) ≤ cf (cid w 0) 1 n (↑0) 0 ^ 2 ∧ ∃ r, r ≠ 0 ∧ ∀ (y : Fi w 6 → ℝ), y 0 = 0 → qf (L * nM (gramX w n) * Lᵀ) (1ᵀ *ᵥ y) ≤ sn (Gam L) r y ^ 2 * cc (cid w 0) n ↑0 ↑r ^ 2
    have C:=qf_conj (nM (gramX w n)) Lᵀ;rw [transpose_transpose] at C;simp only [C,transpose_one,one_mulVec]
    --> C : ∀ (y : Fi w 6 → ℝ), qf (L * nM (gramX w n) * Lᵀ) y = qf (nM (gramX w n)) (Lᵀ *ᵥ y)
    --> ⊢ qf (nM (gramX w n)) (Lᵀ *ᵥ 1 0) ≤ cf (cid w 0) 1 n (↑0) 0 ^ 2 ∧ ∃ r, r ≠ 0 ∧ ∀ (y : Fi w 6 → ℝ), y 0 = 0 → qf (nM (gramX w n)) (Lᵀ *ᵥ y) ≤ …
    refine ⟨by simpa [qf_sum,sum_range,mulVec,dotProduct,one_apply,L0,qq] using (PX n h).1,r,a,fun z e=>?_⟩
    --> z : Fi w 6 → ℝ;  e : z 0 = 0
    --> ⊢ qf (nM (gramX w n)) (Lᵀ *ᵥ z) ≤ sn (Gam L) r z ^ 2 * cc (cid w 0) n ↑0 ↑r ^ 2
    grw [←c z e,mul_comm];have:=psd_qf (PX n h).2.1 (Lᵀ*ᵥz) (cc (cid w 0) n 0 r^2•Lo r+(10^22:ℝ)•vecMulVec (uu w) (uu w)-nM (gramX w n)) (by norm_num [b,Lo,I,TD,vecMulVec,uu,ld,mm,lm,div_eq_inv_mul,mul_add]);/-> this : 0 ≤ qf (cc (cid w 0) n 0 ↑r ^ 2 • Lo ↑r + 10 ^ 22 • vecMulVec (uu w) (uu w) - nM (gramX w n)) (Lᵀ *ᵥ z)  ⊢ qf (nM (gramX w n)) (Lᵀ *ᵥ z) ≤ cc (cid w 0) n ↑0 ↑r ^ 2 * qf (Lo ↑r) (Lᵀ *ᵥ z) -/ simpa [u0,e] using this
  --> ⊢ Sites (Gam L) f (cp (fo p J * (L * gv w)) (L * gv w) (zB w (L * gh w))) (cT (cid w (1 + p)) f)
  · let ρ (s:Fi w 7) : Fi w 7 := ⟨_,(Fa.turn w hw s s.2).1⟩
    have r (s:Fi w 7) : rho w s=ρ s := rfl
    have ri : Function.Involutive ρ := fun s=>Fin.ext (Fa.turn w hw s s.2).2.1
    have g (l s) : (L*gh w) l s=(L*gv w) l (ρ s) := by simp only [mul_apply];congr! 2 with i;/-> i : Fi w 6;  a✝ : i ∈ univ  ⊢ gh w i s = gv w i (ρ s) -/ exact (Fa.turn w hw s s.2).2.2 i i.2
    clear_value ρ;have v : (L*gv w) 0=qq w ᵥ*gv w := L0▸rfl
    refine sites_of (fun n=>nM fun i j=>lv w 2 i*lv w 2 j*(cker (n/2) w (rho w i) (rho w j)*cker (n-n/2) w (rho w i) (rho w j))) (fun q=>(gv w)ᵀ*Up q*gv w) (fun a b s t=>?_) (fun q x=>by grw [qf_conj,←up];simp) (cc0 hw _ (by omega)) ?_ (fun n h q=>?_) f
    --> a b : Fin 2;  s t : Fin (dim w 7)
    --> ⊢ ∑ l with cl l = a, ∑ r with cl r = b, zB w (L * gh w) s l r * zB w (L * gh w) t l r = nM (fun i j => lv w 2 i * lv w 2 j * (cker ((↑a + ↑b) / 2) w (rho w i) (rho w j) * cker (↑a + ↑b - (↑a + ↑b) / 2) w (rho w i) (rho w j))) s t
    · have (a:Fin 2) (s t:Fi w 7) : cker a w s t=∑l with cl l=a,(L*gv w) l s*(L*gv w) l t := by
        simp [sum_cl,cker,t1,v,B,show (gv w)ᵀ*mm w*gv w=(L*gv w)ᵀ*(L*gv w) by simp [←F.hm,Matrix.mul_assoc],-transpose_mul];/-> ⊢ (if a = 0 then (qq w ᵥ* gv w) s * (qq w ᵥ* gv w) t else ((L * gv w)ᵀ * (L * gv w)) s t - (qq w ᵥ* gv w) s * (qq w ᵥ* gv w) t) = if a = 0 then (qq w ᵥ* gv w) s * (qq w ᵥ* gv w) t else ∑ l, (L * gv w) l s * (L * gv w) l t - (qq w ᵥ* gv w) s * (qq w ᵥ* gv w) t -/ rfl
      trans lv w 2 s*lv w 2 t*(cker a w (ρ s) (ρ t)*cker b w (ρ s) (ρ t))
      --> ⊢ … = lv w 2 ↑s * lv w 2 ↑t * (cker (↑a) w ↑(ρ s) ↑(ρ t) * cker (↑b) w ↑(ρ s) ↑(ρ t))
      · rw [this,this,sum_mul_sum];simp [mul_sum,zB,g,vecMulVec];congr! 2;/-> x✝¹ : Fi w 6;  a✝¹ : x✝¹ ∈ {l | cl l = a};  x✝ : Fi w 6;  a✝ : x✝ ∈ {r | cl r = b}  ⊢ leaf w 2 0 0 (↑s) 0 * ((L * gv w) x✝¹ (ρ s) * (L * gv w) x✝ (ρ s)) * (leaf w 2 0 0 (↑t) 0 * ((L * gv w) x✝¹ (ρ t) * (L * gv w) x✝ (ρ t))) = leaf w 2 0 0 (↑s) 0 * leaf w 2 0 0 (↑t) 0 * ((L * gv w) x✝¹ (ρ s) * (L * gv w) x✝¹ (ρ t) * ((L * gv w) x✝ (ρ s) * (L * gv w) x✝ (ρ t))) -/ ring
      --> ⊢ lv w 2 ↑s * lv w 2 ↑t * (cker (↑a) w ↑(ρ s) ↑(ρ t) * cker (↑b) w ↑(ρ s) ↑(ρ t)) = …
      · fin_cases a<;>fin_cases b<;>simp [r,mul_comm]
    --> ⊢ opn ((P1 * ∑ s, ((fo p J * (L * gv w)) 0 s * (L * gv w) 0 s) • zB w (L * gh w) s) * P1) ≤ cc (cid w (1 + p)) 2 0 0
    · refine opn_qf (by simp [transpose_sum,zB,mul_assoc]) (Fa.consts w hw _ (by omega) 0 (by simp)).1 fun x=>sgn_abs fun s h=>?_
      --> x : Fi w 6 → ℝ;  s : ℕ;  h : s < 2  ⊢ 0 ≤ cc (cid w (1 + p)) 2 0 0 * nr x ^ 2 - sgn s * qf … x
      have c:=lt_min (Fa.consts w hw 1 (by simp) 0 (by simp)).1 (Fa.consts w hw 2 (by simp) 0 (by simp)).1
      --> c : 0 < min (cc (cid w 1) 2 0 0) (cc (cid w 2) 2 0 0)
      have:=R I (fun i j=>if i=j then sgn s*(lv w 2 (ρ i)*(L*gv w) 0 (ρ i)^2) else 0) (min (cc (cid w 1) 2 0 0) (cc (cid w 2) 2 0 0)) (PT s h).1 _ (P1_0 x) (by simp [B,I,r,t1,v,Fin.val_inj,Matrix.mul_assoc,div_eq_inv_mul])
      --> this : qf (of fun i j => if i = j then sgn s * (lv w 2 ↑(ρ i) * (L * gv w) 0 (ρ i) ^ 2) else 0) ((L * gv w)ᵀ *ᵥ P1 *ᵥ x) ≤ min (cc (cid w 1) 2 0 0) (cc (cid w 2) 2 0 0) * qf I (Lᵀ *ᵥ P1 *ᵥ x)
      grw [hI,show nr (P1*ᵥx)^2≤ nr x^2 by rw [pyth nr_e0 x];exact le_add_of_nonneg_left (sq_nonneg _),show min (cc (cid w 1) 2 0 0) (cc (cid w 2) 2 0 0)≤ cc (cid w (1+p)) 2 0 0 by interval_cases p<;>simp] at this
      --> this : … ≤ cc (cid w (1 + p)) 2 0 0 * nr x ^ 2
      nth_rw 1 [sub_nonneg,←P1_T,qf_conj];refine this.trans' (le_of_eq ?_);generalize P1*ᵥx=y;rw [qf_sum (of _)]
      --> y : Fi w 6 → ℝ
      --> ⊢ sgn s * qf (∑ s, …) y = ∑ i, ∑ j, ((L * gv w)ᵀ *ᵥ y) i * of (fun i j => if i = j then sgn s * (lv w 2 ↑(ρ i) * (L * gv w) 0 (ρ i) ^ 2) else 0) i j * ((L * gv w)ᵀ *ᵥ y) j
      simp only [qf,sum_mulVec,dotProduct_sum,mul_sum];rw [←ri.bijective.sum_comp];congr! 1 with i
      --> i : Fi w 7;  a✝ : i ∈ univ
      --> ⊢ sgn s * y ⬝ᵥ (((fo p J * (L * gv w)) 0 (ρ i) * (L * gv w) 0 (ρ i)) • zB w (L * gh w) (ρ i)) *ᵥ y = …
      simp [←qf.eq_1,zB,g,ri i,-transpose_mul];simp only [mulVec,transpose_apply,mul_apply' (M:=fo p J),J0,e0_dot];/-> ⊢ sgn s * ((L * gv w) 0 (ρ i) * (L * gv w) 0 (ρ i) * (leaf w 2 0 0 (↑(ρ i)) 0 * ((fun x => (L * gv w) x i) ⬝ᵥ y) ^ 2)) = (fun x => (L * gv w) x i) ⬝ᵥ y * (sgn s * (leaf w 2 0 0 (↑(ρ i)) 0 * (L * gv w) 0 (ρ i) ^ 2)) * (fun x => (L * gv w) x i) ⬝ᵥ y -/ ring
    --> n : ℕ;  h : n < 3;  q : Fin 3  ⊢ (long)
    generalize e:Matrix.hadamard (α:=ℝ) _ _=G
    --> G : Matrix (Fin (dim w 7)) (Fin (dim w 7)) ℝ
    --> e : (nM fun i j => lv w 2 i * lv w 2 j * (cker (n / 2) w (rho w i) (rho w j) * cker (n - n / 2) w (rho w i) (rho w j))) ⊙ ((gv w)ᵀ * Up q * gv w) = G
    --> ⊢ qf G ((L * gv w) 0) ≤ cf (cid w (1 + p)) 1 n (↑q) 0 ^ 2 ∧ ∃ r, r ≠ 0 ∧ ∀ (y : Fi w 6 → ℝ), y 0 = 0 → qf G ((L * gv w)ᵀ *ᵥ y) ≤ sn (Gam L) r y ^ 2 * cc (cid w (1 + p)) n ↑q ↑r ^ 2
    obtain rfl : nM (gramB w p n q)=G := by
      rw [←e];ext i j;simp only [hadamard_apply,of_apply,gramB,hor_eq,horF];congr 1;by_cases e:q=0;/-> i j : Fin (dim w 7);  e : q = 0  ⊢ (if ↑q = 0 then cker 0 w ↑i ↑j else stat (3 * ↑q - 2 + p) w ↑i ↑j) = ((gv w)ᵀ * Up q * gv w) i j -/ simp [e,K,M,Up]
      --> i j : Fin (dim w 7);  e : ¬q = 0
      --> ⊢ (if ↑q = 0 then cker 0 w ↑i ↑j else stat (3 * ↑q - 2 + p) w ↑i ↑j) = ((gv w)ᵀ * Up q * gv w) i j
      simp [e,Up,stat_eq,statF,low_tri,show 3*q.1-2+p+3=3*q+1+p∧(3*q.1-2+p)%3≠0∧(3*q.1-2+p)/3+1=q∧(3*q+1+p)%3=1+p by omega,TR,K,Matrix.mul_add,Matrix.add_mul];/-> ⊢ ((kM w (1 + p))ᵀ * (T (3 * ↑q + 1 + p) * (T (3 * ↑q + 1 + p))ᵀ) * kM w (1 + p)) i j = ((gv w)ᵀ * (T (3 * ↑q + 1 + p) * (T (3 * ↑q + 1 + p))ᵀ) * gv w) i j -/ interval_cases p<;>rfl
    --> ⊢ qf (nM (gramB w p n ↑q)) ((L * gv w) 0) ≤ cf (cid w (1 + p)) 1 n (↑q) 0 ^ 2 ∧ ∃ r, r ≠ 0 ∧ ∀ (y : Fi w 6 → ℝ), y 0 = 0 → qf (nM (gramB w p n ↑q)) ((L * gv w)ᵀ *ᵥ y) ≤ …
    obtain ⟨r,a,b,c⟩:=lo n q;obtain ⟨d,e⟩:=PB p hp n h q q.2
    --> r : Fin 3;  a : r ≠ 0;  b : nxt n ↑q = ↑r
    --> c : ∀ (z : Fi w 6 → ℝ), z 0 = 0 → qf (Lo ↑r) (Lᵀ *ᵥ z) ≤ sn (Gam L) r z ^ 2
    --> d : ∑ i ∈ range (dim w 7), ∑ j ∈ range (dim w 7), thin 1 w i 0 * gramB w p n (↑q) i j * thin 1 w j 0 ≤ cf (cid w (1 + p)) 1 n (↑q) 0 ^ 2
    --> e : p = 1 ∧ ↑q = 0 ∧ cc (cid w 2) n 0 (nxt n 0) = cc (cid w 1) n 0 (nxt n 0) ∨ psd (dim w 7) fun i j => cc (cid w (1 + p)) n (↑q) (nxt n ↑q) ^ 2 * stat (3 * nxt n ↑q - 3) w i j + null w i j - gramB w p n (↑q) i j
    replace e:=(or_iff_right_of_imp fun ⟨a,b,c⟩=>by simpa [a,b,c,gramB] using (PB 0 two_pos n h q q.2).2).1 e
    --> e : psd (dim w 7) fun i j => cc (cid w (1 + p)) n (↑q) (nxt n ↑q) ^ 2 * stat (3 * nxt n ↑q - 3) w i j + null w i j - gramB w p n (↑q) i j
    refine ⟨by simpa [qf_sum,sum_range,t1,v] using d,r,a,fun z k=>?_⟩
    --> z : Fi w 6 → ℝ;  k : z 0 = 0
    --> ⊢ qf (nM (gramB w p n ↑q)) ((L * gv w)ᵀ *ᵥ z) ≤ sn (Gam L) r z ^ 2 * cc (cid w (1 + p)) n ↑q ↑r ^ 2
    grw [←c z k,mul_comm];refine R _ _ _ e z k fun i j=>?_
    --> i j : Fi w 7
    --> ⊢ cc (cid w (1 + p)) n ↑q ↑r ^ 2 * ((kM w 0)ᵀ * Lo ↑r * kM w 0) i j + null w ↑i ↑j - of (fun i j => gramB w p n ↑q ↑i ↑j) i j = cc (cid w (1 + p)) n (↑q) (nxt n ↑q) ^ 2 * stat (3 * nxt n ↑q - 3) w ↑i ↑j + null w ↑i ↑j - gramB w p n ↑q ↑i ↑j
    simp [b,stat_eq,statF,low_tri,show 3*r.1-3+3=3*r∧(3*r.1-3)%3=0∧(3*r.1-3)/3+1=r by omega,TR,B,Lo,I,Matrix.mul_add,Matrix.add_mul,Matrix.mul_assoc,div_eq_inv_mul]
  --> ⊢ Sites (Gam L) f (cp (fo p J) (vecMulVec e0 1) X) (cT (cid w (3 + p)) f)
  obtain ⟨C,c⟩:=F.inv;have d:=mul_eq_one_comm.1 c
  --> C : Mat (Fi w 6) (Fi w 6);  c : L * C = 1;  d : C * L = 1
  refine sites_of (fun n=>L*nM (gramX w n)*Lᵀ) (fun q=>Cᵀ*Up q*C) GX (fun q x=>by grw [qf_conj,←up];simp [c]) (cc0 hw _ (by omega)) (by simpa [vecMulVec,J0,e0,Pi.single_apply,Nat.mod_eq_of_lt hp] using X0.trans (Fa.consts w hw p (by omega) 0 (by simp)).2.2.2.2) (fun n h q=>⟨((PX n h).2.2 p hp q q.2).trans' (le_of_eq ?_),1,by simp,fun z e=>by simp [-vecMulVec_one,-one_vecMulVec,vecMulVec_mulVec,e,qf];pos⟩) f
  --> n : ℕ;  h : n < 3;  q : Fin 3
  --> ⊢ qf ((L * nM (gramX w n) * Lᵀ) ⊙ (Cᵀ * Up q * C)) (vecMulVec e0 1 0) = ∑ i ∈ range (dim w 6), ∑ j ∈ range (dim w 6), gramX w n i j * if ↑q = 0 then qv w i * qv w j else lowD (3 * ↑q + 1 + p) w i j + gy w ↑q * (met 0 w i j - qv w i * qv w j)
  trans ip (L*nM (gramX w n)*Lᵀ) (Cᵀ*Up q*C);/-> ⊢ … = ip (L * nM (gramX w n) * Lᵀ) (Cᵀ * Up q * C) -/ simp [ip_sum,qf_sum,vecMulVec]
  --> ⊢ ip (L * nM (gramX w n) * Lᵀ) (Cᵀ * Up q * C) = …
  trans ip (nM (gramX w n)) (Up q)
  --> ⊢ ip (L * nM (gramX w n) * Lᵀ) (Cᵀ * Up q * C) = ip (nM (gramX w n)) (Up q)
  · have:=congr($dᵀ);simp at this;/-> this : Lᵀ * Cᵀ = 1 -/ simp [ip,mul_assoc,trace_mul_comm L,←mul_assoc Lᵀ,d,this]
  --> ⊢ ip (nM (gramX w n)) (Up q) = …
  · by_cases e:q=0<;>simp [ip_sum,sum_range,Up,e,TD,M,Q,vecMulVec,qq,mm,lm]
end TN

end
end

section -- Mps


open Finset Matrix Kronecker Numerics
noncomputable section
namespace TN
fins ι κ α β D S O
variable {n:ℕ} [NeZero n] [Unique O]
def mps (n) (A:D→ Mat α α) (σ:Fin n→ D) := trp fun i=>A (σ i)
lemma kp_mps (φ:Mat D D) (A:D→ Mat α α) : kp _ φ*ᵥmps n A=mps n (ap φ A) := by ext;simp only [mps,ap,trp_sum,trp_smul];/-> x✝ : Fin n → D  ⊢ (kp (Fin n) φ *ᵥ mps n A) x✝ = ∑ x, (∏ i, φ (x✝ i) (x i)) * trp fun i => A (x i) -/ rfl
lemma mpo_mps (t:Ten D β) (A:D→ Mat α α) : mpo n t*ᵥmps n A=mps n fun a=>∑b,t a b⊗ₖA b := by ext;simp only [mps,trp_sum,←trp_mul];/-> x✝ : Fin n → D  ⊢ (mpo n t *ᵥ mps n A) x✝ = ∑ x, (trp fun i => t (x✝ i) (x i)) * trp fun i => A (x i) -/ rfl
lemma mps_dot (φ) (A:D→ Mat α α) (B:D→ Mat β β) (I:Mat α α) (K:Mat β β) : mps n (A ·*I)⬝ᵥkp _ φ*ᵥmps n (B ·*K)=((chan φ A B*K⊗ₖI)^n).trace := by
  rw [kp_mps,dotProduct_comm,←trp_const];simp only [dotProduct,mps,trp_mul]
  --> ⊢ (∑ i, trp fun i_1 => kroneckerMap (fun x1 x2 => x1 * x2) (ap φ (fun x => B x * K) (i i_1)) (A (i i_1) * I)) = trp fun x => chan φ A B * …
  refine (trp_sum fun _ s=>ap φ (B ·*K) s⊗ₖ(A s*I)).symm.trans (congrArg _ (funext fun _=>?_))
  --> x✝ : Fin n  ⊢ ∑ a, kroneckerMap (fun x1 x2 => x1 * x2) (ap φ (fun x => B x * K) a) (A a * I) = …
  simp [chan,sum_mul,←mul_kronecker_mul];congr! 1;ext;/-> x✝ : D;  a✝ : x✝ ∈ univ;  i✝ j✝ : β × α  ⊢ kroneckerMap (fun x1 x2 => x1 * x2) (ap φ (fun x => B x * K) x✝) (A x✝ * I) i✝ j✝ = (∑ x, φ x✝ x • kroneckerMap (fun x1 x2 => x1 * x2) (B x * K) (A x✝ * I)) i✝ j✝ -/ simp [Matrix.sum_apply,sum_mul,mul_assoc]
@[simp] lemma kp_one : kp ι (1:Mat D D)=1 := by ext;/-> i✝ j✝ : ι → D  ⊢ kp ι 1 i✝ j✝ = 1 i✝ j✝ -/ simp [kp,one_apply,prod_boole,funext_iff]
lemma kp_T (G:Mat D S) : (kp ι G)ᵀ=kp ι Gᵀ := rfl
lemma tr_cp (G:Mat D S) (J:Mat D D) (d:(ι→ S)→ℝ) : ((kp ι G*diagonal d*(kp ι G)ᵀ*kp ι J)^n).trace=∑s:Fin n×ι→ S,∏z,d (fun v=>s (z,v))*∏v,(Gᵀ*J*G) (s (z,v)) (s (z+1,v)) := by
  simp only [Matrix.mul_assoc];rw [←trp_const,trp_comm,trp_eq,←(Equiv.curry ..).sum_comp];simp only [Matrix.mul_assoc,kp_T,kp_mul,diagonal_mul];/-> ⊢ ∑ x, ∏ x_1, d ((Equiv.curry (Fin n) ι S) x x_1) * kp ι (Gᵀ * (J * G)) ((Equiv.curry (Fin n) ι S) x x_1) ((Equiv.curry (Fin n) ι S) x (x_1 + 1)) = ∑ x, ∏ x_1, (d fun v => x (x_1, v)) * ∏ x_2, (Gᵀ * (J * G)) (x (x_1, x_2)) (x (x_1 + 1, x_2)) -/ rfl
lemma mpo_cp (w) (A B G:Mat D (Fi w 7)) : mpo n (cp A B (zB w G))=kp (Fin n) G*diagonal (fun s:Fin n→ Fi w 7=>∏i,lv w 2 (s i)*(Bᵀ*A) (s i) (s (i+1)))*(kp (Fin n) G)ᵀ := by
  ext a b;rw [mul_apply];simp only [ring,of_apply,trp_eq,cp,mul_apply (N:=_ᵀ),mul_diagonal,Fintype.prod_sum];rw [sum_comm];congr! 1 with s
  --> a b : Fin n → D;  s : Fin n → Fi w 7;  a✝ : s ∈ univ
  --> ⊢ ∑ x, ∏ i, A (x i) (s i) * zB w G (s i) (a i) (b i) * Bᵀ (s i) (x (i + 1)) = (kp (Fin n) G a s * …) * (kp (Fin n) G)ᵀ s b
  have e (f:Fin n→ℝ) : ∏i,f i=∏i,f (i+1) := (Equiv.prod_comp (.addRight 1) f).symm
  simp only [prod_mul_distrib,mul_apply,Fintype.prod_sum,mul_sum,sum_mul]
  --> ⊢ ∑ x, ((∏ x_1, A (x x_1) (s x_1)) * ∏ x, zB w G (s x) (a x) (b x)) * ∏ x_1, Bᵀ (s x_1) (x (x_1 + 1)) = ∑ i, kp (Fin n) G a s * ((∏ x, lv w 2 ↑(s x)) * ((∏ x, Bᵀ (s x) (i x)) * ∏ x, A (i x) (s (x + 1)))) * (kp (Fin n) G)ᵀ s b
  refine Fintype.sum_equiv (rot 1) _ _ fun x=>?_;rw [e fun i=>A (x i) _];simp [rot,zB,kp,vecMulVec,prod_mul_distrib,add_comm];/-> x : Fin n → D  ⊢ (∏ i, A (x (i + 1)) (s (i + 1))) * ((∏ x, leaf w 2 0 0 (↑(s x)) 0) * ((∏ x, G (a x) (s x)) * ∏ x, G (b x) (s x))) * ∏ x_1, B (x (x_1 + 1)) (s x_1) = (∏ x, G (a x) (s x)) * ((∏ x, leaf w 2 0 0 (↑(s x)) 0) * ((∏ x_1, B (x (x_1 + 1)) (s x_1)) * ∏ x_1, A (x (x_1 + 1)) (s (x_1 + 1)))) * ∏ x, G (b x) (s x) -/ ring
def Zip (A:D→ Mat α α) (V:Mat α (O×κ)) (F:Mat α (D×κ)) := ∀s i r,(A s*V) i r=F i (s,r.2)
lemma Zip.chan {A:D→ Mat α α} {B:D→ Mat β β} {V:Mat α (O×κ)} {W:Mat β (O×κ)} {F G} (a:Zip A V F) (b:Zip B W G) (φ) : chan φ A B*ᵥ(V*Wᵀ).vec=(F*(mx (K:=κ) φ*Gᵀ)).vec := by
  have (s t:D) : A s*(V*Wᵀ)*(B t)ᵀ=A s*V*(B t*W)ᵀ := by simp [Matrix.mul_assoc]
  simp only [TN.chan,sum_mulVec,smul_mulVec,kronecker_mulVec_vec,this];ext
  --> x✝ : β × α  ⊢ (∑ x, ∑ x_1, φ x x_1 • (A x * V * (B x_1 * W)ᵀ).vec) x✝ = (F * (mx φ * Gᵀ)).vec x✝
  simp [-transpose_mul,mul_apply (M:=F),mx_ap,mul_apply (M:=A _*V),a _ _,b _ _,Fintype.sum_prod_type,mul_sum,sum_comm (γ:=κ) (α:=D),mul_left_comm]
lemma side_one (X:D→ Mat ι ι) : side (fun _ _:O=>1) X=fun s=>cm (X s) := by ext;/-> x✝ : D;  i✝ j✝ : O × ι  ⊢ side (fun x x_1 => 1) X x✝ i✝ j✝ = cm (X x✝) i✝ j✝ -/ simp [side,cm,Matrix.sum_apply,one_apply,eq_iff_true_of_subsingleton]
lemma zipX {X:D→ Mat ι ι} (h:∀s,(X s)ᵀ=X s) (e:Mat ι ι) (M:Mat ι κ) : Zip (side (fun _ _:O=>1) X) ((1:Mat O O)⊗ₖe*cm (D:=O) M) ((st O X)ᵀ*cm (D:=D) (e*M)) := fun s i r=>by
  --> ⊢ (side (fun x x_1 => 1) X s * (kroneckerMap (fun x1 x2 => x1 * x2) 1 e * cm M)) i r = ((st O X)ᵀ * cm (e * M)) i (s, r.2)
  simp [side_one,kron_eq];generalize e*M=N;rw [←h];/-> N : Matrix ι κ ℝ  ⊢ cm ((X s)ᵀ * N) i r = ((st O X)ᵀ * cm N) i (s, r.2) -/ simp [cm,st,mul_apply,one_apply,eq_iff_true_of_subsingleton,Fintype.sum_prod_type]
lemma zipB {w} (G H:Mat D (Fi w 7)) {J:Mat D D} (h:Jᵀ=J) (X:D→ Mat ι ι) (e C:Mat ι ι) (Y:D→ Mat ι κ) : Zip (side (cp G G (zB w H) · ·*J) X) (J⊗ₖe*(cm (D:=D) C*st O Y))
    (mx (K:=ι) H*(mx (K:=ι) (ld w 2 7)*bd (ap (J*G)ᵀ X)*cm (D:=Fi w 7) (e*C)*bd (ap (J*H)ᵀ Y))*mx (K:=κ) Gᵀ) := fun s i r=>by
  --> ⊢ (side (fun x1 x2 => cp G G (zB w H) x1 x2 * J) X s * (kroneckerMap (fun x1 x2 => x1 * x2) J e * (cm C * st O Y))) i r = (mx H * (mx (ld w 2 7) * bd (ap (J * G)ᵀ X) * cm (e * C) * bd (ap (J * H)ᵀ Y)) * mx Gᵀ) i (s, r.2)
  have a : side (cp G G (zB w H) · ·*J) X s=mx (K:=ι) H*bd (fun t:Fi w 7=>G s t•lv w 2 t•ap (J*G)ᵀ X t)*mx (K:=ι) Hᵀ := by
    simp only [side,cp,Matrix.mul_assoc,transpose_mul,h];generalize Gᵀ*J=K
    --> K : Matrix (Fi w 7) D ℝ
    --> ⊢ ∑ x, kroneckerMap (fun x1 x2 => x1 * x2) (of fun l r => (G * ((diagonal fun x => zB w H x l r) * K)) s x) (X x) = mx H * ((bd fun t => G s t • lv w 2 ↑t • ap K X t) * mx Hᵀ)
    ext;simp only [mx_ap,bd_ap];simp [mx,one_apply,Matrix.sum_apply,mul_apply (M:=G),mul_sum,sum_mul,zB,vecMulVec];rw [sum_comm];congr! 2;/-> x✝¹ : Fi w 7;  a✝¹ : x✝¹ ∈ univ;  a✝ : x✝ ∈ univ  ⊢ G s x✝¹ * (leaf w 2 0 0 (↑x✝¹) 0 * (H i✝.1 x✝¹ * H j✝.1 x✝¹) * K x✝¹ x✝) * X x✝ i✝.2 j✝.2 = H i✝.1 x✝¹ * (G s x✝¹ * (leaf w 2 0 0 (↑x✝¹) 0 * (K x✝¹ x✝ * X x✝ i✝.2 j✝.2)) * H j✝.1 x✝¹) -/ ring
  have b : mx (K:=ι) Hᵀ*(J⊗ₖe*(cm (D:=D) C*st O Y))=cm (D:=Fi w 7) (e*C)*st O (ap (J*H)ᵀ Y) := by simp [st_ap,kron_eq,Matrix.mul_assoc,h]
  rw [a,Matrix.mul_assoc,b,ld,mx_dg,bd_bd];generalize ap _ X=X,ap _ Y=Y,e*C=C
  --> a : side … X✝ s = (mx H * bd fun t => G s t • lv w 2 ↑t • ap (J * G)ᵀ X✝ t) * mx Hᵀ
  --> b : mx Hᵀ * (kroneckerMap (fun x1 x2 => x1 * x2) J e * (cm C✝ * st O Y✝)) = cm (e * C✝) * st O (ap (J * H)ᵀ Y✝)
  --> X : Fi w 7 → Mat ι ι;  Y : Fi w 7 → Mat ι κ;  C : Matrix ι ι ℝ
  --> ⊢ ((mx H * bd fun t => G s t • lv w 2 ↑t • X t) * (cm C * st O Y)) i r = (mx H * ((bd fun s => MA.lf w 2 0 0 (↑s) 0 • 1 * X s) * cm C * bd Y) * mx Gᵀ) i (s, r.2)
  simp only [Matrix.mul_assoc,mx_ap,bd_ap,cm_ap];simp [st,mx,one_apply,mul_sum];congr! 4;/-> x✝² : Fi w 7;  a✝² : x✝² ∈ univ;  x✝¹ : ι;  a✝¹ : x✝¹ ∈ univ;  x✝ : ι;  a✝ : x✝ ∈ univ  ⊢ G s x✝² * (leaf w 2 0 0 (↑x✝²) 0 * X x✝² i.2 x✝¹) * (C x✝¹ x✝ * Y x✝² x✝ r.2) = leaf w 2 0 0 (↑x✝²) 0 * X x✝² i.2 x✝¹ * (C x✝¹ x✝ * (Y x✝² x✝ r.2 * G s x✝²)) -/ ring
lemma tail_le (Y:Mat α κ) (F:Mat α β) (Z:Mat α ι) {t:ℝ} (t0:0≤ t) :
    fro (t•(Y*Yᵀ)-F*Fᵀ)^2≤ tailR (ip F F-ip ((t•(Y*Yᵀ)+F*Fᵀ)*Z) (Z*(1+(1-Zᵀ*Z)))+t*ip Y Y) (let W:=(t•(Y*Yᵀ)-F*Fᵀ)*Z;fro W^2-(fro (Zᵀ*W)^2-fro W^2)) := by
  obtain ⟨R,s,r,e⟩ : ∃R:Mat α α,Rᵀ=R∧R*R=1-Z*(1+(1-Zᵀ*Z))*Zᵀ∧R=1-Z*Zᵀ := ⟨1-Z*Zᵀ,by simp,by simp [Matrix.mul_add,Matrix.add_mul,Matrix.mul_sub,Matrix.sub_mul,Matrix.mul_assoc];abel,rfl⟩
  generalize 1-Zᵀ*Z=E at *
  --> E : Matrix ι ι ℝ;  r : R * R = 1 - Z * (1 + E) * Zᵀ
  --> ⊢ fro (t • (Y * Yᵀ) - F * Fᵀ) ^ 2 ≤ tailR (ip F F - ip ((t • (Y * Yᵀ) + F * Fᵀ) * Z) (Z * (1 + E)) + t * ip Y Y) …
  have p {κ:Type} [Fintype κ] [DecidableEq κ] (Y:Mat α κ) : nu 1 (R*(Y*Yᵀ)*R)≤ ip Y Y-ip (Y*Yᵀ*Z) (Z*(1+E)) := by
    grw [show R*(Y*Yᵀ)*R=R*Y*(R*Y)ᵀ by simp [s,Matrix.mul_assoc],nu,if_neg one_ne_zero,fro_mul,opn_fro,fro_T,←sq,fro_ip]
    --> ⊢ ip (R * Y) (R * Y) ≤ ip Y Y - ip (Y * Yᵀ * Z) (Z * (1 + E))
    simp [ip,s,Matrix.mul_assoc,←Matrix.mul_assoc R,r,Matrix.mul_sub,Matrix.sub_mul,trace_mul_comm Zᵀ,trace_mul_comm Y]
  have a : nu 1 (R*(t•(Y*Yᵀ)-F*Fᵀ)*R)≤ ip F F-ip ((t•(Y*Yᵀ)+F*Fᵀ)*Z) (Z*(1+E))+t*ip Y Y := by
    grw [show R*(t•(Y*Yᵀ)-F*Fᵀ)*R=t•(R*(Y*Yᵀ)*R)+(-1:ℝ)•(R*(F*Fᵀ)*R) by simp [mul_add,add_mul,sub_eq_add_neg],nu_add,nu_smul,nu_smul,p,p]
    --> ⊢ |t| * (ip Y Y - ip (Y * Yᵀ * Z) (Z * (1 + E))) + |(-1)| * (ip F F - ip (F * Fᵀ * Z) (Z * (1 + E))) ≤ …
    simp [ip,abs_of_nonneg t0,Matrix.add_mul];/-> ⊢ t * ((Yᵀ * Y).trace - (Zᵀ * (Y * Yᵀ) * (Z * (1 + E))).trace) + ((Fᵀ * F).trace - (Zᵀ * (F * Fᵀ) * (Z * (1 + E))).trace) ≤ (Fᵀ * F).trace - (t * (Zᵀ * (Y * Yᵀ) * (Z * (1 + E))).trace + (Zᵀ * (F * Fᵀ) * (Z * (1 + E))).trace) + t * (Yᵀ * Y).trace -/ linarith
  have d : (t•(Y*Yᵀ)-F*Fᵀ)ᵀ=t•(Y*Yᵀ)-F*Fᵀ := by simp
  generalize t•(Y*Yᵀ)-F*Fᵀ=Δ at d a;generalize _+t*ip Y Y=τ at a;change fro _≤_ at a;have:=(fro0 _).trans a
  --> Δ : Matrix α α ℝ;  d : Δᵀ = Δ;  τ : ℝ;  a : fro (R * Δ * R) ≤ τ;  this : 0 ≤ τ
  --> ⊢ fro Δ ^ 2 ≤ tailR τ (let W := Δ * Z; fro W ^ 2 - (fro (Zᵀ * W) ^ 2 - fro W ^ 2))
  have b : ip (R*Δ*R) Δ=fro Δ^2-2*fro (Δ*Z)^2+fro (Zᵀ*Δ*Z)^2 := by
    have:=trace_mul_comm (Δ*Z) (Zᵀ*Δ)
    --> this : (Δ * Z * (Zᵀ * Δ)).trace = (Zᵀ * Δ * (Δ * Z)).trace
    simp [e,fro_ip,ip,d,mul_sub,sub_mul,Matrix.mul_assoc,trace_mul_comm Z] at this ⊢;/-> this : (Δ * (Z * (Zᵀ * Δ))).trace = (Zᵀ * (Δ * (Δ * Z))).trace  ⊢ (Δ * Δ).trace - (Δ * (Z * (Zᵀ * Δ))).trace - ((Zᵀ * (Δ * (Δ * Z))).trace - (Zᵀ * (Δ * (Z * (Zᵀ * (Δ * Z))))).trace) = (Δ * Δ).trace - 2 * (Zᵀ * (Δ * (Δ * Z))).trace + (Zᵀ * (Δ * (Z * (Zᵀ * (Δ * Z))))).trace -/ linarith
  have c:=le_of_abs_le (ip_le (R*Δ*R) Δ);grw [a] at c
  --> c : ip (R * Δ * R) Δ ≤ τ * fro Δ
  have : 2*fro Δ-τ≤√(τ*τ+4*(fro (Δ*Z)^2-(fro (Zᵀ*(Δ*Z))^2-fro (Δ*Z)^2))) := Real.le_sqrt_of_sq_le (by rw [←Matrix.mul_assoc];/-> ⊢ (2 * fro Δ - τ) ^ 2 ≤ τ * τ + 4 * (fro (Δ * Z) ^ 2 - (fro (Zᵀ * Δ * Z) ^ 2 - fro (Δ * Z) ^ 2)) -/ linarith)
  unfold tailR;gcongr;/-> ⊢ fro Δ ≤ (τ + √(τ * τ + 4 * let W := Δ * Z; fro W ^ 2 - (fro (Zᵀ * W) ^ 2 - fro W ^ 2))) / 2 -/ linarith
lemma vac_in [Zero α] {X e:Mat α α} (s:Xᵀ=X) (t:eᵀ=e) (o:opn e≤1) (h:e*ᵥe0=e0) {k} (n4:4≤ k) : let f:=(vacuum · k (X 0 0) (∑i,X i 0^2) (fro X^2));0< f 2→ In ((X*e)^k).trace f := by
  have P : opn (pj e0 e0:Mat α α)≤1 := (pj_le nr_e0 (by simp)).trans nr_e0.le
  have x : X*ᵥe0=(X · 0) := by ext;/-> x✝ : α  ⊢ (X *ᵥ e0) x✝ = X x✝ 0 -/ simp [e0]
  have y : ∑i,X i 0^2=nr (X*ᵥe0)^2 := by rw [nr_sq,x]
  have b : nr (pj e0 e0*ᵥX*ᵥe0)≤√(∑i,X i 0^2-X 0 0^2) := Real.le_sqrt_of_sq_le (by rw [y,pyth nr_e0 (X*ᵥe0)];/-> ⊢ nr (pj e0 e0 *ᵥ X *ᵥ e0) ^ 2 ≤ (e0 ⬝ᵥ X *ᵥ e0) ^ 2 + nr (pj e0 e0 *ᵥ X *ᵥ e0) ^ 2 - X 0 0 ^ 2 -/ simp [x])
  have a : (X*e)*ᵥe0=X*ᵥe0 := by rw [←mulVec_mulVec,h]
  refine Trial.gapped (J:=e) (u:=e0) (e:=e0) (j:=fun _=>1) (μs:=fun _=>X 0 0) ⟨by simp [s,t,mul_assoc],o,by simp [In,h],by rw [dotT,t,h,a];simp [In,x],by simp,by simpa [a,pj_ap,x] using b,by simp⟩ ⟨nr_e0,by rwa [a],?_,?_,?_⟩ n4 (abs_nonneg _)
  --> ⊢ nr (pj e0 e0 *ᵥ (X * e)ᵀ *ᵥ e0) ≤ √(∑ i, X i 0 ^ 2 - X 0 0 ^ 2)
  · grw [show pj e0 e0*ᵥ(X*e)ᵀ*ᵥe0=e*ᵥpj e0 e0*ᵥX*ᵥe0 by simp only [transpose_mul,s,t,←mulVec_mulVec,pj_ap,dotT _ _ e,h,mulVec_sub,mulVec_smul],nr_mul,o,b,one_mul]
  --> ⊢ opn (pj e0 e0 * (X * e) * pj e0 e0) ≤ √(fro X ^ 2 - ∑ i, X i 0 ^ 2)
  · rw [y];nth_rw 3 [←s];grw [←(peel nr_e0 X).1,Real.sqrt_sq (fro0 _),←mul_assoc,opn_mul,P,opn_mul,o,opn_fro];/-> ⊢ fro (pj e0 e0 * X) * 1 * 1 ≤ fro (pj e0 e0 * X) -/ simp
  --> ⊢ fro (X * e * (X * e)) ≤ fro X ^ 2
  · have : fro (X*e)≤ fro X := by grw [←fro_T,transpose_mul,s,t,fro_mul,o,one_mul]
    grw [fro_mul,opn_fro,this,this,sq]
lemma Trial.of {T J:Mat α α} {u} {j m g v w:ℕ→ℝ} (s:Tᵀ=T) (sJ:Jᵀ=J) (o:opn J≤1) (p:0< g 0) (hj:In (u⬝ᵥJ*ᵥu) j) (hg:In (u⬝ᵥu) g) (hm:In ((T*J)*ᵥu⬝ᵥJ*ᵥu) m) (hv:In ((T*J)*ᵥu⬝ᵥu) v) (hw:In ((T*J)*ᵥu⬝ᵥ(T*J)*ᵥu) w) :
    Trial (T*J) J u j m (ratio (v 0) (g 1)) (g 1) (resid (ratio (v 0) (g 1)) (g 0) (g 1) (v 0) (w 1)) := by
  rw [←nr_dot] at hg hw;rw [dotProduct_comm] at hm hv;have : 0≤ ratio (v 0) (g 1) := abs_nonneg _
  --> hg : In (nr u ^ 2) g;  hm : In (J *ᵥ u ⬝ᵥ (T * J) *ᵥ u) m;  hv : In (u ⬝ᵥ (T * J) *ᵥ u) v
  --> hw : In (nr ((T * J) *ᵥ u) ^ 2) w
  generalize ratio _ _=t at this
  --> t : ℝ;  this : 0 ≤ t  ⊢ Trial (T * J) J u j m t (g 1) (resid t (g 0) (g 1) (v 0) (w 1))
  have r:=rel_le (v:=(T*J)*ᵥu-t•u) (r:=w 1-2*t*v 0+t^2*g 1) (by grw [res_sq,hw.2,hg.2,hv.1]) hg.1 p
  --> r : nr ((T * J) *ᵥ u - t • u) ≤ √((w 1 - 2 * t * v 0 + t ^ 2 * g 1) / g 0) * nr u ∧ 0 < nr u
  exact ⟨by simp [s,sJ,mul_assoc],o,hj,by rwa [dotT,sJ],hg.2,r.1,r.2⟩
end TN

end
end

section -- Net

open Finset Matrix Kronecker Numerics
noncomputable section
namespace TN
fins ι κ α β
variable {w:ℕ}
@[simp] lemma lk1 [Fact Facts] (a n m) : lk w a 1 n m=(lk w a 0 m n)ᵀ := (lm1 (i:=0)).2
def cS (w k p f:ℕ) : Ten (Fin 2) (Fin 3) := fun a b=>nM (cs w k p f (a+b))
lemma cS_eq (k p f) : cS w k p f=if p<3∧k<2*p then fun a b=>if a=0∧b=0 then 1 else 0 else cT (cid w (p+p/3*(k%2))) f := by
  unfold cS cs;split;swap;/-> h✝ : ¬(p < 3 ∧ k < 2 * p)  ⊢ (fun a b => nM fun q r => cf (cid w (p + p / 3 * (k % 2))) f (↑a + ↑b) q r) = cT (cid w (p + p / 3 * (k % 2))) f -/ rfl
  --> h✝ : p < 3 ∧ k < 2 * p
  --> ⊢ (fun a b => nM fun q r => ↑(if ↑a + ↑b = 0 ∧ q = r then 1 else 0)) = fun a b => if a = 0 ∧ b = 0 then 1 else 0
  ext;/-> x✝¹ x✝ : Fin 2;  i✝ j✝ : Fin 3  ⊢ nM (fun q r => ↑(if ↑x✝¹ + ↑x✝ = 0 ∧ q = r then 1 else 0)) i✝ j✝ = (if x✝¹ = 0 ∧ x✝ = 0 then 1 else 0) i✝ j✝ -/ split<;>simp [one_apply,Fin.val_inj, *]
def Wit (w k) (U Ω j:Mat α β) := wit w k 0=ip U j∧witM w k=ip Ω j∧fro U^2≤ witU w k∧fro (theta w k•U-Ω)^2≤ witR w k
variable [Fact Facts]
lemma side4 : 4≤ sideA := by linarith [Fa.mix0.2.1]
instance : NeZero sideA := .of_gt side4
instance : NeZero sideB := .of_gt Fa.levels.1
variable (hw:w<10)
include hw
lemma bb {Y:Mat α κ} {P:Mat α β} {I:Mat α α} (s:Iᵀ=I) (Z:Mat α ι) : let t:=theta w 4;wit w 4 0=fro (Yᵀ*(I*Y))^2∧wit w 4 1=fro (Pᵀ*(I*Y))^2∧wit w 4 2=ip Y Y∧wit w 4 3=(let W:=(t•(Y*Yᵀ)-P*Pᵀ)*Z;fro W^2-(fro (Zᵀ*W)^2-fro W^2))∧wit w 4 4=fro (Yᵀ*Y)^2∧
    wit w 4 5=ip P P∧wit w 4 6=ip ((t•(Y*Yᵀ)+P*Pᵀ)*Z) (Z*(1+(1-Zᵀ*Z)))→ Wit w 4 (Y*Yᵀ) (P*Pᵀ) (I*Y*(I*Y)ᵀ) := by
  intro t ⟨a,b,c,d,e,f,g⟩;obtain ⟨t0,l,-⟩:=Fa.levels.2 w hw
  --> t : ℝ;  a : wit w 4 0 = fro (Yᵀ * (I * Y)) ^ 2;  b : wit w 4 1 = fro (Pᵀ * (I * Y)) ^ 2
  --> c : wit w 4 2 = ip Y Y
  --> d : wit w 4 3 = let W := (t • (Y * Yᵀ) - P * Pᵀ) * Z; fro W ^ 2 - (fro (Zᵀ * W) ^ 2 - fro W ^ 2)
  --> e : wit w 4 4 = fro (Yᵀ * Y) ^ 2;  f : wit w 4 5 = ip P P
  --> g : wit w 4 6 = ip ((t • (Y * Yᵀ) + P * Pᵀ) * Z) (Z * (1 + (1 - Zᵀ * Z)));  t0 : 0 ≤ theta w 4
  --> l : 0 ≤ wit w 4 4
  simp only [Wit,witM,witU,witR,lt_irrefl,↓reduceIte,a,b,c,d,e,f,g]
  --> ⊢ fro (Yᵀ * (I * Y)) ^ 2 = ip (Y * Yᵀ) (I * Y * (I * Y)ᵀ) ∧ fro (Pᵀ * (I * Y)) ^ 2 = ip (P * Pᵀ) (I * Y * (I * Y)ᵀ) ∧ fro (Y * Yᵀ) ^ 2 ≤ fro (Yᵀ * Y) ^ 2 ∧ fro (theta w 4 • (Y * Yᵀ) - P * Pᵀ) ^ 2 ≤ tailR (ip P P - ip ((t • (Y * Yᵀ) + P * Pᵀ) * Z) (Z * (1 + (1 - Zᵀ * Z))) + theta w 4 * ip Y Y) (fro ((t • (Y * Yᵀ) - P * Pᵀ) * Z) ^ 2 - (fro (Zᵀ * ((t • (Y * Yᵀ) - P * Pᵀ) * Z)) ^ 2 - fro ((t • (Y * Yᵀ) - P * Pᵀ) * Z) ^ 2))
  refine ⟨?_,?_,by simp [fro_ip,ip,Matrix.mul_assoc,trace_mul_comm Y],tail_le _ _ _ t0⟩<;>rw [←fro_T,fro_ip]<;>simp [ip,Matrix.mul_assoc,trace_mul_comm Y,trace_mul_comm P]
lemma e_good : Good (ld w 4 8) cl := ⟨ld_T ..,opn_le fun v=>sq_le (by simp [nr_sq,ld,mulVec_diagonal,mul_pow,←sq_abs (leaf ..),show ∀i:Fi w 8,|leaf w 4 0 0 i 0|=1 from fun i=>(Fa.signs w hw).1 i i.2]),fun i j h=>diagonal_apply_ne _ (h∘ congrArg _)⟩
variable {L J:Mat (Fi w 6) (Fi w 6)} (F:Frame (mm w) (et w) L J (uu w) (kap w))
include F
lemma chan_in [Zero α] [Zero β] (k) {s:Ten α (Fi w 6)} {t t':Ten β (Fi w 6)} {I:Mat α α} {K:Mat β β} {V:Mat (α×Fi w 8) (Fi w 1×κ)} {W:Mat (β×Fi w 8) (Fi w 1×κ)} {P Q} (φ) : let X:=ap L (lt w 10 6 8);let e:=ld w 4 8
    Zip (side s X) (I⊗ₖe*V) P→ Zip (side t X) (K⊗ₖe*W) Q→(k<5∧(∀l r,t' l r*fo (k%2) J=φ*t l r)∧(∀f,Sites (Gam L) f (fun l r=>(s l r)ᵀ) (cS w k 1 f)∧Sites (Gam L) f t' (cS w k 2 f))∧Good I cl∧Good K cl∧(∀l r,s r l=s l r)∧∀l r,t r l=t l r)→
    Wit w k (V*Wᵀ) (P*(mx (K:=κ) φ*Qᵀ)) (I⊗ₖe*V*(K⊗ₖe*W)ᵀ)→ In (mps sideA (side s X ·*I⊗ₖe)⬝ᵥkp _ φ*ᵥmps _ (side t X ·*K⊗ₖe)) (lev3 w k) := by
  intro X e y z ⟨hk,c,h,gI,gK,ss,tt⟩ ⟨w0,w1,w2,w3⟩
  --> X : Fi w 6 → Mat (Fi w 8) (Fi w 8);  e : Matrix (Fi w 8) (Fi w 8) ℝ
  --> y : Zip (side s X) (kroneckerMap (fun x1 x2 => x1 * x2) I e * V) P
  --> z : Zip (side t X) (kroneckerMap (fun x1 x2 => x1 * x2) K e * W) Q;  hk : k < 5
  --> c : ∀ (l r : β), t' l r * fo (k % 2) J = φ * t l r
  --> h : ∀ (f : ℕ), Sites (Gam L) f (fun l r => (s l r)ᵀ) (cS w k 1 f) ∧ Sites (Gam L) f t' (cS w k 2 f)
  --> gI : Good I cl;  gK : Good K cl;  ss : ∀ (l r : α), s r l = s l r;  tt : ∀ (l r : β), t r l = t l r
  --> w0 : wit w k 0 = ip (V * Wᵀ) (kroneckerMap (fun x1 x2 => x1 * x2) I e * V * (kroneckerMap (fun x1 x2 => x1 * x2) K e * W)ᵀ)
  --> w1 : witM w k = ip (P * (mx φ * Qᵀ)) (kroneckerMap (fun x1 x2 => x1 * x2) I e * V * (kroneckerMap (fun x1 x2 => x1 * x2) K e * W)ᵀ)
  --> w2 : fro (V * Wᵀ) ^ 2 ≤ witU w k;  w3 : fro (theta w k • (V * Wᵀ) - P * (mx φ * Qᵀ)) ^ 2 ≤ witR w k
  have ge : Good e cl := e_good hw
  have g:=(gK.kron ge).kron (gI.kron ge)
  --> g : Good (kroneckerMap (fun x1 x2 => x1 * x2) (kroneckerMap (fun x1 x2 => x1 * x2) K e) (kroneckerMap (fun x1 x2 => x1 * x2) I e)) (Prod.map (Prod.map cl cl) (Prod.map cl cl))
  let N (f) := of fun a b:(Fin 2×Fin 2)×Fin 2×Fin 2=>chN w k f (en a) (en b)
  have M (f) : Maj f (chan φ (side s X) (side t X)*(K⊗ₖe)⊗ₖ(I⊗ₖe)) _ (N f) := .good (by
    --> f : ℕ  ⊢ Maj f (chan φ (side s X) (side t X)) (Prod.map (Prod.map cl cl) (Prod.map cl cl)) (N f)
    have S:=sites hw F f (k%2) (by omega)
    --> S : have X := ap L (lt w 10 6 8); Sites (Gam L) f (cp (vecMulVec e0 1) 1 X) (cT (cid w 0) f) ∧ Sites (Gam L) f (cp (fo (k % 2) J * (L * gv w)) (L * gv w) (zB w (L * gh w))) (cT (cid w (1 + k % 2)) f) ∧ Sites (Gam L) f (cp (fo (k % 2) J) (vecMulVec e0 1) X) (cT (cid w (3 + k % 2)) f)
    convert chan_maj (c0:=cS w k 0 f) (c3:=cS w k 3 f) c (by simpa [cS_eq] using S.1) (h f).1 (h f).2 (by simpa [cS_eq] using S.2.2)
    --> x✝¹ x✝ : (Fin 2 × Fin 2) × Fin 2 × Fin 2
    --> ⊢ chN w k f (en x✝¹) (en x✝) = (cS w k 0 f x✝¹.2.2 x✝.2.2 * cS w k 1 f x✝¹.2.1 x✝.2.1 * cS w k 2 f x✝¹.1.1 x✝.1.1 * cS w k 3 f x✝¹.1.2 x✝.1.2) 0 0
    have : ∀a:(Fin 2×Fin 2)×Fin 2×Fin 2,en a%2=a.2.2∧en a/2%2=a.2.1∧en a/4%2=a.1.2∧en a/8=a.1.1 := by decide
    simp only [N,chN,this,sum_range];rfl) g
  --> M : ∀ (f : ℕ), Maj f (chan φ (side s X) (side t X) * kroneckerMap (fun x1 x2 => x1 * x2) (kroneckerMap (fun x1 x2 => x1 * x2) K e) (kroneckerMap (fun x1 x2 => x1 * x2) I e)) (Prod.map (Prod.map cl cl) (Prod.map cl cl)) (N f)
  have sN : (N 0)ᵀ=N 0 := by ext;/-> i✝ j✝ : (Fin 2 × Fin 2) × Fin 2 × Fin 2  ⊢ (N 0)ᵀ i✝ j✝ = N 0 i✝ j✝ -/ simp only [N,transpose_apply,of_apply,chN,Nat.add_comm]
  have S : ∀f:ℕ→ℝ,∑i∈range 16,f i=_ := sum_en (ι:=(Fin 2×Fin 2)×Fin 2×Fin 2)
  --> S : ∀ (f : ℕ → ℝ), ∑ i ∈ range 16, f i = ∑ i, f (en i)
  have p (s h):=(Fa.psdT (w/5) (by omega) (w%5) (by omega) s h).2.2 k hk;rw [Nat.div_add_mod] at p
  --> p : ∀ s < 2, 0 < chD w k ∧ psd 16 fun i j => (if i = j then chD w k else 0) - sgn s * if i = 0 ∨ j = 0 then 0 else chN w k 0 i j
  have C:=(M 0).crude (b:=chB w k) (F:=chF w k) (by simp [Prod.ext_iff]) sN
    (Real.le_sqrt_of_sq_le (by rw [nr_sq,S];simp [-mulVec_mulVec,-en_prod,P1_dg,dg,mulVec_diagonal,e0,N,Enc.inj.eq_iff' (show en (0:(Fin 2×Fin 2)×Fin 2×Fin 2)=0 from rfl)];/-> ⊢ (∑ x, if x = 0 then 0 else chN w k 0 (en x) (en 0) ^ 2) ≤ ∑ x, if x = 0 then 0 else chN w k 0 (en x) 0 ^ 2 -/ rfl))
    (psd_op (fun s h=>(p s h).2) (p 0 two_pos).1 sN fun _ _=>rfl)
    (by grw [fro_mul,opn_fro,←sq,show fro _≤ fro _ from (M 1).le,fro_sq];simp only [chF,S];/-> ⊢ ∑ i, ∑ j, N 1 i j ^ 2 ≤ ∑ i, ∑ i_1, chN w k 1 (en i) (en i_1) ^ 2 -/ rfl)
  --> C : Crude (chan φ (side s X) (side t X) * kroneckerMap (fun x1 x2 => x1 * x2) (kroneckerMap (fun x1 x2 => x1 * x2) K e) (kroneckerMap (fun x1 x2 => x1 * x2) I e)) e0 (chB w k) (chD w k) (chF w k)
  obtain ⟨j0,ok⟩:=(Fa.levels.2 w hw).2.2.2.2.2.2 k hk
  --> j0 : 0 < wit w k 0;  ok : 0 < lev3 w k 2
  have j : ((K⊗ₖe)⊗ₖ(I⊗ₖe))*ᵥ(V*Wᵀ).vec=(I⊗ₖe*V*(K⊗ₖe*W)ᵀ).vec := by simp only [kronecker_mulVec_vec,transpose_mul,Matrix.mul_assoc]
  have E:=y.chan z φ;rw [←j,mulVec_mulVec] at E;rw [←ip_vec,←j] at w0 w1
  --> w0 : wit w k 0 = (V * Wᵀ).vec ⬝ᵥ kroneckerMap (fun x1 x2 => x1 * x2) (kroneckerMap (fun x1 x2 => x1 * x2) K e) (kroneckerMap (fun x1 x2 => x1 * x2) I e) *ᵥ (V * Wᵀ).vec
  --> w1 : witM w k = (P * (mx φ * Qᵀ)).vec ⬝ᵥ kroneckerMap (fun x1 x2 => x1 * x2) (kroneckerMap (fun x1 x2 => x1 * x2) K e) (kroneckerMap (fun x1 x2 => x1 * x2) I e) *ᵥ (V * Wᵀ).vec
  --> E : (chan φ (side s X) (side t X) * kroneckerMap (fun x1 x2 => x1 * x2) (kroneckerMap (fun x1 x2 => x1 * x2) K e) (kroneckerMap (fun x1 x2 => x1 * x2) I e)) *ᵥ (V * Wᵀ).vec = (P * (mx φ * Qᵀ)).vec
  have r:=rel_le (u:=(V*Wᵀ).vec) w3 (by grw [w0,le_abs_self (_⬝ᵥ_),bil_le,g.2];linarith) j0
  --> r : nr (vec (theta w k • (V * Wᵀ) - P * (mx φ * Qᵀ))) ≤ √(witR w k / wit w k 0) * nr (V * Wᵀ).vec ∧ 0 < nr (V * Wᵀ).vec
  rw [mps_dot];refine Trial.gapped (j:=fun _=>wit w k 0) (μs:=fun _=>witM w k) ⟨?_,g.2,⟨w0.le,w0.ge⟩,?_,w2,?_,r.2⟩ C side4 (abs_nonneg _) ok
  · rw [transpose_mul,g.1,mul_assoc];congr 2;ext i j
    --> i j : (β × Fi w 8) × α × Fi w 8
    --> ⊢ (chan φ (side s X) (side t X))ᵀ i j = chan φ (side s X) (side t X) i j
    have x (s l r) : X s r l=X s l r := congr($(X_T hw F s) l r)
    simp [chan,side,Matrix.sum_apply,ss i.2.1,tt i.1.1,x _ i.1.2,x _ i.2.2]
  --> ⊢ In ((V * Wᵀ).vec ⬝ᵥ kroneckerMap (fun x1 x2 => x1 * x2) (kroneckerMap (fun x1 x2 => x1 * x2) K e) (kroneckerMap (fun x1 x2 => x1 * x2) I e) *ᵥ (chan φ (side s X) (side t X) * kroneckerMap (fun x1 x2 => x1 * x2) (kroneckerMap (fun x1 x2 => x1 * x2) K e) (kroneckerMap (fun x1 x2 => x1 * x2) I e)) *ᵥ (V * Wᵀ).vec) fun x => witM w k
  · rw [E,dotT,g.1,dotProduct_comm];/-> ⊢ In ((P * (mx φ * Qᵀ)).vec ⬝ᵥ … *ᵥ (V * Wᵀ).vec) fun x => witM w k -/ exact ⟨w1.le,w1.ge⟩
  --> ⊢ nr ((chan φ (side s X) (side t X) * kroneckerMap (fun x1 x2 => x1 * x2) (kroneckerMap (fun x1 x2 => x1 * x2) K e) (kroneckerMap (fun x1 x2 => x1 * x2) I e)) *ᵥ (V * Wᵀ).vec - theta w k • (V * Wᵀ).vec) ≤ √(witR w k / wit w k 0) * nr (V * Wᵀ).vec
  · rw [E,←nr_neg,neg_sub];/-> ⊢ nr (theta w k • (V * Wᵀ).vec - (P * (mx φ * Qᵀ)).vec) ≤ √(witR w k / wit w k 0) * nr (V * Wᵀ).vec -/ exact r.1
omit F in
lemma turn (l r a b) : cp (L*gv w) (L*gv w) (zB w (L*gh w)) l r a b=cp (L*gv w) (L*gv w) (zB w (L*gh w)) a b l r := by
  let ρ (s:Fi w 7) : Fi w 7 := ⟨_,(Fa.turn w hw s s.2).1⟩
  have ri : Function.Involutive ρ := fun s=>Fin.ext (Fa.turn w hw s s.2).2.1
  have g (l s) : (L*gh w) l s=(L*gv w) l (ρ s) := by simp only [mul_apply];congr! 2 with i;exact (Fa.turn w hw s s.2).2.2 i i.2
  simp only [cp,mul_apply (N:=_ᵀ),mul_diagonal];rw [←ri.bijective.sum_comp];congr! 1 with s
  --> s : Fi w 7;  a✝ : s ∈ univ
  --> ⊢ (L * gv w) a (ρ s) * zB w (L * gh w) (ρ s) l r * (L * gv w)ᵀ (ρ s) b = (L * gv w) l s * zB w (L * gh w) s a b * (L * gv w)ᵀ s r
  simp [-transpose_mul,-lv,zB,vecMulVec,g,ri s,show lv w 2 (ρ s)=_ from Fa.turnW w hw s s.2];/-> ⊢ (L * gv w) a (ρ s) * (lv w 2 ↑s * ((L * gv w) l s * (L * gv w) r s)) * (L * gv w) b (ρ s) = (L * gv w) l s * (lv w 2 ↑s * ((L * gv w) a (ρ s) * (L * gv w) b (ρ s))) * (L * gv w) r s -/ ring
set_option maxHeartbeats 2000000 in
lemma ring_in : In ((mpo sideA (cp (J*(L*gv w)) (L*gv w) (zB w (L*gh w)))*kp (Fin sideA) J)^sideB).trace (lev2 w) := by
  obtain ⟨-,-,p,e1,v,ok,-⟩:=Fa.levels.2 w hw;have g:=F.good.pow sideA;have y:=(Fa.frame w hw).2.2.2 2 (by simp);have sJ:=F.good.1
  --> p : 0 < lev3 w 1 0;  e1 : lv w 4 0 = 1;  v : 0 < vac w 2;  ok : 0 < lev2 w 2
  --> g : Good (kp (Fin sideA) J) fun x => cl ∘ x;  y : 0 < gy w 2;  sJ : Jᵀ = J
  have s (z) := sn_sq (Γ:=Gam L) (q:=2) (y:=gy w 2) (U:=L*UU w 2) (by simp) rfl y z
  --> s : ∀ (z : Fi w 6 → ℝ), sn (Gam L) 2 z ^ 2 = nr ((L * UU w 2)ᵀ *ᵥ P1 *ᵥ z) ^ 2 + gy w 2 * nr (P1 *ᵥ z) ^ 2
  have C:=ring_crude (fun f a b q r=>(cc0 hw 1 (by simp) (a+b) (by omega) f q r).1) fun f=>((sites hw F f 0 two_pos).2.1.maj (y:=√(1/gy w 2)) (g:=loopG w) (by pos)
    (fun z i h=>by
      --> f : ℕ;  z : Fi w 6 → ℝ;  i : Fi w 6;  h : i ≠ 0  ⊢ |z i| ≤ √(1 / gy w 2) * sn (Gam L) 2 z
      have:=single_le_sum (fun i _=>sq_nonneg ((P1*ᵥz) i)) (mem_univ i)
      --> this : (P1 *ᵥ z) i ^ 2 ≤ ∑ x, (P1 *ᵥ z) x ^ 2
      refine sq_le ?_ (mul_nonneg (by pos) (sn0 ..));grw [mul_pow,Real.sq_sqrt (by pos),s,←sq_nonneg (nr _),nr_sq,←this];/-> ⊢ |z i| ^ 2 ≤ 1 / gy w 2 * (0 + gy w 2 * (P1 *ᵥ z) i ^ 2) -/ simp [P1_ap,e0,h,y.ne'])
    fun i=>Real.le_sqrt_of_sq_le (by
      --> f : ℕ;  i : Fi w 6
      --> ⊢ sn (Gam L) 2 (Pi.single i 1) ^ 2 ≤ ∑ k ∈ range (rk w), ∑ i ∈ range (dim w 6), gU w 2 i k * thinD 8 w i k + gy w 2
      have : nr (Pi.single i 1)=1 := by simp [nr]
      grs [s,mulVec_mulVec,nr_mul,this,opn_fro (_*_),show opn P1≤_ from pj_le nr_e0 (by simp)];simp only [nr_e0,mul_one,one_pow];gcongr
      --> ⊢ fro ((L * UU w 2)ᵀ * P1) ^ 2 ≤ ∑ k ∈ range (rk w), ∑ i ∈ range (dim w 6), gU w 2 i k * thinD 8 w i k
      trans ip (UU w 2) ((mm w-vecMulVec (qq w) (qq w))*UU w 2)
      --> ⊢ fro ((L * UU w 2)ᵀ * P1) ^ 2 ≤ ip (UU w 2) ((mm w - vecMulVec (qq w) (qq w)) * UU w 2)
      · rw [←fro_T,fro_ip,show mm w-_=Lᵀ*P1*L by simp [P1,pj,mul_sub,sub_mul,F.hm,mul_vecMulVec,vecMulVec_mul,←mulVec_transpose,F.hq]];/-> ⊢ ip ((L * UU w 2)ᵀ * P1)ᵀ ((L * UU w 2)ᵀ * P1)ᵀ ≤ ip (UU w 2) (Lᵀ * P1 * L * UU w 2) -/ simp [ip,Matrix.mul_assoc,←Matrix.mul_assoc P1 P1]
      --> ⊢ ip (UU w 2) ((mm w - vecMulVec (qq w) (qq w)) * UU w 2) ≤ …
      · rw [ip_sum,sum_comm];simp [sum_range,thinD_eq,thinDF,thinS,form,mul_apply,UU];rw [←mm_T hw];simp [mm,lm,vecMulVec,qq,mul_comm])).good g
  --> C : Crude (mpo sideA (cp (fo 0 J * (L * gv w)) (L * gv w) (zB w (L * gh w))) * kp (Fin sideA) J) e0 (ringB (cid w 1) + ringK (cid w 1) (↑(Fintype.card (Fi w 6)) * √(1 / gy w 2) * loopG w)) (ringD (cid w 1) + ringK (cid w 1) (↑(Fintype.card (Fi w 6)) * √(1 / gy w 2) * loopG w)) (ringF (cid w 1) (ringK (cid w 1) (↑(Fintype.card (Fi w 6)) * √(1 / gy w 2) * loopG w)))
  rw [Fintype.card_fin] at C
  --> C : Crude … e0 (ringB (cid w 1) + ringK (cid w 1) (↑(dim w 6) * √(1 / gy w 2) * loopG w)) (ringD (cid w 1) + ringK (cid w 1) (↑(dim w 6) * √(1 / gy w 2) * loopG w)) (ringF (cid w 1) (ringK (cid w 1) (↑(dim w 6) * √(1 / gy w 2) * loopG w)))
  let X:=ap L (lt w 10 6 8);let e:=ld w 4 8;let T:=cp (L*gv w) (L*gv w) (zB w (L*gh w))
  have E : (mpo sideA (cp (J*(L*gv w)) (L*gv w) (zB w (L*gh w)))*kp (Fin sideA) J)*ᵥmps _ (side (fun _ _:Fi w 1=>1) X ·*(1:Mat (Fi w 1) (Fi w 1))⊗ₖe)=mps _ (side (T · ·*J) X ·*J⊗ₖe) := by
    trans mpo sideA (T · ·*J)*ᵥkp _ J*ᵥmps _ (X ·*e)
    --> ⊢ … = (mpo sideA fun x1 x2 => T x1 x2 * J) *ᵥ kp (Fin sideA) J *ᵥ mps sideA fun x => X x * e
    · rw [mulVec_mulVec];congr 1
      --> ⊢ … * kp (Fin sideA) J = … * kp (Fin sideA) J
      · congr 1;ext;simp only [ring,of_apply,←trp_comm J];/-> i✝ j✝ : Fin sideA → Fi w 6  ⊢ (trp fun i => cp (J * (L * gv w)) (L * gv w) (zB w (L * gh w)) (i✝ i) (j✝ i)) = trp fun i => J * T (i✝ i) (j✝ i) -/ simp only [T,cp,Matrix.mul_assoc]
      --> ⊢ (mps sideA …) = mps sideA fun x => X x * e
      · ext;/-> x✝ : Fin sideA → Fi w 6  ⊢ mps sideA (fun x => …) x✝ = mps sideA (fun x => X x * e) x✝ -/ simp [mps,side_one,cm,←mul_kronecker_mul,←trp_mul,trp_const]
    --> ⊢ ((mpo sideA fun x1 x2 => T x1 x2 * J) *ᵥ kp (Fin sideA) J *ᵥ mps sideA fun x => X x * e) = …
    rw [kp_mps,mpo_mps];congr 1;funext a;simp only [side,sum_mul,←mul_kronecker_mul,ap];ext i j
    --> a : Fi w 6;  i j : Fi w 6 × Fi w 8
    --> ⊢ (∑ x, kroneckerMap (fun x1 x2 => x1 * x2) (T a x * J) (∑ x_1, J x x_1 • (X x_1 * e))) i j = (∑ x, kroneckerMap (fun x1 x2 => x1 * x2) ((of fun l r => (T l r * J) a x) * J) (X x * e)) i j
    simp [Matrix.sum_apply,mul_apply (N:=J),sum_mul,mul_sum,show ∀l r b,T l r a b=T a b l r from fun _ _ _=>turn hw ..]
    --> ⊢ ∑ c, ∑ x, ∑ i_1, T a c i.1 i_1 * J i_1 j.1 * (J c x * (X x * e) i.2 j.2) = ∑ c, ∑ x, ∑ i_1, T a i_1 i.1 x * J i_1 c * J x j.1 * (X c * e) i.2 j.2
    rw [sum_comm];congr! 1;rw [sum_comm];congr! 2;/-> a✝² : x✝² ∈ univ;  a✝¹ : x✝¹ ∈ univ;  a✝ : x✝ ∈ univ  ⊢ T a x✝ i.1 x✝¹ * J x✝¹ j.1 * (J x✝ x✝² * (X x✝² * e) i.2 j.2) = T a x✝ i.1 x✝¹ * J x✝ x✝² * J x✝¹ j.1 * (X x✝² * e) i.2 j.2 -/ ring
  --> E : ((mpo sideA (cp (J * (L * gv w)) (L * gv w) (zB w (L * gh w))) * kp (Fin sideA) J) *ᵥ mps sideA fun x => side (fun x x_1 => 1) X x * kroneckerMap (fun x1 x2 => x1 * x2) 1 e) = mps sideA fun x => side (fun x1 x2 => T x1 x2 * J) X x * kroneckerMap (fun x1 x2 => x1 * x2) J e
  have zX {κ:Type} [Fintype κ] [DecidableEq κ]:=zipX (κ:=κ) (O:=Fi w 1) (X_T hw F) e
  --> zX : ∀ {κ : Type} [Fintype κ] [DecidableEq κ] (M : Mat (Fi w 8) κ), Zip (side (fun x x_1 => 1) (ap L (lt w 10 6 8))) (kroneckerMap (fun x1 x2 => x1 * x2) 1 e * cm M) ((st (Fi w 1) (ap L (lt w 10 6 8)))ᵀ * cm (e * M))
  have zT {κ:Type} [Fintype κ] [DecidableEq κ]:=zipB (κ:=κ) (O:=Fi w 1) (L*gv w) (L*gh w) sJ X e
  --> zT : ∀ {κ : Type} [inst : Fintype κ] [inst_1 : DecidableEq κ] (C : Mat (Fi w 8) (Fi w 8)) (Y : Fi w 6 → Mat (Fi w 8) κ), Zip (side (fun x1 x2 => cp (L * gv w) (L * gv w) (zB w (L * gh w)) x1 x2 * J) X) (kroneckerMap (fun x1 x2 => x1 * x2) J e * (cm C * st (Fi w 1) Y)) (mx (L * gh w) * (mx (ld w 2 7) * bd (ap (J * (L * gv w))ᵀ X) * cm (e * C) * bd (ap (J * (L * gh w))ᵀ Y)) * mx (L * gv w)ᵀ)
  have zY:=zT 1 (ap L (lt w 13 6 8))
  --> zY : Zip (side (fun x1 x2 => cp (L * gv w) (L * gv w) (zB w (L * gh w)) x1 x2 * J) X) (kroneckerMap (fun x1 x2 => x1 * x2) J e * (cm 1 * st (Fi w 1) (ap L (lt w 13 6 8)))) (mx (L * gh w) * (mx (ld w 2 7) * bd (ap (J * (L * gv w))ᵀ X) * cm (e * 1) * bd (ap (J * (L * gh w))ᵀ (ap L (lt w 13 6 8)))) * mx (L * gv w)ᵀ)
  have c0:=chan_in hw F 0 (t':=fun _ _=>1) J (zX (lm w 18 0 0 8 8)) (zX 1)
  have c1:=chan_in hw F 1 (t':=fun _ _=>1) 1 (zX (lm w 19 0 0 8 8)) (zX 1)
  have c2:=chan_in hw F 2 (t':=fun _ _=>1) J (zT 1 (ap L (lt w 20 6 8))) (zX 1)
  have c3:=chan_in hw F 3 (t':=fun _ _=>1) 1 zY (zX (lm w 21 0 0 8 8)ᵀ)
  have c4:=chan_in hw F 4 (t':=T) 1 zY zY
  rw [kp_one] at c1 c3 c4;rw [mx_one.1,Matrix.one_mul (_ᵀ)] at c4;simp only [one_mulVec] at c1 c3 c4
  have S (f) : Sites (Gam L) f (fun l r=>(T l r*J)ᵀ) (cT (cid w 1) f)∧Sites (Gam L) f T (cT (cid w 2) f)∧∀l r,T r l*J=T l r*J↔True :=
    ⟨by convert (sites hw F f 0 two_pos).2.1;simp [T,cp,fo,sJ,Matrix.mul_assoc],by simpa [fo] using (sites hw F f 1 one_lt_two).2.1,by simp [T,cp,zB,vecMulVec,mul_comm]⟩
  refine (Trial.of (by ext;simp [ring,cp,zB,vecMulVec,mul_comm]) g.1 g.2 p (c0 ?a0 ?b0) (c1 ?a1 ?b1) (E▸c2 ?a2 ?b2) (E▸c3 ?a3 ?b3) (E▸c4 ?a4 ?b4)).gapped C Fa.levels.1 (le_abs.2 <|.inl <|by
    --> ⊢ vac w 0 ≤ e0 ⬝ᵥ mps sideA fun x => side (fun x x_1 => 1) (ap L (lt w 10 6 8)) x * kroneckerMap (fun x1 x2 => x1 * x2) 1 (ld w 4 8)
    have:=vac_in (X_T hw F 0) (ld_T 4 8) (e_good hw).2 (by simpa [ld,e0] using e1) side4
    --> this : have f := fun x => vacuum x sideA (ap L (lt w 10 6 8) 0 0 0) (∑ i, ap L (lt w 10 6 8) 0 i 0 ^ 2) (fro (ap L (lt w 10 6 8) 0) ^ 2); 0 < f 2 → In ((ap L (lt w 10 6 8) 0 * ld w 4 8) ^ sideA).trace f
    have x (l r:Fi w 8) : ap L (lt w 10 6 8) 0 l r=leaf w 16 0 0 l r := by simp [(eqs hw).2.2.2.2,show L 0=qq w by simpa [e0] using! F.hq]
    simp only [vac,sum_range,fro_sq,x] at this v ⊢;simp only [e0_dot,mps,side_one,cm,←mul_kronecker_mul,Pi.zero_apply,←trp_mul];simpa [trp_const] using (this v).1) ok
  --> ⊢ 0 < 5 ∧ (∀ (l r : Fi w 1), 1 * fo (0 % 2) J = J * 1) ∧ (∀ (f : ℕ), Sites (Gam L) f (fun l r => 1ᵀ) (cS w 0 1 f) ∧ Sites (Gam L) f (fun x x_1 => 1) (cS w 0 2 f)) ∧ Good 1 cl ∧ Good 1 cl ∧ (∀ (l r : Fi w 1), 1 = 1) ∧ ∀ (l r : Fi w 1), 1 = 1
  all_goals clear c0 c1 c2 c3 c4 zX zY zT E C s
  case a0|a1|a2|a3|a4 => simp [-transpose_mul,cS_eq,sites_one,fo,Good.one,F.good,show cp _ _ (zB w (L*gh w))=T from rfl,S,(S 0).2.2]
  --> ⊢ Wit w 0 (cm (lm w 18 0 0 8 8) * (cm 1)ᵀ) ((st (Fi w 1) (ap L (lt w 10 6 8)))ᵀ * cm (e * lm w 18 0 0 8 8) * (mx J * ((st (Fi w 1) (ap L (lt w 10 6 8)))ᵀ * cm (e * 1))ᵀ)) (kroneckerMap (fun x1 x2 => x1 * x2) 1 (ld w 4 8) * cm (lm w 18 0 0 8 8) * (kroneckerMap (fun x1 x2 => x1 * x2) 1 (ld w 4 8) * cm 1)ᵀ)
  all_goals
    obtain ⟨xv,⟨yh,uh⟩,-⟩:=eqs hw
    have o (n) (h:dim w n≤ dim w 6+dim w 7+dim w 8) : (of fun (_:Fi w n) (_:Fi w 1)=>1)=lm w 0 0 0 n 1 := by ext i;simp [lm,ones hw n i]
    have a (G:Mat (Fi w 6) (Fi w 7)) : (J*(L*G))ᵀ*L=(et w*G)ᵀ := by simp [←F.hη,Matrix.mul_assoc]
    have m {γ:Type} (Z:Mat (Fi w 6) γ) : Lᵀ*(L*Z)=mm w*Z∧Lᵀ*(J*(L*Z))=et w*Z := by simp [←Matrix.mul_assoc,F.hm,F.hη]
    have n : Lᵀ*L=mm w∧Lᵀ*(J*L)=et w := by simp [←mul_assoc,F.hm,F.hη]
    have l (a n m) : (fun i:Fi w n=>lm w a 0 i 8 m)=lt w a n m := rfl
    have o1 (i) := (ones hw 7 i).1
    have o0 : leaf w 0 0 0 0 0=1 := o1 0
    simp only [X,ap_ap,a,←xv,←yh,←uh,st_ap];simp only [st_eq,o 6 (by omega)]
  --> xv : lt w 11 7 8 = ap (et w * gv w)ᵀ (lt w 10 6 8)
  --> yh : lt w 14 7 8 = ap (et w * gh w)ᵀ (lt w 13 6 8)
  --> uh : lt w 29 7 8 = ap (et w * gh w)ᵀ (lt w 20 6 8)
  --> o : ∀ (n : ℕ), dim w n ≤ dim w 6 + dim w 7 + dim w 8 → (of fun x x_1 => 1) = lm w 0 0 0 n 1
  --> a : ∀ (G : Mat (Fi w 6) (Fi w 7)), (J * (L * G))ᵀ * L = (et w * G)ᵀ
  --> m : ∀ {γ : Type} (Z : Mat (Fi w 6) γ), Lᵀ * (L * Z) = mm w * Z ∧ Lᵀ * (J * (L * Z)) = et w * Z
  --> n : Lᵀ * L = mm w ∧ Lᵀ * (J * L) = et w;  l : ∀ (a n m : ℕ), (fun i => lm w a 0 (↑i) 8 m) = lt w a n m
  --> o1 : ∀ (i : Fi w 7), leaf w 0 0 0 (↑i) 0 = 1;  o0 : leaf w 0 0 0 0 0 = 1
  --> ⊢ Wit w 0 (cm (lm w 18 0 0 8 8) * (cm 1)ᵀ) ((mx L * (bd (lt w 10 6 8) * mx (lm w 0 0 0 6 1)))ᵀ * cm (e * lm w 18 0 0 8 8) * (mx J * ((mx L * (bd (lt w 10 6 8) * mx (lm w 0 0 0 6 1)))ᵀ * cm (e * 1))ᵀ)) …
  case' b0 => run_ch0
  case' b1 => run_ch1
  case' b2 => run_ch2
  case' b3 => run_ch3
  --> xv : lt w 11 7 8 = ap (et w * gv w)ᵀ (lt w 10 6 8)
  --> yh : lt w 14 7 8 = ap (et w * gh w)ᵀ (lt w 13 6 8)
  --> uh : lt w 29 7 8 = ap (et w * gh w)ᵀ (lt w 20 6 8)
  --> o : ∀ (n : ℕ), dim w n ≤ dim w 6 + dim w 7 + dim w 8 → (of fun x x_1 => 1) = lm w 0 0 0 n 1
  --> a : ∀ (G : Mat (Fi w 6) (Fi w 7)), (J * (L * G))ᵀ * L = (et w * G)ᵀ
  --> m : ∀ {γ : Type} (Z : Mat (Fi w 6) γ), Lᵀ * (L * Z) = mm w * Z ∧ Lᵀ * (J * (L * Z)) = et w * Z
  --> n : Lᵀ * L = mm w ∧ Lᵀ * (J * L) = et w;  l : ∀ (a n m : ℕ), (fun i => lm w a 0 (↑i) 8 m) = lt w a n m
  --> o1 : ∀ (i : Fi w 7), leaf w 0 0 0 (↑i) 0 = 1;  o0 : leaf w 0 0 0 0 0 = 1
  --> h70 : Rep w 70 1 8 10 (cV (dim w 11) (dim w 10)) 1;  h511 : Sc w 511 10 (cV (dim w 11) (dim w 10)) 0
  --> o6 : ∀ (i : Fi w 6), leaf w 0 0 0 (↑i) 0 = 1;  o7 : ∀ (i : Fi w 7), leaf w 0 0 0 (↑i) 0 = 1
  --> o8 : ∀ (i : Fi w 8), leaf w 0 0 0 (↑i) 0 = 1
  --> h71 : Rep w 71 6 8 10 (cV (dim w 11) (dim w 10)) (mx (lm w 0 0 0 6 1) * 1)
  --> h72 : Rep w 72 6 8 10 (cV (dim w 11) (dim w 10)) ((bd fun i => lm w 10 0 (↑i * 1) 8 8) * (mx (lm w 0 0 0 6 1) * 1))
  --> h73 : Rep w 73 8 6 10 (cV (dim w 11) (dim w 10)) (((bd fun i => lm w 10 0 (↑i * 1) 8 8) * (mx (lm w 0 0 0 6 1) * 1)).submatrix Prod.swap id)
  --> h74 : Rep w 74 8 6 10 (cV (dim w 11) (dim w 10)) ((bd fun i => lm w 9 0 (↑i * 0) 6 6) * ((bd fun i => lm w 10 0 (↑i * 1) 8 8) * (mx (lm w 0 0 0 6 1) * 1)).submatrix Prod.swap id)
  --> h75 : Rep w 75 6 8 10 (cV (dim w 11) (dim w 10)) (mx (lm w 9 0 0 6 6) * ((bd fun i => lm w 10 0 (↑i * 1) 8 8) * (mx (lm w 0 0 0 6 1) * 1)))
  --> h76 : Rep w 76 6 8 10 (cV (dim w 11) (dim w 10)) (cm (ld w 4 8) * (mx (lm w 9 0 0 6 6) * ((bd fun i => lm w 10 0 (↑i * 1) 8 8) * (mx (lm w 0 0 0 6 1) * 1))))
  --> h77 : Rep w 77 1 8 10 (cV (dim w 11) (dim w 10)) ((bd fun i => lm w 21 0 (↑i * 0) 8 8) * 1)
  --> h78 : Rep w 78 6 8 10 (cV (dim w 11) (dim w 10)) (mx (lm w 0 0 0 6 1) * ((bd fun i => lm w 21 0 (↑i * 0) 8 8) * 1))
  --> h79 : Rep w 79 6 8 10 (cV (dim w 11) (dim w 10)) ((bd fun i => lm w 13 0 (↑i * 1) 8 8) * (mx (lm w 0 0 0 6 1) * ((bd fun i => lm w 21 0 (↑i * 0) 8 8) * 1)))
  --> h80 : Rep w 80 6 8 10 (cV (dim w 11) (dim w 10)) ((bd fun i => lm w 21 0 (↑i * 0) 8 8) * (cm (ld w 4 8) * (mx (lm w 9 0 0 6 6) * ((bd fun i => lm w 10 0 (↑i * 1) 8 8) * (mx (lm w 0 0 0 6 1) * 1)))))
  --> h82 : Rep w 82 7 8 10 (cV (dim w 11) (dim w 10)) (mx (lk w 5 1 7 6) * ((bd fun i => lm w 21 0 (↑i * 0) 8 8) * (cm (ld w 4 8) * (mx (lm w 9 0 0 6 6) * ((bd fun i => lm w 10 0 (↑i * 1) 8 8) * (mx (lm w 0 0 0 6 1) * 1))))))
  --> h83 : Rep w 83 7 8 10 (cV (dim w 11) (dim w 10)) ((bd fun i => lm w 14 0 (↑i * 1) 8 8) * (mx (lk w 5 1 7 6) * ((bd fun i => lm w 21 0 (↑i * 0) 8 8) * (cm (ld w 4 8) * (mx (lm w 9 0 0 6 6) * ((bd fun i => lm w 10 0 (↑i * 1) 8 8) * (mx (lm w 0 0 0 6 1) * 1)))))))
  --> h84 : Rep w 84 7 8 10 (cV (dim w 11) (dim w 10)) (cm (ld w 4 8) * ((bd fun i => lm w 14 0 (↑i * 1) 8 8) * (mx (lk w 5 1 7 6) * ((bd fun i => lm w 21 0 (↑i * 0) 8 8) * (cm (ld w 4 8) * (mx (lm w 9 0 0 6 6) * ((bd fun i => lm w 10 0 (↑i * 1) 8 8) * (mx (lm w 0 0 0 6 1) * 1))))))))
  --> h85 : Rep w 85 7 8 10 (cV (dim w 11) (dim w 10)) ((bd fun i => lm w 11 0 (↑i * 1) 8 8) * (cm (ld w 4 8) * ((bd fun i => lm w 14 0 (↑i * 1) 8 8) * (mx (lk w 5 1 7 6) * ((bd fun i => lm w 21 0 (↑i * 0) 8 8) * (cm (ld w 4 8) * (mx (lm w 9 0 0 6 6) * ((bd fun i => lm w 10 0 (↑i * 1) 8 8) * (mx (lm w 0 0 0 6 1) * 1)))))))))
  --> h86 : Rep w 86 7 8 10 (cV (dim w 11) (dim w 10)) (mx (ld w 2 7) * ((bd fun i => lm w 11 0 (↑i * 1) 8 8) * (cm (ld w 4 8) * ((bd fun i => lm w 14 0 (↑i * 1) 8 8) * (mx (lk w 5 1 7 6) * ((bd fun i => lm w 21 0 (↑i * 0) 8 8) * (cm (ld w 4 8) * (mx (lm w 9 0 0 6 6) * ((bd fun i => lm w 10 0 (↑i * 1) 8 8) * (mx (lm w 0 0 0 6 1) * 1))))))))))
  --> h88 : Rep w 88 6 8 10 (cV (dim w 11) (dim w 10)) (mx (lk w 7 0 6 7) * (mx (ld w 2 7) * ((bd fun i => lm w 11 0 (↑i * 1) 8 8) * (cm (ld w 4 8) * ((bd fun i => lm w 14 0 (↑i * 1) 8 8) * (mx (lk w 5 1 7 6) * ((bd fun i => lm w 21 0 (↑i * 0) 8 8) * (cm (ld w 4 8) * (mx (lm w 9 0 0 6 6) * ((bd fun i => lm w 10 0 (↑i * 1) 8 8) * (mx (lm w 0 0 0 6 1) * 1)))))))))))
  --> h90 : Rep w 90 1 8 10 (cV (dim w 11) (dim w 10)) (cm (ld w 4 8) * 1)
  --> h91 : Rep w 91 1 8 10 (cV (dim w 11) (dim w 10)) ((bd fun i => lm w 21 0 (↑i * 0) 8 8) * (cm (ld w 4 8) * 1))
  --> h92 : Rep w 92 6 8 10 (cV (dim w 11) (dim w 10)) (mx (lm w 0 0 0 6 1) * ((bd fun i => lm w 21 0 (↑i * 0) 8 8) * (cm (ld w 4 8) * 1)))
  --> h93 : Rep w 93 6 8 10 (cV (dim w 11) (dim w 10)) ((bd fun i => lm w 13 0 (↑i * 1) 8 8) * (mx (lm w 0 0 0 6 1) * ((bd fun i => lm w 21 0 (↑i * 0) 8 8) * (cm (ld w 4 8) * 1))))
  --> h94 : Rep w 94 6 8 10 (cV (dim w 11) (dim w 10)) (cm (ld w 4 8) * ((bd fun i => lm w 13 0 (↑i * 1) 8 8) * (mx (lm w 0 0 0 6 1) * ((bd fun i => lm w 21 0 (↑i * 0) 8 8) * (cm (ld w 4 8) * 1)))))
  --> h95 : Rep w 95 6 8 10 (cV (dim w 11) (dim w 10)) (mx (ld w 3 6) * (cm (ld w 4 8) * ((bd fun i => lm w 13 0 (↑i * 1) 8 8) * (mx (lm w 0 0 0 6 1) * ((bd fun i => lm w 21 0 (↑i * 0) 8 8) * (cm (ld w 4 8) * 1))))))
  --> h96 : Sc w 96 10 (cV (dim w 11) (dim w 10)) (((bd fun i => lm w 13 0 (↑i * 1) 8 8) * (mx (lm w 0 0 0 6 1) * ((bd fun i => lm w 21 0 (↑i * 0) 8 8) * 1)))ᵀ * (mx (ld w 3 6) * (cm (ld w 4 8) * ((bd fun i => lm w 13 0 (↑i * 1) 8 8) * (mx (lm w 0 0 0 6 1) * ((bd fun i => lm w 21 0 (↑i * 0) 8 8) * (cm (ld w 4 8) * 1)))))) - 0)
  --> w0 : MA.lf w 44 0 0 0 0 = (((bd fun i => lm w 13 0 (↑i * 1) 8 8) * (mx (lm w 0 0 0 6 1) * ((bd fun i => lm w 21 0 (↑i * 0) 8 8) * 1)))ᵀ * (mx (ld w 3 6) * (cm (ld w 4 8) * ((bd fun i => lm w 13 0 (↑i * 1) 8 8) * (mx (lm w 0 0 0 6 1) * ((bd fun i => lm w 21 0 (↑i * 0) 8 8) * (cm (ld w 4 8) * 1)))))) - 0).trace
  --> h101 : Rep w 101 8 6 10 (cV (dim w 11) (dim w 10)) (((bd fun i => lm w 13 0 (↑i * 1) 8 8) * (mx (lm w 0 0 0 6 1) * ((bd fun i => lm w 21 0 (↑i * 0) 8 8) * 1))).submatrix Prod.swap id)
  --> h102 : Rep w 102 8 6 10 (cV (dim w 11) (dim w 10)) ((bd fun i => lm w 9 0 (↑i * 0) 6 6) * ((bd fun i => lm w 13 0 (↑i * 1) 8 8) * (mx (lm w 0 0 0 6 1) * ((bd fun i => lm w 21 0 (↑i * 0) 8 8) * 1))).submatrix Prod.swap id)
  --> h103 : Rep w 103 6 8 10 (cV (dim w 11) (dim w 10)) (mx (lm w 9 0 0 6 6) * ((bd fun i => lm w 13 0 (↑i * 1) 8 8) * (mx (lm w 0 0 0 6 1) * ((bd fun i => lm w 21 0 (↑i * 0) 8 8) * 1))))
  --> h104 : Sc w 104 10 (cV (dim w 11) (dim w 10)) (((bd fun i => lm w 13 0 (↑i * 1) 8 8) * (mx (lm w 0 0 0 6 1) * ((bd fun i => lm w 21 0 (↑i * 0) 8 8) * 1)))ᵀ * (mx (lm w 9 0 0 6 6) * ((bd fun i => lm w 13 0 (↑i * 1) 8 8) * (mx (lm w 0 0 0 6 1) * ((bd fun i => lm w 21 0 (↑i * 0) 8 8) * 1)))) - 0)
  --> w2 : MA.lf w 46 0 0 0 0 = (((bd fun i => lm w 13 0 (↑i * 1) 8 8) * (mx (lm w 0 0 0 6 1) * ((bd fun i => lm w 21 0 (↑i * 0) 8 8) * 1)))ᵀ * (mx (lm w 9 0 0 6 6) * ((bd fun i => lm w 13 0 (↑i * 1) 8 8) * (mx (lm w 0 0 0 6 1) * ((bd fun i => lm w 21 0 (↑i * 0) 8 8) * 1)))) - 0).trace
  --> ⊢ (long)
  case b0|b1|b2|b3 =>
    simp (disch:=omega) only [lf_leaf] at w0 w1 w2 w3;simp only [Wit,witM,witU,witR,wit,theta,Nat.reduceLT,↓reduceIte,Nat.reduceMul,Nat.reduceAdd,w0,w1,w2,w3,fro_ip,ip];clear*-m n l
    simp [e,Matrix.mul_assoc,Matrix.mul_sub,Matrix.sub_mul,kron_eq,m,n,l,mm]
  --> xv : lt w 11 7 8 = ap (et w * gv w)ᵀ (lt w 10 6 8)
  --> yh : lt w 14 7 8 = ap (et w * gh w)ᵀ (lt w 13 6 8)
  --> uh : lt w 29 7 8 = ap (et w * gh w)ᵀ (lt w 20 6 8)
  --> o : ∀ (n : ℕ), dim w n ≤ dim w 6 + dim w 7 + dim w 8 → (of fun x x_1 => 1) = lm w 0 0 0 n 1
  --> a : ∀ (G : Mat (Fi w 6) (Fi w 7)), (J * (L * G))ᵀ * L = (et w * G)ᵀ
  --> m : ∀ {γ : Type} (Z : Mat (Fi w 6) γ), Lᵀ * (L * Z) = mm w * Z ∧ Lᵀ * (J * (L * Z)) = et w * Z
  --> n : Lᵀ * L = mm w ∧ Lᵀ * (J * L) = et w;  l : ∀ (a n m : ℕ), (fun i => lm w a 0 (↑i) 8 m) = lt w a n m
  --> o1 : ∀ (i : Fi w 7), leaf w 0 0 0 (↑i) 0 = 1;  o0 : leaf w 0 0 0 0 0 = 1  ⊢ (long)
  refine bb hw (by simp [kron_eq,e,sJ]) (mx (K:=Fi w 8) (L*gh w)*bd (lt w 30 7 8)*mx (K:=Fi w 8) (gv w)ᵀ*bd (lt w 31 6 9)*mx (K:=Fi w 9) (lm w 0 0 0 6 1)*cm (D:=Fi w 1) (lm w 22 0 0 9 9)) ?_;run_ch4
  --> h70 : Rep w 70 1 8 10 (cV (dim w 11) (dim w 10)) 1;  h511✝ : Sc w 511 10 (cV (dim w 11) (dim w 10)) 0
  --> o6✝ : ∀ (i : Fi w 6), leaf w 0 0 0 (↑i) 0 = 1;  o8✝ : ∀ (i : Fi w 8), leaf w 0 0 0 (↑i) 0 = 1
  --> h71 : Rep w 71 6 8 10 (cV (dim w 11) (dim w 10)) (mx (lm w 0 0 0 6 1) * 1)
  --> h111 : Rep w 111 6 8 10 (cV (dim w 11) (dim w 10)) ((bd fun i => lm w 13 0 (↑i * 1) 8 8) * (mx (lm w 0 0 0 6 1) * 1))
  --> h112 : Rep w 112 6 8 10 (cV (dim w 11) (dim w 10)) (cm (ld w 4 8) * ((bd fun i => lm w 13 0 (↑i * 1) 8 8) * (mx (lm w 0 0 0 6 1) * 1)))
  --> h113 : Rep w 113 6 8 10 (cV (dim w 11) (dim w 10)) (mx (ld w 3 6) * (cm (ld w 4 8) * ((bd fun i => lm w 13 0 (↑i * 1) 8 8) * (mx (lm w 0 0 0 6 1) * 1))))
  --> h114 : Rep w 114 6 8 10 (cV (dim w 11) (dim w 10)) ((bd fun i => lm w 13 1 (↑i * 1) 8 8) * (mx (ld w 3 6) * (cm (ld w 4 8) * ((bd fun i => lm w 13 0 (↑i * 1) 8 8) * (mx (lm w 0 0 0 6 1) * 1)))))
  --> h115 : Rep w 115 1 8 10 (cV (dim w 11) (dim w 10)) (mx (lm w 0 1 0 1 6) * ((bd fun i => lm w 13 1 (↑i * 1) 8 8) * (mx (ld w 3 6) * (cm (ld w 4 8) * ((bd fun i => lm w 13 0 (↑i * 1) 8 8) * (mx (lm w 0 0 0 6 1) * 1))))))
  --> h117 : Rep w 117 7 8 10 (cV (dim w 11) (dim w 10)) (mx (lk w 7 1 7 6) * (mx (ld w 3 6) * (cm (ld w 4 8) * ((bd fun i => lm w 13 0 (↑i * 1) 8 8) * (mx (lm w 0 0 0 6 1) * 1)))))
  --> h118 : Rep w 118 7 8 10 (cV (dim w 11) (dim w 10)) (mx (ld w 2 7) * (mx (lk w 7 1 7 6) * (mx (ld w 3 6) * (cm (ld w 4 8) * ((bd fun i => lm w 13 0 (↑i * 1) 8 8) * (mx (lm w 0 0 0 6 1) * 1))))))
  --> h119 : Rep w 119 7 8 10 (cV (dim w 11) (dim w 10)) ((bd fun i => lm w 11 1 (↑i * 1) 8 8) * (mx (ld w 2 7) * (mx (lk w 7 1 7 6) * (mx (ld w 3 6) * (cm (ld w 4 8) * ((bd fun i => lm w 13 0 (↑i * 1) 8 8) * (mx (lm w 0 0 0 6 1) * 1)))))))
  --> h120 : Rep w 120 7 8 10 (cV (dim w 11) (dim w 10)) (cm (ld w 4 8) * ((bd fun i => lm w 11 1 (↑i * 1) 8 8) * (mx (ld w 2 7) * (mx (lk w 7 1 7 6) * (mx (ld w 3 6) * (cm (ld w 4 8) * ((bd fun i => lm w 13 0 (↑i * 1) 8 8) * (mx (lm w 0 0 0 6 1) * 1))))))))
  --> h121 : Rep w 121 7 8 10 (cV (dim w 11) (dim w 10)) ((bd fun i => lm w 14 1 (↑i * 1) 8 8) * (cm (ld w 4 8) * ((bd fun i => lm w 11 1 (↑i * 1) 8 8) * (mx (ld w 2 7) * (mx (lk w 7 1 7 6) * (mx (ld w 3 6) * (cm (ld w 4 8) * ((bd fun i => lm w 13 0 (↑i * 1) 8 8) * (mx (lm w 0 0 0 6 1) * 1)))))))))
  --> h123 : Rep w 123 6 8 10 (cV (dim w 11) (dim w 10)) (mx (lk w 5 0 6 7) * ((bd fun i => lm w 14 1 (↑i * 1) 8 8) * (cm (ld w 4 8) * ((bd fun i => lm w 11 1 (↑i * 1) 8 8) * (mx (ld w 2 7) * (mx (lk w 7 1 7 6) * (mx (ld w 3 6) * (cm (ld w 4 8) * ((bd fun i => lm w 13 0 (↑i * 1) 8 8) * (mx (lm w 0 0 0 6 1) * 1))))))))))
  --> h124 : Sc w 124 10 (cV (dim w 11) (dim w 10)) ((mx (lm w 0 1 0 1 6) * ((bd fun i => lm w 13 1 (↑i * 1) 8 8) * (mx (ld w 3 6) * (cm (ld w 4 8) * ((bd fun i => lm w 13 0 (↑i * 1) 8 8) * (mx (lm w 0 0 0 6 1) * 1))))))ᵀ * (mx (lm w 0 1 0 1 6) * ((bd fun i => lm w 13 1 (↑i * 1) 8 8) * (mx (ld w 3 6) * (cm (ld w 4 8) * ((bd fun i => lm w 13 0 (↑i * 1) 8 8) * (mx (lm w 0 0 0 6 1) * 1)))))) - 0)
  --> w0 : MA.lf w 48 0 0 0 0 = ((mx (lm w 0 1 0 1 6) * ((bd fun i => lm w 13 1 (↑i * 1) 8 8) * (mx (ld w 3 6) * (cm (ld w 4 8) * ((bd fun i => lm w 13 0 (↑i * 1) 8 8) * (mx (lm w 0 0 0 6 1) * 1))))))ᵀ * (mx (lm w 0 1 0 1 6) * ((bd fun i => lm w 13 1 (↑i * 1) 8 8) * (mx (ld w 3 6) * (cm (ld w 4 8) * ((bd fun i => lm w 13 0 (↑i * 1) 8 8) * (mx (lm w 0 0 0 6 1) * 1)))))) - 0).trace
  --> h126 : Rep w 126 8 6 10 (cV (dim w 11) (dim w 10)) ((mx (lk w 5 0 6 7) * ((bd fun i => lm w 14 1 (↑i * 1) 8 8) * (cm (ld w 4 8) * ((bd fun i => lm w 11 1 (↑i * 1) 8 8) * (mx (ld w 2 7) * (mx (lk w 7 1 7 6) * (mx (ld w 3 6) * (cm (ld w 4 8) * ((bd fun i => lm w 13 0 (↑i * 1) 8 8) * (mx (lm w 0 0 0 6 1) * 1)))))))))).submatrix Prod.swap id)
  --> h127 : Rep w 127 8 6 10 (cV (dim w 11) (dim w 10)) ((bd fun i => lm w 9 0 (↑i * 0) 6 6) * (mx (lk w 5 0 6 7) * ((bd fun i => lm w 14 1 (↑i * 1) 8 8) * (cm (ld w 4 8) * ((bd fun i => lm w 11 1 (↑i * 1) 8 8) * (mx (ld w 2 7) * (mx (lk w 7 1 7 6) * (mx (ld w 3 6) * (cm (ld w 4 8) * ((bd fun i => lm w 13 0 (↑i * 1) 8 8) * (mx (lm w 0 0 0 6 1) * 1)))))))))).submatrix Prod.swap id)
  --> h128 : Rep w 128 6 8 10 (cV (dim w 11) (dim w 10)) (mx (lm w 9 0 0 6 6) * (mx (lk w 5 0 6 7) * ((bd fun i => lm w 14 1 (↑i * 1) 8 8) * (cm (ld w 4 8) * ((bd fun i => lm w 11 1 (↑i * 1) 8 8) * (mx (ld w 2 7) * (mx (lk w 7 1 7 6) * (mx (ld w 3 6) * (cm (ld w 4 8) * ((bd fun i => lm w 13 0 (↑i * 1) 8 8) * (mx (lm w 0 0 0 6 1) * 1)))))))))))
  --> h131 : Rep w 131 8 6 10 (cV (dim w 11) (dim w 10)) (((bd fun i => lm w 13 0 (↑i * 1) 8 8) * (mx (lm w 0 0 0 6 1) * 1)).submatrix Prod.swap id)
  --> h132 : Rep w 132 8 6 10 (cV (dim w 11) (dim w 10)) ((bd fun i => lm w 9 0 (↑i * 0) 6 6) * ((bd fun i => lm w 13 0 (↑i * 1) 8 8) * (mx (lm w 0 0 0 6 1) * 1)).submatrix Prod.swap id)
  --> h133 : Rep w 133 6 8 10 (cV (dim w 11) (dim w 10)) (mx (lm w 9 0 0 6 6) * ((bd fun i => lm w 13 0 (↑i * 1) 8 8) * (mx (lm w 0 0 0 6 1) * 1)))
  --> h134 : Sc w 134 10 (cV (dim w 11) (dim w 10)) (((bd fun i => lm w 13 0 (↑i * 1) 8 8) * (mx (lm w 0 0 0 6 1) * 1))ᵀ * (mx (lm w 9 0 0 6 6) * ((bd fun i => lm w 13 0 (↑i * 1) 8 8) * (mx (lm w 0 0 0 6 1) * 1))) - 0)
  --> w2 : MA.lf w 50 0 0 0 0 = (((bd fun i => lm w 13 0 (↑i * 1) 8 8) * (mx (lm w 0 0 0 6 1) * 1))ᵀ * (mx (lm w 9 0 0 6 6) * ((bd fun i => lm w 13 0 (↑i * 1) 8 8) * (mx (lm w 0 0 0 6 1) * 1))) - 0).trace
  --> h136 : Rep w 136 6 8 10 (cV (dim w 11) (dim w 10)) ((bd fun i => lm w 13 1 (↑i * 1) 8 8) * (mx (lm w 9 0 0 6 6) * ((bd fun i => lm w 13 0 (↑i * 1) 8 8) * (mx (lm w 0 0 0 6 1) * 1))))
  --> h137 : Rep w 137 1 8 10 (cV (dim w 11) (dim w 10)) (mx (lm w 0 1 0 1 6) * ((bd fun i => lm w 13 1 (↑i * 1) 8 8) * (mx (lm w 9 0 0 6 6) * ((bd fun i => lm w 13 0 (↑i * 1) 8 8) * (mx (lm w 0 0 0 6 1) * 1)))))
  --> h138 : Sc w 138 10 (cV (dim w 11) (dim w 10)) ((mx (lm w 0 1 0 1 6) * ((bd fun i => lm w 13 1 (↑i * 1) 8 8) * (mx (lm w 9 0 0 6 6) * ((bd fun i => lm w 13 0 (↑i * 1) 8 8) * (mx (lm w 0 0 0 6 1) * 1)))))ᵀ * (mx (lm w 0 1 0 1 6) * ((bd fun i => lm w 13 1 (↑i * 1) 8 8) * (mx (lm w 9 0 0 6 6) * ((bd fun i => lm w 13 0 (↑i * 1) 8 8) * (mx (lm w 0 0 0 6 1) * 1))))) - 0)
  --> w4 : MA.lf w 52 0 0 0 0 = ((mx (lm w 0 1 0 1 6) * ((bd fun i => lm w 13 1 (↑i * 1) 8 8) * (mx (lm w 9 0 0 6 6) * ((bd fun i => lm w 13 0 (↑i * 1) 8 8) * (mx (lm w 0 0 0 6 1) * 1)))))ᵀ * (mx (lm w 0 1 0 1 6) * ((bd fun i => lm w 13 1 (↑i * 1) 8 8) * (mx (lm w 9 0 0 6 6) * ((bd fun i => lm w 13 0 (↑i * 1) 8 8) * (mx (lm w 0 0 0 6 1) * 1))))) - 0).trace
  --> h140 : Cst w 140 1 1 (of fun x x_1 => 1)
  --> h141 : Rep w 141 6 6 1 (fun x => 1) (lb w 9 0 6 6 1 * of fun x x_1 => 1)
  --> h143 : Rep w 143 7 6 1 (fun x => 1) (mx (lk w 7 1 7 6) * (lb w 9 0 6 6 1 * of fun x x_1 => 1))
  --> h144 : Rep w 144 6 7 1 (fun x => 1) ((mx (lk w 7 1 7 6) * (lb w 9 0 6 6 1 * of fun x x_1 => 1)).submatrix Prod.swap id)
  --> h146 : Rep w 146 7 7 1 (fun x => 1) (mx (lk w 7 1 7 6) * (mx (lk w 7 1 7 6) * (lb w 9 0 6 6 1 * of fun x x_1 => 1)).submatrix Prod.swap id)
  --> h148 : Rep w 148 7 6 1 (fun x => 1) (mx (lk w 5 1 7 6) * (lb w 9 0 6 6 1 * of fun x x_1 => 1))
  --> h149 : Rep w 149 6 7 1 (fun x => 1) ((mx (lk w 5 1 7 6) * (lb w 9 0 6 6 1 * of fun x x_1 => 1)).submatrix Prod.swap id)
  --> h151 : Rep w 151 7 7 1 (fun x => 1) (mx (lk w 5 1 7 6) * (mx (lk w 5 1 7 6) * (lb w 9 0 6 6 1 * of fun x x_1 => 1)).submatrix Prod.swap id)
  --> h152 : Cst w 152 7 7 ((mx (lk w 7 1 7 6) * (mx (lk w 7 1 7 6) * (lb w 9 0 6 6 1 * of fun x x_1 => 1)).submatrix Prod.swap id) ⊙ (mx (lk w 5 1 7 6) * (mx (lk w 5 1 7 6) * (lb w 9 0 6 6 1 * of fun x x_1 => 1)).submatrix Prod.swap id))
  --> h153 : Rep w 153 7 8 10 (cV (dim w 11) (dim w 10)) (mx (lm w 0 0 0 7 1) * 1)
  --> h154 : Rep w 154 7 8 10 (cV (dim w 11) (dim w 10)) ((bd fun i => lm w 14 0 (↑i * 1) 8 8) * (mx (lm w 0 0 0 7 1) * 1))
  --> h155 : Rep w 155 7 8 10 (cV (dim w 11) (dim w 10)) (cm (ld w 4 8) * ((bd fun i => lm w 14 0 (↑i * 1) 8 8) * (mx (lm w 0 0 0 7 1) * 1)))
  --> h156 : Rep w 156 7 8 10 (cV (dim w 11) (dim w 10)) ((bd fun i => lm w 11 0 (↑i * 1) 8 8) * (cm (ld w 4 8) * ((bd fun i => lm w 14 0 (↑i * 1) 8 8) * (mx (lm w 0 0 0 7 1) * 1))))
  --> h157 : Rep w 157 7 8 10 (cV (dim w 11) (dim w 10)) (mx (ld w 2 7) * ((bd fun i => lm w 11 0 (↑i * 1) 8 8) * (cm (ld w 4 8) * ((bd fun i => lm w 14 0 (↑i * 1) 8 8) * (mx (lm w 0 0 0 7 1) * 1)))))
  --> h158 : Rep w 158 8 7 10 (cV (dim w 11) (dim w 10)) ((mx (ld w 2 7) * ((bd fun i => lm w 11 0 (↑i * 1) 8 8) * (cm (ld w 4 8) * ((bd fun i => lm w 14 0 (↑i * 1) 8 8) * (mx (lm w 0 0 0 7 1) * 1))))).submatrix Prod.swap id)
  --> h163 : Rep w 163 1 9 10 (cV (dim w 12) (dim w 10)) 1;  h511 : Sc w 511 10 (cV (dim w 12) (dim w 10)) 0
  --> o6 : ∀ (i : Fi w 6), leaf w 0 0 0 (↑i) 0 = 1;  o7 : ∀ (i : Fi w 7), leaf w 0 0 0 (↑i) 0 = 1
  --> o8 : ∀ (i : Fi w 8), leaf w 0 0 0 (↑i) 0 = 1
  --> h164 : Rep w 164 1 9 10 (cV (dim w 12) (dim w 10)) ((bd fun i => lm w 22 0 (↑i * 0) 9 9) * 1)
  --> h165 : Rep w 165 6 9 10 (cV (dim w 12) (dim w 10)) (mx (lm w 0 0 0 6 1) * ((bd fun i => lm w 22 0 (↑i * 0) 9 9) * 1))
  --> h166 : Rep w 166 6 8 10 (cV (dim w 12) (dim w 10)) ((bd fun i => lm w 31 0 (↑i * 1) 8 9) * (mx (lm w 0 0 0 6 1) * ((bd fun i => lm w 22 0 (↑i * 0) 9 9) * 1)))
  --> h168 : Rep w 168 7 8 10 (cV (dim w 12) (dim w 10)) (mx (lk w 5 1 7 6) * ((bd fun i => lm w 31 0 (↑i * 1) 8 9) * (mx (lm w 0 0 0 6 1) * ((bd fun i => lm w 22 0 (↑i * 0) 9 9) * 1))))
  --> h169 : Rep w 169 7 8 10 (cV (dim w 12) (dim w 10)) ((bd fun i => lm w 30 0 (↑i * 1) 8 8) * (mx (lk w 5 1 7 6) * ((bd fun i => lm w 31 0 (↑i * 1) 8 9) * (mx (lm w 0 0 0 6 1) * ((bd fun i => lm w 22 0 (↑i * 0) 9 9) * 1)))))
  --> h171 : Rep w 171 6 8 10 (cV (dim w 12) (dim w 10)) (mx (lk w 7 0 6 7) * ((bd fun i => lm w 30 0 (↑i * 1) 8 8) * (mx (lk w 5 1 7 6) * ((bd fun i => lm w 31 0 (↑i * 1) 8 9) * (mx (lm w 0 0 0 6 1) * ((bd fun i => lm w 22 0 (↑i * 0) 9 9) * 1))))))
  --> h172 : Rep w 172 6 8 10 (cV (dim w 12) (dim w 10)) (mx (lm w 9 0 0 6 6) * (mx (lk w 7 0 6 7) * ((bd fun i => lm w 30 0 (↑i * 1) 8 8) * (mx (lk w 5 1 7 6) * ((bd fun i => lm w 31 0 (↑i * 1) 8 9) * (mx (lm w 0 0 0 6 1) * ((bd fun i => lm w 22 0 (↑i * 0) 9 9) * 1)))))))
  --> h173 : Rep w 173 6 8 10 (cV (dim w 12) (dim w 10)) ((bd fun i => lm w 13 1 (↑i * 1) 8 8) * (mx (lm w 9 0 0 6 6) * (mx (lk w 7 0 6 7) * ((bd fun i => lm w 30 0 (↑i * 1) 8 8) * (mx (lk w 5 1 7 6) * ((bd fun i => lm w 31 0 (↑i * 1) 8 9) * (mx (lm w 0 0 0 6 1) * ((bd fun i => lm w 22 0 (↑i * 0) 9 9) * 1))))))))
  --> h174 : Rep w 174 1 8 10 (cV (dim w 12) (dim w 10)) (mx (lm w 0 1 0 1 6) * ((bd fun i => lm w 13 1 (↑i * 1) 8 8) * (mx (lm w 9 0 0 6 6) * (mx (lk w 7 0 6 7) * ((bd fun i => lm w 30 0 (↑i * 1) 8 8) * (mx (lk w 5 1 7 6) * ((bd fun i => lm w 31 0 (↑i * 1) 8 9) * (mx (lm w 0 0 0 6 1) * ((bd fun i => lm w 22 0 (↑i * 0) 9 9) * 1)))))))))
  --> h176 : Rep w 176 7 8 10 (cV (dim w 12) (dim w 10)) (mx (lk w 7 1 7 6) * (mx (lm w 9 0 0 6 6) * (mx (lk w 7 0 6 7) * ((bd fun i => lm w 30 0 (↑i * 1) 8 8) * (mx (lk w 5 1 7 6) * ((bd fun i => lm w 31 0 (↑i * 1) 8 9) * (mx (lm w 0 0 0 6 1) * ((bd fun i => lm w 22 0 (↑i * 0) 9 9) * 1))))))))
  --> h177 : Rep w 177 7 8 10 (cV (dim w 12) (dim w 10)) (mx (ld w 2 7) * (mx (lk w 7 1 7 6) * (mx (lm w 9 0 0 6 6) * (mx (lk w 7 0 6 7) * ((bd fun i => lm w 30 0 (↑i * 1) 8 8) * (mx (lk w 5 1 7 6) * ((bd fun i => lm w 31 0 (↑i * 1) 8 9) * (mx (lm w 0 0 0 6 1) * ((bd fun i => lm w 22 0 (↑i * 0) 9 9) * 1)))))))))
  --> h178 : Rep w 178 7 8 10 (cV (dim w 12) (dim w 10)) ((bd fun i => lm w 11 1 (↑i * 1) 8 8) * (mx (ld w 2 7) * (mx (lk w 7 1 7 6) * (mx (lm w 9 0 0 6 6) * (mx (lk w 7 0 6 7) * ((bd fun i => lm w 30 0 (↑i * 1) 8 8) * (mx (lk w 5 1 7 6) * ((bd fun i => lm w 31 0 (↑i * 1) 8 9) * (mx (lm w 0 0 0 6 1) * ((bd fun i => lm w 22 0 (↑i * 0) 9 9) * 1))))))))))
  --> h179 : Rep w 179 7 8 10 (cV (dim w 12) (dim w 10)) (cm (ld w 4 8) * ((bd fun i => lm w 11 1 (↑i * 1) 8 8) * (mx (ld w 2 7) * (mx (lk w 7 1 7 6) * (mx (lm w 9 0 0 6 6) * (mx (lk w 7 0 6 7) * ((bd fun i => lm w 30 0 (↑i * 1) 8 8) * (mx (lk w 5 1 7 6) * ((bd fun i => lm w 31 0 (↑i * 1) 8 9) * (mx (lm w 0 0 0 6 1) * ((bd fun i => lm w 22 0 (↑i * 0) 9 9) * 1)))))))))))
  --> h180 : Rep w 180 7 8 10 (cV (dim w 12) (dim w 10)) ((bd fun i => lm w 14 1 (↑i * 1) 8 8) * (cm (ld w 4 8) * ((bd fun i => lm w 11 1 (↑i * 1) 8 8) * (mx (ld w 2 7) * (mx (lk w 7 1 7 6) * (mx (lm w 9 0 0 6 6) * (mx (lk w 7 0 6 7) * ((bd fun i => lm w 30 0 (↑i * 1) 8 8) * (mx (lk w 5 1 7 6) * ((bd fun i => lm w 31 0 (↑i * 1) 8 9) * (mx (lm w 0 0 0 6 1) * ((bd fun i => lm w 22 0 (↑i * 0) 9 9) * 1))))))))))))
  --> h192 : Rep w 192 6 8 10 (cV (dim w 12) (dim w 10)) (mx (lm w 0 0 0 6 1) * (mx (lm w 0 1 0 1 6) * ((bd fun i => lm w 13 1 (↑i * 1) 8 8) * (mx (lm w 9 0 0 6 6) * (mx (lk w 7 0 6 7) * ((bd fun i => lm w 30 0 (↑i * 1) 8 8) * (mx (lk w 5 1 7 6) * ((bd fun i => lm w 31 0 (↑i * 1) 8 9) * (mx (lm w 0 0 0 6 1) * ((bd fun i => lm w 22 0 (↑i * 0) 9 9) * 1))))))))))
  --> h193 : Rep w 193 6 8 10 (cV (dim w 12) (dim w 10)) ((bd fun i => lm w 13 0 (↑i * 1) 8 8) * (mx (lm w 0 0 0 6 1) * (mx (lm w 0 1 0 1 6) * ((bd fun i => lm w 13 1 (↑i * 1) 8 8) * (mx (lm w 9 0 0 6 6) * (mx (lk w 7 0 6 7) * ((bd fun i => lm w 30 0 (↑i * 1) 8 8) * (mx (lk w 5 1 7 6) * ((bd fun i => lm w 31 0 (↑i * 1) 8 9) * (mx (lm w 0 0 0 6 1) * ((bd fun i => lm w 22 0 (↑i * 0) 9 9) * 1)))))))))))
  --> h219 : Rep w 219 7 8 10 (cV (dim w 12) (dim w 10)) ((bd fun i => lm w 30 1 (↑i * 1) 8 8) * (mx (lk w 7 1 7 6) * (mx (lm w 9 0 0 6 6) * (mx (lk w 7 0 6 7) * ((bd fun i => lm w 30 0 (↑i * 1) 8 8) * (mx (lk w 5 1 7 6) * ((bd fun i => lm w 31 0 (↑i * 1) 8 9) * (mx (lm w 0 0 0 6 1) * ((bd fun i => lm w 22 0 (↑i * 0) 9 9) * 1)))))))))
  --> h221 : Rep w 221 6 8 10 (cV (dim w 12) (dim w 10)) (mx (lk w 5 0 6 7) * ((bd fun i => lm w 30 1 (↑i * 1) 8 8) * (mx (lk w 7 1 7 6) * (mx (lm w 9 0 0 6 6) * (mx (lk w 7 0 6 7) * ((bd fun i => lm w 30 0 (↑i * 1) 8 8) * (mx (lk w 5 1 7 6) * ((bd fun i => lm w 31 0 (↑i * 1) 8 9) * (mx (lm w 0 0 0 6 1) * ((bd fun i => lm w 22 0 (↑i * 0) 9 9) * 1))))))))))
  --> h222 : Rep w 222 6 9 10 (cV (dim w 12) (dim w 10)) ((bd fun i => lm w 31 1 (↑i * 1) 9 8) * (mx (lk w 5 0 6 7) * ((bd fun i => lm w 30 1 (↑i * 1) 8 8) * (mx (lk w 7 1 7 6) * (mx (lm w 9 0 0 6 6) * (mx (lk w 7 0 6 7) * ((bd fun i => lm w 30 0 (↑i * 1) 8 8) * (mx (lk w 5 1 7 6) * ((bd fun i => lm w 31 0 (↑i * 1) 8 9) * (mx (lm w 0 0 0 6 1) * ((bd fun i => lm w 22 0 (↑i * 0) 9 9) * 1)))))))))))
  --> h223 : Rep w 223 1 9 10 (cV (dim w 12) (dim w 10)) (mx (lm w 0 1 0 1 6) * ((bd fun i => lm w 31 1 (↑i * 1) 9 8) * (mx (lk w 5 0 6 7) * ((bd fun i => lm w 30 1 (↑i * 1) 8 8) * (mx (lk w 7 1 7 6) * (mx (lm w 9 0 0 6 6) * (mx (lk w 7 0 6 7) * ((bd fun i => lm w 30 0 (↑i * 1) 8 8) * (mx (lk w 5 1 7 6) * ((bd fun i => lm w 31 0 (↑i * 1) 8 9) * (mx (lm w 0 0 0 6 1) * ((bd fun i => lm w 22 0 (↑i * 0) 9 9) * 1))))))))))))
  --> ⊢ (long)
  generalize k:(of _:Mat (Fi w 7) (Fi w 7))=N at w5
  --> N : Matrix (Fi w 7) (Fi w 7) ℝ
  --> k : (of fun i j => ((mx (lk w 7 1 7 6) * (mx (lk w 7 1 7 6) * (lb w 9 0 6 6 1 * of fun x x_1 => 1)).submatrix Prod.swap id) ⊙ (mx (lk w 5 1 7 6) * (mx (lk w 5 1 7 6) * (lb w 9 0 6 6 1 * of fun x x_1 => 1)).submatrix Prod.swap id)) (i, j) 0) = N
  --> w5 : MA.lf w 53 0 0 0 0 = ((mx (ld w 2 7) * ((bd fun i => lm w 11 0 (↑i * 1) 8 8) * (cm (ld w 4 8) * ((bd fun i => lm w 14 0 (↑i * 1) 8 8) * (mx (lm w 0 0 0 7 1) * 1)))))ᵀ * (mx N * (mx (ld w 2 7) * ((bd fun i => lm w 11 0 (↑i * 1) 8 8) * (cm (ld w 4 8) * ((bd fun i => lm w 14 0 (↑i * 1) 8 8) * (mx (lm w 0 0 0 7 1) * 1)))))) - 0).trace
  --> ⊢ (long)
  obtain rfl : ((gh w)ᵀ*((mm w)ᵀ*gh w))⊙((gv w)ᵀ*((mm w)ᵀ*gv w))=N := by
    rw [←k];ext;simp [mx_ap];/-> i✝ j✝ : Fi w 7  ⊢ ((gh w)ᵀ * ((mm w)ᵀ * gh w)) i✝ j✝ * ((gv w)ᵀ * ((mm w)ᵀ * gv w)) i✝ j✝ = (∑ s, lk w 7 0 6 7 s i✝ * ∑ s_1, lk w 7 0 6 7 s_1 j✝ * (lb w 9 0 6 6 1 * of fun x x_1 => 1) (s_1, s) 0) * ∑ s, lk w 5 0 6 7 s i✝ * ∑ s_1, lk w 5 0 6 7 s_1 j✝ * (lb w 9 0 6 6 1 * of fun x x_1 => 1) (s_1, s) 0 -/ simp [mul_apply,lb,mm,lm,mul_comm]
  rw [ip_had (O:=Fi w 1) _ _ _ _ (by rw [ld,mx_dg,←bd_cm,bd_bd,bd_bd,bd_bd]),o 7 (by omega)]
  simp (disch:=omega) only [lf_leaf] at w0 w1 w2 w3 w4 w5 w6;simp only [wit,theta,Nat.reduceMul,Nat.reduceAdd,w0,w1,w2,w3,w4,w5,w6,fro_ip,ip,o0,(Fa.signs w hw).2.2];have s:=mm_T hw;clear*-m n l s sJ
  --> s : (mm w)ᵀ = mm w  ⊢ (long)
  simp [e,Matrix.mul_assoc,Matrix.mul_sub,Matrix.sub_mul,Matrix.mul_add,Matrix.add_mul,kron_eq,m,n,l,←mm.eq_1,s,sJ,hadamard];ring
omit F
abbrev Pl := Fin sideB×Fin sideA
theorem net_in : In (∑s:Pl→ Fi w 7,∏v,((gv w)ᵀ*et w*gv w) (s v) (s (v.1,v.2+1))*((gh w)ᵀ*et w*gh w) (s v) (s (v.1+1,v.2))*lv w 2 (s v)) (lev2 w) := by
  obtain ⟨L,J,F⟩:=frame hw;convert ring_in hw F;rw [mpo_cp,tr_cp,←F.hη];simp [Fintype.prod_prod_type,prod_mul_distrib,Matrix.mul_assoc];congr! 1;/-> L J : Mat (Fi w 6) (Fi w 6);  F : Frame (mm w) (et w) L J (uu w) (kap w);  x✝ : Pl → Fi w 7;  a✝ : x✝ ∈ univ  ⊢ (long) -/ ring
end TN

end
end

section -- Path

open Numerics Finset Classical
namespace Mix
abbrev Y := ℕ×ℕ×ℕ×ℕ
def lag (y:Y) := y.1+y.2.1+y.2.2.1+y.2.2.2
def ht (y:Y) : ℤ := y.1-2*y.2.2.2
noncomputable def o (j d:ℕ) : Y := (off 0 j d,off 1 j d,off 2 j d,off 3 j d)
noncomputable def lab (i:ℕ) (y:Y) := mixLab i y.1 y.2.1 y.2.2.1 y.2.2.2
lemma lag_o : ∀j<7,∀d<8,lag (o j d)=d ∧ ht (o j d)≤2 := by decide +kernel
lemma lag_add (y z) : lag (y+z)=lag y+lag z := by simp [lag];/-> ⊢ y.1 + z.1 + (y.2.1 + z.2.1) + (y.2.2.1 + z.2.2.1) + (y.2.2.2 + z.2.2.2) = y.1 + y.2.1 + y.2.2.1 + y.2.2.2 + (z.1 + z.2.1 + z.2.2.1 + z.2.2.2) -/ omega
lemma cover {Ω ι} [Finite Ω] (s:Finset ι) (E:Set Ω) (p:ι→Ω→ Prop) (h:∀ω∈E,∃i∈s,p i ω) : (E.ncard:ℝ)≤∑i∈s,({ω∈E|p i ω}.ncard:ℝ) := by
  norm_cast
  --> ⊢ E.ncard ≤ ∑ x ∈ s, {ω | ω ∈ E ∧ p x ω}.ncard
  exact (Set.ncard_le_ncard fun ω hω=>by simpa [hω] using h ω hω).trans (s.set_ncard_biUnion_le _)
variable [Fact Facts]
lemma lab_to {i j k y} (hi:i< mixN) (hj:j<7) (hk:k<7) (h:mixTo i j k< mixN) (h0:0< lag y) (h1:lag y<8) :
    lab (mixTo i j k) y=if 7< k+1+lag y then 0 else if o j (k+1)+y=o j (k+1+lag y) then (if k+1+lag y<7 then 1 else 2) else if lab i (o j (k+1)+y)=1 then 1 else 0 := by
  have e : k+1+lag y=lag (o j (k+1)+y) := by rw [lag_add,(lag_o j hj _ (by omega)).1]
  unfold lag at h0 h1
  --> h0 : 0 < y.1 + y.2.1 + y.2.2.1 + y.2.2.2;  h1 : y.1 + y.2.1 + y.2.2.1 + y.2.2.2 < 8
  refine (((Fa.mix3 i hi j hj k hk).resolve_left (by omega) _ (by omega) _ (by omega) _ (by omega) _ (by omega)).resolve_left h0.ne').trans ?_
  --> ⊢ labNew i j (off 0 j (k + 1) + y.1) (off 1 j (k + 1) + y.2.1) (off 2 j (k + 1) + y.2.2.1) (off 3 j (k + 1) + y.2.2.2) = …
  simp only [e,Prod.ext_iff]
  --> ⊢ … = if 7 < lag (o j (k + 1) + y) then 0 else if (o j (k + 1) + y).1 = (o j (lag (o j (k + 1) + y))).1 ∧ (o j (k + 1) + y).2.1 = (o j (lag (o j (k + 1) + y))).2.1 ∧ (o j (k + 1) + y).2.2.1 = (o j (lag (o j (k + 1) + y))).2.2.1 ∧ (o j (k + 1) + y).2.2.2 = (o j (lag (o j (k + 1) + y))).2.2.2 then if lag (o j (k + 1) + y) < 7 then 1 else 2 else …
  rfl
structure Sys (Ω V:Type) [AddCancelCommMonoid V] where
  T : ℕ
  p : Y→+V
  t : V→ℕ
  h : V→ℤ
  ok : V→ Prop
  st : Ω→ V→ℕ
  sh : ∀v y,t (v+p y)=t v+lag y ∧ h (v+p y)=h v+ht y ∧ (ok v→ ok (v+p y))
  inj : ∀y z,lag y<8→ p y=p z→ y=z
  pr : ∀(S:Finset V) (E:Set Ω),(∀v∈S,ok v∧0≤ h v∧h v+2< sideA∧t v< T∧∀ω∈E,st ω v≠2)→(E.ncard:ℝ)≤ Nat.card Ω*(1/2)^#S
  step : ∀ω v,ok v→ h v+4< sideA→ t v+7< T→ st ω v=1→∃j<7,∃d<7,(0< h v∨j<6)∧0≤ h v+ht (o j (d+1))∧st ω (v+p (o j (d+1)))=1∧
    (∀k<6,st ω (v+p (o j (k+1)))≠2)∧∀k<8,d+1< k→ st ω (v+p (o j k))=if k<7 then 0 else 2
lemma Sys.path {Ω V} [Finite Ω] [AddCancelCommMonoid V] (s:Sys Ω V) (n i x:ℕ) (v:V) (S:Finset V) (E:Set Ω) (hi:i< mixN) (hv:s.ok v∧s.h v=x∧x+2< sideA∧s.t v+7*n< s.T)
    (hS:∀v∈S,s.ok v∧0≤ s.h v∧s.h v+2< sideA∧s.t v< s.T∧∀ω∈E,s.st ω v≠2) (hT:∀u∈S,s.t u≤ s.t v+6) (hE:∀ω∈E,s.st ω v=1)
    (hl:∀y,0< lag y→ lag y<8→(v+s.p y∈S→ lab i y=1)∧∀ω∈E,(lab i y=1→ s.st ω (v+s.p y)=0)∧(lab i y=2→ s.st ω (v+s.p y)=2)) :
    (E.ncard:ℝ)≤ Nat.card Ω*(1/2)^#S*((1+1e30*0.999^n)*mixW i x) := by
  induction n using Nat.strong_induction_on generalizing i x v S E with | _ n ih
  obtain ⟨w0,w1⟩ := Fa.mix1 i hi x (by omega)
  --> w0 : 1e-30 ≤ mixW i x
  --> w1 : 1 ≤ mixW i x ∨ x + 4 < sideA ∧ ∑ j ∈ range 7, ∑ d ∈ range 7, mixC i x j d ≤ 0.999 * mixW i x
  by_cases! h1 : 1≤(1+1e30*0.999^n)*mixW i x
  --> h1 : 1 ≤ (1 + 1e30 * 0.999 ^ n) * mixW i x
  · grw [←h1,mul_one];/-> ⊢ ↑E.ncard ≤ ↑(Nat.card Ω) * (1 / 2) ^ #S -/ exact s.pr S E hS
  --> h1 : (1 + 1e30 * 0.999 ^ n) * mixW i x < 1
  obtain _|n := n
  --> hv : s.ok v ∧ s.h v = ↑x ∧ x + 2 < sideA ∧ s.t v + 7 * 0 < s.T
  --> h1 : (1 + 1e30 * 0.999 ^ 0) * mixW i x < 1
  --> ⊢ ↑E.ncard ≤ ↑(Nat.card Ω) * (1 / 2) ^ #S * ((1 + 1e30 * 0.999 ^ 0) * mixW i x)
  · simp at h1;/-> h1 : (1 + 1e30) * mixW i x < 1 -/ linarith
  --> hv : s.ok v ∧ s.h v = ↑x ∧ x + 2 < sideA ∧ s.t v + 7 * (n + 1) < s.T
  --> h1 : (1 + 1e30 * 0.999 ^ (n + 1)) * mixW i x < 1
  --> ⊢ ↑E.ncard ≤ ↑(Nat.card Ω) * (1 / 2) ^ #S * ((1 + 1e30 * 0.999 ^ (n + 1)) * mixW i x)
  have p0 : (0:ℝ)<0.999^n := by positivity
  rw [pow_succ] at h1 ⊢
  --> h1 : (1 + 1e30 * (0.999 ^ n * 0.999)) * mixW i x < 1
  --> ⊢ ↑E.ncard ≤ ↑(Nat.card Ω) * (1 / 2) ^ #S * ((1 + 1e30 * (0.999 ^ n * 0.999)) * mixW i x)
  obtain w1|⟨hx,w1⟩ := w1
  --> w1 : 1 ≤ mixW i x
  · nlinarith
  --> hx : x + 4 < sideA;  w1 : ∑ j ∈ range 7, ∑ d ∈ range 7, mixC i x j d ≤ 0.999 * mixW i x
  suffices (E.ncard:ℝ)≤ Nat.card Ω*(1/2)^#S*((1+1e30*0.999^n)*∑j∈range 7,∑d∈range 7,mixC i x j d) by
    --> this : ↑E.ncard ≤ ↑(Nat.card Ω) * (1 / 2) ^ #S * ((1 + 1e30 * 0.999 ^ n) * ∑ j ∈ range 7, ∑ d ∈ range 7, mixC i x j d)
    grw [this,w1];gcongr _*?_;/-> ⊢ (1 + 1e30 * 0.999 ^ n) * (0.999 * mixW i x) ≤ (1 + 1e30 * (0.999 ^ n * 0.999)) * mixW i x -/ nlinarith
  clear w0 w1 h1
  choose! J hJ D hD H using fun ω hω=>s.step ω v hv.1 (by omega) (by omega) (hE ω hω)
  --> J : Ω → ℕ;  hJ : ∀ ω ∈ E, J ω < 7;  D : Ω → ℕ;  hD : ∀ ω ∈ E, D ω < 7
  --> H : ∀ ω ∈ E, (0 < s.h v ∨ J ω < 6) ∧ 0 ≤ s.h v + ht (o (J ω) (D ω + 1)) ∧ s.st ω (v + s.p (o (J ω) (D ω + 1))) = 1 ∧ (∀ k < 6, s.st ω (v + s.p (o (J ω) (k + 1))) ≠ 2) ∧ ∀ k < 8, D ω + 1 < k → s.st ω (v + s.p (o (J ω) k)) = if k < 7 then 0 else 2
  grw [cover (range 7×ˢrange 7) E (fun e ω=>J ω=e.1∧D ω=e.2) (fun ω h=>⟨(J ω,D ω),by simp [hJ,hD,h]⟩)]
  --> ⊢ ∑ i ∈ range 7 ×ˢ range 7, ↑{ω | ω ∈ E ∧ J ω = i.1 ∧ D ω = i.2}.ncard ≤ …
  simp only [sum_product,mul_sum]
  --> ⊢ ∑ x ∈ range 7, ∑ x_1 ∈ range 7, ↑{ω | ω ∈ E ∧ J ω = x ∧ D ω = x_1}.ncard ≤ ∑ x_1 ∈ range 7, ∑ i_1 ∈ range 7, ↑(Nat.card Ω) * (1 / 2) ^ #S * ((1 + 1e30 * 0.999 ^ n) * mixC i x x_1 i_1)
  gcongr with j hj d hd
  --> j : ℕ;  hj : j ∈ range 7;  d : ℕ;  hd : d ∈ range 7
  --> ⊢ ↑{ω | ω ∈ E ∧ J ω = j ∧ D ω = d}.ncard ≤ ↑(Nat.card Ω) * (1 / 2) ^ #S * ((1 + 1e30 * 0.999 ^ n) * mixC i x j d)
  rw [mem_range] at hj hd
  --> hj : j < 7;  hd : d < 7
  generalize he : {ω∈E|J ω=j∧D ω=d}=E'
  --> E' : Set Ω;  he : {ω | ω ∈ E ∧ J ω = j ∧ D ω = d} = E'
  --> ⊢ ↑E'.ncard ≤ ↑(Nat.card Ω) * (1 / 2) ^ #S * ((1 + 1e30 * 0.999 ^ n) * mixC i x j d)
  replace he : ∀ω∈E',ω∈E∧J ω=j∧D ω=d := by rw [←he];/-> ⊢ ∀ ω ∈ {ω | ω ∈ E ∧ J ω = j ∧ D ω = d}, ω ∈ E ∧ J ω = j ∧ D ω = d -/ exact fun _=>id
  replace H := fun ω h=>And.intro (he ω h).1 (H ω (he ω h).1)
  --> H : ∀ ω ∈ E', ω ∈ E ∧ …
  simp +contextual only [fun ω h=>(he ω h).2] at H
  --> H : ∀ ω ∈ E', ω ∈ E ∧ (0 < s.h v ∨ j < 6) ∧ 0 ≤ s.h v + ht (o j (d + 1)) ∧ s.st ω (v + s.p (o j (d + 1))) = 1 ∧ (∀ k < 6, s.st ω (v + s.p (o j (k + 1))) ≠ 2) ∧ ∀ k < 8, d + 1 < k → s.st ω (v + s.p (o j k)) = if k < 7 then 0 else 2
  clear he hJ hD
  have lo := lag_o j hj
  --> lo : ∀ d < 8, lag (o j d) = d ∧ ht (o j d) ≤ 2
  have ld := lo (d+1) (by omega)
  --> ld : lag (o j (d + 1)) = d + 1 ∧ ht (o j (d + 1)) ≤ 2
  have la : ∀k,labAt i j k=lab i (o j k) := fun _=>rfl
  have hh : ∀k,ht (o j k)=off 0 j k-2*off 3 j k := fun _=>rfl
  obtain rfl|⟨ω,hω⟩ := E'.eq_empty_or_nonempty
  --> H : ∀ ω ∈ ∅, ω ∈ E ∧ (0 < s.h v ∨ j < 6) ∧ 0 ≤ s.h v + ht (o j (d + 1)) ∧ s.st ω (v + s.p (o j (d + 1))) = 1 ∧ (∀ k < 6, s.st ω (v + s.p (o j (k + 1))) ≠ 2) ∧ ∀ k < 8, d + 1 < k → s.st ω (v + s.p (o j k)) = if k < 7 then 0 else 2
  --> ⊢ ↑∅.ncard ≤ ↑(Nat.card Ω) * (1 / 2) ^ #S * ((1 + 1e30 * 0.999 ^ n) * mixC i x j d)
  · rw [Set.ncard_empty,Nat.cast_zero,mixC];split_ifs with h
    --> h : mixTo i j d < mixN ∧ (0 < x ∨ j < 6) ∧ 2 * off 3 j (d + 1) ≤ x + off 0 j (d + 1)
    --> ⊢ 0 ≤ ↑(Nat.card Ω) * (1 / 2) ^ #S * ((1 + 1e30 * 0.999 ^ n) * ((∏ k ∈ range (max 6 (d + 1)), if labAt i j (k + 1) ≠ 1 ∧ 2 * off 3 j (k + 1) ≤ x + off 0 j (k + 1) then 1 / 2 else 1) * mixW (mixTo i j d) (x + off 0 j (d + 1) - 2 * off 3 j (d + 1))))
    · grw [←(Fa.mix1 _ h.1 _ (by rw [hh] at ld;omega)).1];/-> ⊢ 0 ≤ ↑(Nat.card Ω) * (1 / 2) ^ #S * ((1 + 1e30 * 0.999 ^ n) * (… * 1e-30)) -/ positivity
    --> h : ¬(mixTo i j d < mixN ∧ (0 < x ∨ j < 6) ∧ 2 * off 3 j (d + 1) ≤ x + off 0 j (d + 1))
    --> ⊢ 0 ≤ ↑(Nat.card Ω) * (1 / 2) ^ #S * ((1 + 1e30 * 0.999 ^ n) * 0)
    · simp
  --> ω : Ω;  hω : ω ∈ E'
  obtain ⟨a0,a1,a2,a3,a4,-⟩ := H ω hω
  --> a0 : ω ∈ E;  a1 : 0 < s.h v ∨ j < 6;  a2 : 0 ≤ s.h v + ht (o j (d + 1))
  --> a3 : s.st ω (v + s.p (o j (d + 1))) = 1;  a4 : ∀ k < 6, s.st ω (v + s.p (o j (k + 1))) ≠ 2
  have sh := s.sh v
  --> sh : ∀ (y : Y), s.t (v + s.p y) = s.t v + lag y ∧ s.h (v + s.p y) = s.h v + ht y ∧ (s.ok v → s.ok (v + s.p y))
  have ht : mixTo i j d< mixN := by
    have h := Fa.mix2 i hi j hj d hd
    --> h : mixTo i j d < mixN ∨ labAt i j (d + 1) = 1 ∨ labAt i j ((mixTo i j d - mixN) % 6 + 1) = 2
    have k6 := Nat.mod_lt (mixTo i j d-mixN) (show 0<6 by simp)
    --> k6 : (mixTo i j d - mixN) % 6 < 6
    generalize (mixTo i j d-mixN)%6=k at h k6
    --> k : ℕ;  h : mixTo i j d < mixN ∨ labAt i j (d + 1) = 1 ∨ labAt i j (k + 1) = 2;  k6 : k < 6
    have := lo (k+1) (by omega)
    --> this : lag (o j (k + 1)) = k + 1 ∧ ht (o j (k + 1)) ≤ 2
    have := (hl (o j (k+1)) (by omega) (by omega)).2 ω a0
    --> this : (lab i (o j (k + 1)) = 1 → s.st ω (v + s.p (o j (k + 1))) = 0) ∧ (lab i (o j (k + 1)) = 2 → s.st ω (v + s.p (o j (k + 1))) = 2)
    have := (hl (o j (d+1)) (by omega) (by omega)).2 ω a0
    --> this : (lab i (o j (d + 1)) = 1 → s.st ω (v + s.p (o j (d + 1))) = 0) ∧ (lab i (o j (d + 1)) = 2 → s.st ω (v + s.p (o j (d + 1))) = 2)
    have := a4 k k6
    --> this : s.st ω (v + s.p (o j (k + 1))) ≠ 2
    simp only [la] at h;/-> h : mixTo i j d < mixN ∨ lab i (o j (d + 1)) = 1 ∨ lab i (o j (k + 1)) = 2 -/ omega
  have hd' := hh (d+1)
  --> hd' : Mix.ht (o j (d + 1)) = ↑(off 0 j (d + 1)) - 2 * ↑(off 3 j (d + 1))
  have sd := sh (o j (d+1))
  --> sd : s.t (v + s.p (o j (d + 1))) = s.t v + lag (o j (d + 1)) ∧ s.h (v + s.p (o j (d + 1))) = s.h v + Mix.ht (o j (d + 1)) ∧ (s.ok v → s.ok (v + s.p (o j (d + 1))))
  rw [mixC,if_pos (by omega),←prod_filter,prod_const]
  --> ⊢ ↑E'.ncard ≤ ↑(Nat.card Ω) * (1 / 2) ^ #S * ((1 + 1e30 * 0.999 ^ n) * ((1 / 2) ^ #({a ∈ range (max 6 (d + 1)) | labAt i j (a + 1) ≠ 1 ∧ 2 * off 3 j (a + 1) ≤ x + off 0 j (a + 1)}) * mixW (mixTo i j d) (x + off 0 j (d + 1) - 2 * off 3 j (d + 1))))
  generalize hK : @filter ℕ _ (_) (range _)=K
  --> K : Finset ℕ
  --> hK : {a ∈ range (max 6 (d + 1)) | labAt i j (a + 1) ≠ 1 ∧ 2 * off 3 j (a + 1) ≤ x + off 0 j (a + 1)} = K
  --> ⊢ ↑E'.ncard ≤ ↑(Nat.card Ω) * (1 / 2) ^ #S * ((1 + 1e30 * 0.999 ^ n) * ((1 / 2) ^ #K * …))
  replace hK : ∀k∈K,k< max 6 (d+1)∧lab i (o j (k+1))≠1∧0≤ x+Mix.ht (o j (k+1))∧lag (o j (k+1))=k+1∧Mix.ht (o j (k+1))≤2 := by
    intro k;have:=lo (k+1);have:=hh (k+1);simp only [←hK,mem_filter,mem_range,la];/-> k : ℕ;  this✝ : k + 1 < 8 → lag (o j (k + 1)) = k + 1 ∧ Mix.ht (o j (k + 1)) ≤ 2;  this : Mix.ht (o j (k + 1)) = ↑(off 0 j (k + 1)) - 2 * ↑(off 3 j (k + 1))  ⊢ k < max 6 (d + 1) ∧ lab i (o j (k + 1)) ≠ 1 ∧ 2 * off 3 j (k + 1) ≤ x + off 0 j (k + 1) → … -/ omega
  grw [ih n (by simp) _ (x+off 0 j (d+1)-2*off 3 j (d+1)) (v+s.p (o j (d+1))) (S∪K.image fun k=>v+s.p (o j (k+1))) E' ht ⟨sd.2.2 hv.1,by omega⟩]
  --> ⊢ ↑(Nat.card Ω) * (1 / 2) ^ #(S ∪ image (fun k => v + s.p (o j (k + 1))) K) * ((1 + 1e30 * 0.999 ^ n) * …) ≤ ↑(Nat.card Ω) * (1 / 2) ^ #S * ((1 + 1e30 * 0.999 ^ n) * ((1 / 2) ^ #K * mixW (mixTo i j d) (x + off 0 j (d + 1) - 2 * off 3 j (d + 1))))
  · rw [card_union_of_disjoint,card_image_of_injOn]
    --> ⊢ ↑(Nat.card Ω) * (1 / 2) ^ (#S + #K) * … ≤ …
    · apply le_of_eq;/-> ⊢ ↑(Nat.card Ω) * (1 / 2) ^ (#S + #K) * ((1 + 1e30 * 0.999 ^ n) * mixW (mixTo i j d) (x + off 0 j (d + 1) - 2 * off 3 j (d + 1))) = ↑(Nat.card Ω) * (1 / 2) ^ #S * ((1 + 1e30 * 0.999 ^ n) * ((1 / 2) ^ #K * mixW (mixTo i j d) (x + off 0 j (d + 1) - 2 * off 3 j (d + 1)))) -/ ring
    --> ⊢ Set.InjOn (fun k => v + s.p (o j (k + 1))) ↑K
    · intro a ha b hb h
      --> a : ℕ;  ha : a ∈ ↑K;  b : ℕ;  hb : b ∈ ↑K
      --> h : (fun k => v + s.p (o j (k + 1))) a = (fun k => v + s.p (o j (k + 1))) b  ⊢ a = b
      have:=hK a ha;have:=hK b hb;have h:=congrArg s.t h;simp only [sh] at h;/-> this✝ : a < max 6 (d + 1) ∧ lab i (o j (a + 1)) ≠ 1 ∧ 0 ≤ ↑x + Mix.ht (o j (a + 1)) ∧ lag (o j (a + 1)) = a + 1 ∧ Mix.ht (o j (a + 1)) ≤ 2;  this : b < max 6 (d + 1) ∧ lab i (o j (b + 1)) ≠ 1 ∧ 0 ≤ ↑x + Mix.ht (o j (b + 1)) ∧ lag (o j (b + 1)) = b + 1 ∧ Mix.ht (o j (b + 1)) ≤ 2;  h : s.t v + lag (o j (a + 1)) = s.t v + lag (o j (b + 1)) -/ omega
    --> ⊢ Disjoint S (image (fun k => v + s.p (o j (k + 1))) K)
    · simp only [disjoint_right,forall_mem_image]
      --> ⊢ ∀ ⦃x : ℕ⦄, x ∈ K → v + s.p (o j (x + 1)) ∉ S
      intro k hk h;have:=hK k hk;/-> k : ℕ;  hk : k ∈ K;  h : v + s.p (o j (k + 1)) ∈ S;  this : k < max 6 (d + 1) ∧ lab i (o j (k + 1)) ≠ 1 ∧ 0 ≤ ↑x + Mix.ht (o j (k + 1)) ∧ lag (o j (k + 1)) = k + 1 ∧ Mix.ht (o j (k + 1)) ≤ 2  ⊢ False -/ exact this.2.1 ((hl _ (by omega) (by omega)).1 h)
  --> ⊢ ∀ v_1 ∈ S ∪ image (fun k => v + s.p (o j (k + 1))) K, s.ok v_1 ∧ 0 ≤ s.h v_1 ∧ s.h v_1 + 2 < ↑sideA ∧ s.t v_1 < s.T ∧ ∀ ω ∈ E', s.st ω v_1 ≠ 2
  all_goals clear ih
  · simp only [forall_mem_union,forall_mem_image,sh]
    --> ⊢ (∀ a ∈ S, s.ok a ∧ 0 ≤ s.h a ∧ s.h a + 2 < ↑sideA ∧ s.t a < s.T ∧ ∀ ω ∈ E', s.st ω a ≠ 2) ∧ ∀ ⦃x : ℕ⦄, x ∈ K → s.ok (v + s.p (o j (x + 1))) ∧ 0 ≤ s.h v + Mix.ht (o j (x + 1)) ∧ s.h v + Mix.ht (o j (x + 1)) + 2 < ↑sideA ∧ s.t v + lag (o j (x + 1)) < s.T ∧ ∀ ω ∈ E', s.st ω (v + s.p (o j (x + 1))) ≠ 2
    refine ⟨fun u hu=>?_,fun k hk=>⟨(sh _).2.2 hv.1,?_⟩⟩
    --> u : V;  hu : u ∈ S  ⊢ s.ok u ∧ 0 ≤ s.h u ∧ s.h u + 2 < ↑sideA ∧ s.t u < s.T ∧ ∀ ω ∈ E', s.st ω u ≠ 2
    · obtain ⟨a,b,c,d,e⟩:=hS u hu;exact ⟨a,b,c,d,fun ω h=>e ω (H ω h).1⟩
    --> k : ℕ;  hk : k ∈ K
    --> ⊢ 0 ≤ s.h v + Mix.ht (o j (k + 1)) ∧ s.h v + Mix.ht (o j (k + 1)) + 2 < ↑sideA ∧ s.t v + lag (o j (k + 1)) < s.T ∧ ∀ ω ∈ E', s.st ω (v + s.p (o j (k + 1))) ≠ 2
    have:=hK k hk
    --> this : k < max 6 (d + 1) ∧ lab i (o j (k + 1)) ≠ 1 ∧ 0 ≤ ↑x + Mix.ht (o j (k + 1)) ∧ lag (o j (k + 1)) = k + 1 ∧ Mix.ht (o j (k + 1)) ≤ 2
    refine ⟨by omega,by omega,by omega,fun ω h=>?_⟩
    --> hω : ω✝ ∈ E';  a0 : ω✝ ∈ E;  a3 : s.st ω✝ (v + s.p (o j (d + 1))) = 1
    --> a4 : ∀ k < 6, s.st ω✝ (v + s.p (o j (k + 1))) ≠ 2;  h : ω ∈ E'
    obtain ⟨-,-,-,a,b,-⟩:=H ω h
    --> a : s.st ω (v + s.p (o j (d + 1))) = 1;  b : ∀ k < 6, s.st ω (v + s.p (o j (k + 1))) ≠ 2
    obtain h|rfl : k<6∨k=d := by omega
    exacts [b k h,by omega]
  --> ⊢ ∀ u ∈ S ∪ image (fun k => v + s.p (o j (k + 1))) K, s.t u ≤ s.t (v + s.p (o j (d + 1))) + 6
  · simp only [forall_mem_union,forall_mem_image,sh]
    --> ⊢ (∀ a ∈ S, s.t a ≤ s.t v + lag (o j (d + 1)) + 6) ∧ ∀ ⦃x : ℕ⦄, x ∈ K → s.t v + lag (o j (x + 1)) ≤ s.t v + lag (o j (d + 1)) + 6
    exact ⟨fun u hu=>by have:=hT u hu;omega,fun k hk=>by have:=hK k hk;/-> k : ℕ;  hk : k ∈ K;  this : k < max 6 (d + 1) ∧ lab i (o j (k + 1)) ≠ 1 ∧ 0 ≤ ↑x + Mix.ht (o j (k + 1)) ∧ lag (o j (k + 1)) = k + 1 ∧ Mix.ht (o j (k + 1)) ≤ 2  ⊢ s.t v + lag (o j (k + 1)) ≤ s.t v + lag (o j (d + 1)) + 6 -/ omega⟩
  --> ⊢ ∀ ω ∈ E', s.st ω (v + s.p (o j (d + 1))) = 1
  · exact fun ω h=>(H ω h).2.2.2.1
  --> ⊢ ∀ (y : Y), 0 < lag y → lag y < 8 → (v + s.p (o j (d + 1)) + s.p y ∈ … → lab (mixTo i j d) y = 1) ∧ ∀ ω ∈ E', (lab (mixTo i j d) y = 1 → s.st ω (v + s.p (o j (d + 1)) + s.p y) = 0) ∧ (lab (mixTo i j d) y = 2 → s.st ω (v + s.p (o j (d + 1)) + s.p y) = 2)
  intro y y0 y1
  --> y : Y;  y0 : 0 < lag y;  y1 : lag y < 8
  have lz := lag_add (o j (d+1)) y
  --> lz : lag (o j (d + 1) + y) = lag (o j (d + 1)) + lag y
  rw [lab_to hi hj hd ht y0 y1,add_assoc v,←map_add]
  generalize o j (d+1)+y=z at *
  --> z : Y;  lz : lag z = lag (o j (d + 1)) + lag y  ⊢ (long)
  replace hl := hl z (by omega)
  --> hl : lag z < 8 → (v + s.p z ∈ S → lab i z = 1) ∧ ∀ ω ∈ E, (lab i z = 1 → s.st ω (v + s.p z) = 0) ∧ (lab i z = 2 → s.st ω (v + s.p z) = 2)
  --> ⊢ (long)
  constructor
  --> ⊢ v + s.p z ∈ … → (if 7 < d + 1 + lag y then 0 else if z = o j (d + 1 + lag y) then if d + 1 + lag y < 7 then 1 else 2 else if lab i z = 1 then 1 else 0) = 1
  · simp only [mem_union,mem_image,add_right_inj]
    --> ⊢ (v + s.p z ∈ S ∨ ∃ a ∈ K, s.p (o j (a + 1)) = s.p z) → …
    rintro (h|⟨k,hk,h⟩)
    --> h : v + s.p z ∈ S
    · have:=hT _ h;have:=(sh z).1;have:=(hl (by omega)).1 h;/-> this✝¹ : s.t (v + s.p z) ≤ s.t v + 6;  this✝ : s.t (v + s.p z) = s.t v + lag z;  this : lab i z = 1 -/ split_ifs<;>omega
    --> k : ℕ;  hk : k ∈ K;  h : s.p (o j (k + 1)) = s.p z
    · have:=hK k hk
      --> this : k < max 6 (d + 1) ∧ lab i (o j (k + 1)) ≠ 1 ∧ 0 ≤ ↑x + Mix.ht (o j (k + 1)) ∧ lag (o j (k + 1)) = k + 1 ∧ Mix.ht (o j (k + 1)) ≤ 2
      obtain rfl := s.inj _ _ (by omega) h
      --> lz : lag (o j (k + 1)) = lag (o j (d + 1)) + lag y
      --> hl : lag (o j (k + 1)) < 8 → (v + s.p (o j (k + 1)) ∈ S → lab i (o j (k + 1)) = 1) ∧ ∀ ω ∈ E, (lab i (o j (k + 1)) = 1 → s.st ω (v + s.p (o j (k + 1))) = 0) ∧ (lab i (o j (k + 1)) = 2 → s.st ω (v + s.p (o j (k + 1))) = 2)
      --> h : s.p (o j (k + 1)) = s.p (o j (k + 1))
      --> ⊢ (if 7 < d + 1 + lag y then 0 else if o j (k + 1) = o j (d + 1 + lag y) then if d + 1 + lag y < 7 then 1 else 2 else if lab i (o j (k + 1)) = 1 then 1 else 0) = 1
      rw [if_neg (by omega),if_pos (by congr 1;omega),if_pos (by omega)]
  --> ⊢ ∀ ω ∈ E', ((if 7 < d + 1 + lag y then 0 else if z = o j (d + 1 + lag y) then if d + 1 + lag y < 7 then 1 else 2 else if lab i z = 1 then 1 else 0) = 1 → s.st ω (v + s.p z) = 0) ∧ ((if 7 < d + 1 + lag y then 0 else if z = o j (d + 1 + lag y) then if d + 1 + lag y < 7 then 1 else 2 else if lab i z = 1 then 1 else 0) = 2 → s.st ω (v + s.p z) = 2)
  · intro ω h
    --> hω : ω✝ ∈ E';  a0 : ω✝ ∈ E;  a3 : s.st ω✝ (v + s.p (o j (d + 1))) = 1
    --> a4 : ∀ k < 6, s.st ω✝ (v + s.p (o j (k + 1))) ≠ 2;  h : ω ∈ E'
    obtain ⟨a,-,-,-,-,b⟩:=H ω h
    --> a : ω ∈ E;  b : ∀ k < 8, d + 1 < k → s.st ω (v + s.p (o j k)) = if k < 7 then 0 else 2
    have:=b (d+1+lag y)
    --> this : d + 1 + lag y < 8 → d + 1 < d + 1 + lag y → s.st ω (v + s.p (o j (d + 1 + lag y))) = if d + 1 + lag y < 7 then 0 else 2
    clear *-this a hl lz ld y0
    grind
end Mix

end

section -- Dyn

open Numerics Classical Set
noncomputable section
namespace Mix
abbrev Z3 := ℤ×ℤ×ℤ
def nb (j:ℕ) : Z3 := [(-1,0,0),(0,-1,0),(0,0,-1),0,(0,0,1),(0,1,0),(1,0,0)].getD j 0
def sp : Y→+Z3 := ⟨⟨fun y=>(ht y,y.2.1-y.1,y.2.2.1-y.2.1),rfl⟩,by simp [ht];/-> ⊢ ∀ (a a_1 a_2 b a_3 a_4 a_5 b_1 : ℕ), ↑a + ↑a_3 - 2 * (↑b + ↑b_1) = ↑a - 2 * ↑b + (↑a_3 - 2 * ↑b_1) ∧ ↑a_1 + ↑a_4 - (↑a + ↑a_3) = ↑a_1 - ↑a + (↑a_4 - ↑a_3) ∧ ↑a_2 + ↑a_5 - (↑a_1 + ↑a_4) = ↑a_2 - ↑a_1 + (↑a_5 - ↑a_4) -/ omega⟩
def Sat {G} [AddCommGroup G] (π:Z3→+G) (S:Set G) (c:G) := ∃j<7,c+π (nb j)∈S
class Lat (Λ:Type) [AddCommGroup Λ] where
  φ : ℤ×ℤ→+Λ
  κ : Λ→+ZMod 7
  hκ : ∀x,κ (φ x)=2*x.1+x.2
  inj : ∀x y,φ x=φ y→|x.1-y.1|<21→|x.2-y.2|<21→ x=y
variable {Λ:Type} [AddCommGroup Λ] [Lat Λ] [Finite Λ]
def π : Z3→+ℤ×Λ := .prodMap (.id _) Lat.φ
def col (x:ℤ×Λ) : ZMod 7 := 3*x.1+Lat.κ x.2
lemma col_add (x:ℤ×Λ) (y) : col (x+π (sp y))=col x+lag y := by
  simp [col,π,sp,ht,lag,Lat.hκ];/-> ⊢ 3 * (↑x.1 + (↑y.1 - 2 * ↑y.2.2.2)) + (Lat.κ x.2 + (2 * (↑y.2.1 - ↑y.1) + (↑y.2.2.1 - ↑y.2.1))) = 3 * ↑x.1 + Lat.κ x.2 + (↑y.1 + ↑y.2.1 + ↑y.2.2.1 + ↑y.2.2.2) -/ grind
def F : Set (ℤ×Λ) := {x|0≤ x.1∧x.1+2< sideA}
lemma finF : (F (Λ:=Λ)).Finite := ((finite_Icc (0:ℤ) sideA).prod finite_univ).subset fun x h=>⟨⟨h.1,by have:=h.2;omega⟩,trivial⟩
def Om (C:Set (ℤ×Λ)) := {σ|σ⊆F∧∀c∈C,Sat π σ c}
instance finOm (C:Set (ℤ×Λ)) : Finite (Om C) := finF.powerset.subset fun _ h=>h.1
def Co (T:ℕ) := 𝒫 (F (Λ:=Λ)×ˢIio T)
instance finCo (T) : Finite (Co (Λ:=Λ) T) := (finF.prod (finite_Iio T)).powerset
variable (C:Set (ℤ×Λ)) (T t:ℕ)
def U (σ:Set (ℤ×Λ)) (x) := x∈F∧col x=t∧∀j<7,x-π (nb j)∈C→∃k<6,x+π (sp (o j (k+1)))∈σ
variable {C T t} {σ τ:Set (ℤ×Λ)} {x:ℤ×Λ}
lemma U.mono (h:U C t σ x) (e:∀y∈σ,col y≠t→ y∈τ) : U C t τ x := by
  refine ⟨h.1,h.2.1,fun j hj c=>?_⟩
  --> j : ℕ;  hj : j < 7;  c : x - π (nb j) ∈ C  ⊢ ∃ k < 6, x + π (sp (o j (k + 1))) ∈ τ
  obtain ⟨k,hk,m⟩:=h.2.2 j hj c
  --> k : ℕ;  hk : k < 6;  m : x + π (sp (o j (k + 1))) ∈ σ
  refine ⟨k,hk,e _ m ?_⟩
  --> ⊢ col (x + π (sp (o j (k + 1)))) ≠ ↑t
  rw [col_add,h.2.1,(lag_o j hj _ (by omega)).1,add_ne_left,Ne,ZMod.natCast_eq_zero_iff];/-> ⊢ ¬7 ∣ k + 1 -/ omega
lemma sat_iff {j} (hj:j<7) : Sat π σ (x-π (nb j))↔x∈σ∨∃k<6,x+π (sp (o j (k+1)))∈σ := by
  have e : ∀j<7,∀k<6,sp (o j (k+1))=nb ((j+k+1)%7)-nb j := by decide +kernel
  simp only [Sat,sub_add_eq_add_sub,add_sub_assoc,←map_sub]
  --> ⊢ (∃ j_1 < 7, x + π (nb j_1 - nb j) ∈ σ) ↔ x ∈ σ ∨ ∃ k < 6, x + π (sp (o j (k + 1))) ∈ σ
  constructor
  --> ⊢ (∃ j_1 < 7, x + π (nb j_1 - nb j) ∈ σ) → x ∈ σ ∨ ∃ k < 6, x + π (sp (o j (k + 1))) ∈ σ
  · rintro ⟨i,hi,h⟩
    --> i : ℕ;  hi : i < 7;  h : x + π (nb i - nb j) ∈ σ
    by_cases c:i=j
    --> c : i = j
    · simp_all
    --> c : ¬i = j
    refine .inr ⟨(i+6-j)%7,by omega,?_⟩
    --> ⊢ x + π (sp (o j ((i + 6 - j) % 7 + 1))) ∈ σ
    rw [e j hj _ (by omega)];convert h;/-> ⊢ (j + (i + 6 - j) % 7 + 1) % 7 = i -/ omega
  --> ⊢ (x ∈ σ ∨ ∃ k < 6, x + π (sp (o j (k + 1))) ∈ σ) → ∃ j_1 < 7, x + π (nb j_1 - nb j) ∈ σ
  · rintro (h|⟨k,hk,h⟩)
    --> h : x ∈ σ
    · exact ⟨j,hj,by simpa⟩
    --> k : ℕ;  hk : k < 6;  h : x + π (sp (o j (k + 1))) ∈ σ
    · exact ⟨_,Nat.mod_lt _ (by simp),e j hj k hk▸h⟩
def sw (C) (t) (z:Set (ℤ×Λ)×Set ((ℤ×Λ)×ℕ)) := ({x|if U C t z.1 x then (x,t)∈z.2 else x∈z.1},{v:(ℤ×Λ)×ℕ|if U C t z.1 v.1∧v.2=t then v.1∈z.1 else v∈z.2})
lemma U_sw (z) : U C t (sw C t z).1 x↔U C t z.1 x := by
  constructor<;>refine fun h=>h.mono fun y m n=>?_<;>simpa [sw,U,n] using m
lemma sweep (C:Set (ℤ×Λ)) (T n) (h:n≤ T) : ∃Y:ℕ→ Equiv.Perm (Om C×Co (Λ:=Λ) T),∀t< n,∀z x,x∈(Y t z).1.1↔if U C t (Y (t+1) z).1 x then (x,t)∈z.2.1 else x∈(Y (t+1) z).1.1 := by
  suffices ∃Y:ℕ→ Equiv.Perm (Om C×Co (Λ:=Λ) T),Y n=1∧_ from this.imp fun _ h=>h.2
  --> ⊢ ∃ Y, Y n = 1 ∧ …
  induction n with
  --> h : 0 ≤ T  ⊢ ∃ Y, Y 0 = 1 ∧ ∀ t < 0, …
  | zero => exact ⟨1,by simp⟩
  | succ n ih =>
  --> ih : n ≤ T → ∃ Y, Y n = 1 ∧ ∀ t < n, ∀ (z : ↑(Om C) × ↑(Co T)) (x : ℤ × Λ), x ∈ ↑((Y t) z).1 ↔ if U C t (↑((Y (t + 1)) z).1) x then (x, t) ∈ ↑z.2 else x ∈ ↑((Y (t + 1)) z).1
  --> h : n + 1 ≤ T  ⊢ ∃ Y, Y (n + 1) = 1 ∧ ∀ t < n + 1, …
  obtain ⟨Y,h1,h2⟩:=ih (by omega)
  --> Y : ℕ → Equiv.Perm (↑(Om C) × ↑(Co T));  h1 : Y n = 1
  --> h2 : ∀ t < n, ∀ (z : ↑(Om C) × ↑(Co T)) (x : ℤ × Λ), x ∈ ↑((Y t) z).1 ↔ if U C t (↑((Y (t + 1)) z).1) x then (x, t) ∈ ↑z.2 else x ∈ ↑((Y (t + 1)) z).1
  let f (z:Om C×Co (Λ:=Λ) T) : Om C×Co (Λ:=Λ) T := by
    refine ⟨⟨(sw C n (z.1,z.2)).1,fun x=>?_,fun c hc=>?_⟩,(sw C n (z.1,z.2)).2,fun x=>?_⟩
    --> x : ℤ × Λ  ⊢ x ∈ (sw C n (↑z.1, ↑z.2)).1 → x ∈ F
    · have:=@z.1.2.1 x;simp only [sw,mem_setOf];split_ifs with u;/-> this : x ∈ ↑z.1 → x ∈ F;  u : U C n (↑z.1) x  ⊢ (x, n) ∈ ↑z.2 → x ∈ F -/ exacts [fun _=>u.1,this]
    --> c : ℤ × Λ;  hc : c ∈ C  ⊢ Sat π (sw C n (↑z.1, ↑z.2)).1 c
    · obtain ⟨j,hj,m⟩:=z.1.2.2 c hc
      --> j : ℕ;  hj : j < 7;  m : c + π (nb j) ∈ ↑z.1
      by_cases u:U C n z.1 (c+π (nb j))
      --> u : U C n (↑z.1) (c + π (nb j))
      · simpa using (sat_iff hj).2 (.inr (((U_sw (z.1.1,z.2.1)).2 u).2.2 j hj (by simpa)))
      --> u : ¬U C n (↑z.1) (c + π (nb j))
      · exact ⟨j,hj,by simpa [sw,u]⟩
    --> x : (ℤ × Λ) × ℕ  ⊢ x ∈ (sw C n (↑z.1, ↑z.2)).2 → x ∈ F ×ˢ Iio T
    · simp only [sw,mem_setOf];split_ifs with u;/-> u : U C n (↑z.1) x.1 ∧ x.2 = n  ⊢ x.1 ∈ ↑z.1 → x ∈ F ×ˢ Iio T -/ exacts [fun _=>⟨u.1.1,u.2▸h⟩,@z.2.2 x]
  have i : f.Involutive := fun z=>by
    --> z : ↑(Om C) × ↑(Co T)  ⊢ f (f z) = z
    ext x<;>simp only [f]<;>rw [sw]<;>simp only [U_sw]<;>simp only [sw,mem_setOf]<;>clear *-<;>grind
  refine ⟨fun t=>if t≤ n then Y t*i.toPerm else 1,by simp,fun t ht z x=>?_⟩
  --> t : ℕ;  ht : t < n + 1;  z : ↑(Om C) × ↑(Co T);  x : ℤ × Λ
  --> ⊢ x ∈ ↑(((fun t => if t ≤ n then Y t * Function.Involutive.toPerm f i else 1) t) z).1 ↔ if U C t (↑(((fun t => if t ≤ n then Y t * Function.Involutive.toPerm f i else 1) (t + 1)) z).1) x then (x, t) ∈ ↑z.2 else x ∈ ↑(((fun t => if t ≤ n then Y t * Function.Involutive.toPerm f i else 1) (t + 1)) z).1
  obtain rfl|ht : t=n∨t< n := by omega
  --> ⊢ x ∈ ↑(((fun t_1 => if t_1 ≤ t then Y t_1 * Function.Involutive.toPerm f i else 1) t) z).1 ↔ if U C t (↑(((fun t_1 => if t_1 ≤ t then Y t_1 * Function.Involutive.toPerm f i else 1) (t + 1)) z).1) x then (x, t) ∈ ↑z.2 else x ∈ ↑(((fun t_1 => if t_1 ≤ t then Y t_1 * Function.Involutive.toPerm f i else 1) (t + 1)) z).1
  · simp [h1,f,sw]
  · simp only [ht.le,show t+1≤ n from ht,if_true,Equiv.Perm.mul_apply,h2 t ht]
    --> ⊢ (if U C t (↑((Y (t + 1)) ((Function.Involutive.toPerm f i) z)).1) x then (x, t) ∈ ↑((Function.Involutive.toPerm f i) z).2 else x ∈ ↑((Y (t + 1)) ((Function.Involutive.toPerm f i) z)).1) ↔ if U C t (↑((Y (t + 1)) ((Function.Involutive.toPerm f i) z)).1) x then (x, t) ∈ ↑z.2 else x ∈ ↑((Y (t + 1)) ((Function.Involutive.toPerm f i) z)).1
    congr! 1;/-> a✝ : U C t (↑((Y (t + 1)) ((Function.Involutive.toPerm f i) z)).1) x  ⊢ (x, t) ∈ ↑((Function.Involutive.toPerm f i) z).2 ↔ (x, t) ∈ ↑z.2 -/ simp [f,sw,ht.ne]
def Traj (C) (T:ℕ) (Y:ℕ→ Set (ℤ×Λ)) (ξ:Set ((ℤ×Λ)×ℕ)) := (∀t,Y t∈Om C)∧∀t< T,∀x,x∈Y t↔if U C t (Y (t+1)) x then (x,t)∈ξ else x∈Y (t+1)
variable {A B:ℕ→ Set (ℤ×Λ)} {ξ:Set ((ℤ×Λ)×ℕ)} {D:Set (ℤ×Λ)}
lemma Traj.keep (h:Traj C T A ξ) (d:ℕ) (hd:d<7∧t+d≤ T) (c:col x=t+d) : x∈A t↔x∈A (t+d) := by
  induction d generalizing t with
  --> hd : 0 < 7 ∧ t + 0 ≤ T;  c : col x = ↑t + ↑0  ⊢ x ∈ A t ↔ x ∈ A (t + 0)
  | zero => rfl
  | succ d ih =>
  --> ih : ∀ {t : ℕ}, d < 7 ∧ t + d ≤ T → col x = ↑t + ↑d → (x ∈ A t ↔ x ∈ A (t + d))
  --> hd : d + 1 < 7 ∧ t + (d + 1) ≤ T;  c : col x = ↑t + ↑(d + 1)  ⊢ x ∈ A t ↔ x ∈ A (t + (d + 1))
  rw [h.2 t (by omega),if_neg,ih (by omega) (by rw [c];push_cast;ring),add_right_comm,add_assoc]
  --> ⊢ ¬U C t (A (t + 1)) x
  rintro ⟨-,e,-⟩
  --> e : col x = ↑t  ⊢ False
  rw [c,add_eq_left,ZMod.natCast_eq_zero_iff] at e;/-> e : 7 ∣ d + 1 -/ omega
def stat (A B:ℕ→ Set (ℤ×Λ)) (v:(ℤ×Λ)×ℕ) := (if v.1∈A v.2 then 1 else 0)+if v.1∈B v.2 then 1 else 0
def pos : Y→+(ℤ×Λ)×ℕ := (π.comp sp).prod ⟨⟨lag,rfl⟩,lag_add⟩
lemma Traj.step (a:Traj C T A ξ) (b:Traj D T B ξ) (e:∀c∈D,c.1+3< sideA→ c∈C) (c:col x=t) (hx:x.1+4< sideA) (hT:t+7< T) (a0:x∉A t) (b0:x∈B t) :
    ∃j<7,∃d<7,(0< x.1∨j<6)∧0≤ x.1+ht (o j (d+1))∧stat A B ((x,t)+pos (o j (d+1)))=1∧
    (∀k<6,stat A B ((x,t)+pos (o j (k+1)))≠2)∧∀k<8,d+1< k→ stat A B ((x,t)+pos (o j k))=if k<7 then 0 else 2 := by
  have f := (b.1 t).1 b0
  --> f : x ∈ F
  rw [a.2 t (by omega)] at a0;rw [b.2 t (by omega)] at b0
  --> a0 : ¬if U C t (A (t + 1)) x then (x, t) ∈ ξ else x ∈ A (t + 1)
  --> b0 : if U D t (B (t + 1)) x then (x, t) ∈ ξ else x ∈ B (t + 1)
  have u : U C t (A (t+1)) x := by
    by_contra u;rw [if_neg u] at a0
    --> a0 : x ∉ A (t + 1);  u : ¬U C t (A (t + 1)) x  ⊢ False
    exact u ⟨f,c,fun j hj h=>((sat_iff hj).1 ((a.1 _).2 _ h)).resolve_left a0⟩
  rw [if_pos u] at a0
  --> a0 : (x, t) ∉ ξ
  split_ifs at b0 with v
  --> v : U D t (B (t + 1)) x;  b0 : (x, t) ∈ ξ
  · contradiction
  --> v : ¬U D t (B (t + 1)) x;  b0 : x ∈ B (t + 1)
  simp only [U,f,c,true_and] at v;push Not at v
  --> v : ∃ j < 7, x - π (nb j) ∈ D ∧ ∀ k < 6, x + π (sp (o j (k + 1))) ∉ B (t + 1)
  obtain ⟨j,hj,m,v⟩:=v
  --> j : ℕ;  hj : j < 7;  m : x - π (nb j) ∈ D;  v : ∀ k < 6, x + π (sp (o j (k + 1))) ∉ B (t + 1)
  obtain ⟨g1,g2,g3,g4⟩ := (by decide +kernel : ∀j<7,-1≤(nb j).1∧sp (o j 7)=0∧ht (o j 7)=0∧∀k<6,j<6∨ht (o j (k+1))<0) j hj
  --> g1 : -1 ≤ (nb j).1;  g2 : sp (o j 7) = 0;  g3 : ht (o j 7) = 0
  --> g4 : ∀ k < 6, j < 6 ∨ ht (o j (k + 1)) < 0
  have K {C A} (a:Traj C T A ξ) (k) (hk:k<7) : x+π (sp (o j (k+1)))∈A (t+(k+1))↔x+π (sp (o j (k+1)))∈A (t+1) := by
    rw [a.keep (t:=t+1) k (by omega),add_right_comm,add_assoc]
    --> ⊢ col (x + π (sp (o j (k + 1)))) = ↑(t + 1) + ↑k
    rw [col_add,c,(lag_o j hj _ (by omega)).1];push_cast;/-> ⊢ ↑t + (↑k + 1) = ↑t + 1 + ↑k -/ ring
  have S (k) (hk:k<7) : stat A B ((x,t)+pos (o j (k+1)))=stat A B (x+π (sp (o j (k+1))),t+1) := by
    simp only [stat,←K a k hk,←K b k hk];/-> ⊢ ((if ((x, t) + pos (o j (k + 1))).1 ∈ A ((x, t) + pos (o j (k + 1))).2 then 1 else 0) + if ((x, t) + pos (o j (k + 1))).1 ∈ B ((x, t) + pos (o j (k + 1))).2 then 1 else 0) = (if x + π (sp (o j (k + 1))) ∈ A (t + (k + 1)) then 1 else 0) + if x + π (sp (o j (k + 1))) ∈ B (t + (k + 1)) then 1 else 0 -/ simp only [show (x,t)+pos (o j (k+1))=(x+π (sp (o j (k+1))),t+lag (o j (k+1))) from rfl,(lag_o j hj (k+1) (by omega)).1]
  have w := u.2.2 j hj (e _ m (by change x.1-(nb j).1+3<_;/-> ⊢ x.1 - (nb j).1 + 3 < ↑sideA -/ omega))
  --> w : ∃ k < 6, x + π (sp (o j (k + 1))) ∈ A (t + 1)
  obtain ⟨d,⟨hd:d<6,w⟩,mx⟩ := Set.exists_max_image _ id ((finite_Iio 6).subset fun _=>And.left) w
  --> d : ℕ;  mx : ∀ b ∈ fun x_1 => x_1 ∈ Iio 6 ∧ x + π (sp (o j (x_1 + 1))) ∈ A (t + 1), id b ≤ id d
  --> hd : d < 6;  w : x + π (sp (o j (d + 1))) ∈ A (t + 1)
  have h0 : 0≤ x.1+ht (o j (d+1)) := ((a.1 _).1 w).1
  have h1 := g4 d hd
  --> h1 : j < 6 ∨ ht (o j (d + 1)) < 0
  have n (k) (hk:k<6) : stat A B ((x,t)+pos (o j (k+1)))≠2 := by
    rw [S k (by omega),stat,if_neg (v k hk)];/-> ⊢ (if (x + π (sp (o j (k + 1))), t + 1).1 ∈ A (x + π (sp (o j (k + 1))), t + 1).2 then 1 else 0) + 0 ≠ 2 -/ split<;>simp
  by_cases q:x∈A (t+1)
  --> q : x ∈ A (t + 1)
  · refine ⟨j,hj,d,by omega,by omega,h0,?_,n,?_⟩
    --> ⊢ stat A B ((x, t) + pos (o j (d + 1))) = 1
    · rw [S d (by omega),stat,if_neg (v d hd),if_pos w]
    --> ⊢ ∀ k < 8, d + 1 < k → stat A B ((x, t) + pos (o j k)) = if k < 7 then 0 else 2
    rintro (_|k) k8 k1
    --> k8 : 0 < 8;  k1 : d + 1 < 0  ⊢ stat A B ((x, t) + pos (o j 0)) = if 0 < 7 then 0 else 2
    · omega
    --> k : ℕ;  k8 : k + 1 < 8;  k1 : d + 1 < k + 1
    --> ⊢ stat A B ((x, t) + pos (o j (k + 1))) = if k + 1 < 7 then 0 else 2
    rw [S k (by omega),stat]
    --> ⊢ ((if (x + π (sp (o j (k + 1))), t + 1).1 ∈ A (x + π (sp (o j (k + 1))), t + 1).2 then 1 else 0) + if (x + π (sp (o j (k + 1))), t + 1).1 ∈ B (x + π (sp (o j (k + 1))), t + 1).2 then 1 else 0) = if k + 1 < 7 then 0 else 2
    obtain rfl|hk : k=6∨k<6 := by omega
    --> ⊢ ((if (x + π (sp (o j (6 + 1))), t + 1).1 ∈ A (x + π (sp (o j (6 + 1))), t + 1).2 then 1 else 0) + if (x + π (sp (o j (6 + 1))), t + 1).1 ∈ B (x + π (sp (o j (6 + 1))), t + 1).2 then 1 else 0) = if 6 + 1 < 7 then 0 else 2
    · simp [g2,q,b0]
    · rw [if_neg (v k hk),if_neg fun h=>by have:k≤ d:=mx k ⟨hk,h⟩;omega,if_pos (by omega)]
  --> q : x ∉ A (t + 1)
  · refine ⟨j,hj,6,by omega,by omega,by simpa [g3] using f.1,?_,n,by omega⟩
    --> ⊢ stat A B ((x, t) + pos (o j (6 + 1))) = 1
    rw [S 6 (by simp)];/-> ⊢ stat A B (x + π (sp (o j (6 + 1))), t + 1) = 1 -/ simp [stat,g2,q,b0]
def Zs (C:Set (ℤ×Λ)) : ℝ := Nat.card (Om C)
lemma coins (S:Finset ((ℤ×Λ)×ℕ)) (h:↑S⊆F (Λ:=Λ)×ˢIio T) : ({ξ:Co T|∀v∈S,v∉ξ.1}.ncard:ℝ)≤ Nat.card (Co (Λ:=Λ) T)*(1/2)^S.card := by
  have f := (finF (Λ:=Λ)).prod (finite_Iio T)
  --> f : (F ×ˢ Iio T).Finite
  grw [ncard_le_ncard_of_injOn (t:=𝒫 (F×ˢIio T\S)) (·.1) (fun (ξ:Co T) (h:ξ∈{ξ:Co T|∀v∈S,v∉ξ.1}) v m=>⟨ξ.2 m,fun s=>h v s m⟩) injOn_subtype_val f.diff.powerset]
  --> ⊢ ↑(𝒫 (F ×ˢ Iio T \ ↑S)).ncard ≤ ↑(Nat.card ↑(Co T)) * (1 / 2) ^ S.card
  rw [Nat.card_coe_set_eq,Co,ncard_powerset _ f,ncard_powerset _ f.diff,←ncard_diff_add_ncard_of_subset h f]
  --> ⊢ ↑(2 ^ (F ×ˢ Iio T \ ↑S).ncard) ≤ ↑(2 ^ ((F ×ˢ Iio T \ ↑S).ncard + (↑S).ncard)) * (1 / 2) ^ S.card
  simp [pow_add]
variable [Fact Facts]
lemma couple (e:∀c:ℤ×Λ,c.1+3< sideA→(c∈C↔c∈D)) (c:ℤ×Λ) (hc:c.1≤0) : Zs (insert c C)*Zs D≤ Zs C*Zs (insert c D)+7*mixEps*(Zs C*Zs D) := by
  obtain ⟨n,hn⟩ := exists_pow_lt_of_lt_one (x:=(1e-30:ℝ)) (y:=0.999) (by norm_num) (by norm_num)
  --> n : ℕ;  hn : 0.999 ^ n < 1e-30
  obtain ⟨A,hA⟩:=sweep C (7*n+7) _ le_rfl
  --> A : ℕ → Equiv.Perm (↑(Om C) × ↑(Co (7 * n + 7)))
  --> hA : ∀ t < 7 * n + 7, ∀ (z : ↑(Om C) × ↑(Co (7 * n + 7))) (x : ℤ × Λ), x ∈ ↑((A t) z).1 ↔ if U C t (↑((A (t + 1)) z).1) x then (x, t) ∈ ↑z.2 else x ∈ ↑((A (t + 1)) z).1
  obtain ⟨B,hB⟩:=sweep D (7*n+7) _ le_rfl
  --> B : ℕ → Equiv.Perm (↑(Om D) × ↑(Co (7 * n + 7)))
  --> hB : ∀ t < 7 * n + 7, ∀ (z : ↑(Om D) × ↑(Co (7 * n + 7))) (x : ℤ × Λ), x ∈ ↑((B t) z).1 ↔ if U D t (↑((B (t + 1)) z).1) x then (x, t) ∈ ↑z.2 else x ∈ ↑((B (t + 1)) z).1
  let Ω := Om C×Om D×Co (Λ:=Λ) (7*n+7)
  let a (ω:Ω) (t) := (A t (ω.1,ω.2.2)).1.1
  let b (ω:Ω) (t) := (B t ω.2).1.1
  have ha (ω:Ω) : Traj C (7*n+7) (a ω) ω.2.2 := ⟨fun _=>Subtype.prop _,fun t h=>hA t h _⟩
  have hb (ω:Ω) : Traj D (7*n+7) (b ω) ω.2.2 := ⟨fun _=>Subtype.prop _,fun t h=>hB t h _⟩
  have one {C A ξ} {v:(ℤ×Λ)×ℕ} (a:Traj C (7*n+7) A ξ) (f:v.1∈F) (c:col v.1=v.2) (t:v.2<7*n+7) (m:v∈ξ) : v.1∈A v.2 := by
    rw [a.2 _ t];split_ifs with u
    --> u : U C v.2 (A (v.2 + 1)) v.1  ⊢ (v.1, v.2) ∈ ξ
    · exact m
    --> u : ¬U C v.2 (A (v.2 + 1)) v.1  ⊢ v.1 ∈ A (v.2 + 1)
    by_contra a0;/-> a0 : v.1 ∉ A (v.2 + 1)  ⊢ False -/ exact u ⟨f,c,fun j hj h=>((sat_iff hj).1 ((a.1 _).2 _ h)).resolve_left a0⟩
  let s : Sys Ω ((ℤ×Λ)×ℕ) := by
    refine ⟨7*n+7,pos,(·.2),(·.1.1),fun v=>col v.1=v.2,fun ω=>stat (a ω) (b ω),fun v y=>⟨rfl,rfl,fun h=>?_⟩,fun y z l h=>?_,fun S E h=>?_,fun ω v c h t s=>?_⟩
    --> v : (ℤ × Λ) × ℕ;  y : Y;  h : col v.1 = ↑v.2  ⊢ col (v + pos y).1 = ↑(v + pos y).2
    · simp [pos,col_add,h];/-> ⊢ ↑(lag y) = ↑({ toFun := lag, map_zero' := pos._proof_1 } y) -/ rfl
    --> y z : Y;  l : lag y < 8;  h : pos y = pos z  ⊢ y = z
    · have h1 : lag y=lag z := congr($h.2)
      have h2 : ht y=ht z := congr($h.1.1)
      have h3 := Lat.inj (Λ:=Λ) (sp y).2 (sp z).2 congr($h.1.2)
      --> h3 : |(sp y).2.1 - (sp z).2.1| < 21 → |(sp y).2.2 - (sp z).2.2| < 21 → (sp y).2 = (sp z).2
      simp [lag,ht,sp,abs_lt,Prod.ext_iff] at l h1 h2 h3 ⊢;omega
    --> S : Finset ((ℤ × Λ) × ℕ);  E : Set Ω
    --> h : ∀ v ∈ S, col v.1 = ↑v.2 ∧ 0 ≤ v.1.1 ∧ v.1.1 + 2 < ↑sideA ∧ v.2 < 7 * n + 7 ∧ ∀ ω ∈ E, stat (a ω) (b ω) v ≠ 2
    --> ⊢ ↑E.ncard ≤ ↑(Nat.card Ω) * (1 / 2) ^ S.card
    · grw [ncard_le_ncard (t:=univ×ˢuniv×ˢ{ξ:Co (7*n+7)|∀v∈S,v∉ξ.1})]
      --> ⊢ ↑(univ ×ˢ univ ×ˢ {ξ | ∀ v ∈ S, v ∉ ↑ξ}).ncard ≤ ↑(Nat.card Ω) * (1 / 2) ^ S.card
      · simp only [Ω,ncard_prod,ncard_univ,Nat.card_prod,Nat.cast_mul,mul_assoc]
        --> ⊢ ↑(Nat.card ↑(Om C)) * (↑(Nat.card ↑(Om D)) * ↑{ξ | ∀ v ∈ S, v ∉ ↑ξ}.ncard) ≤ ↑(Nat.card ↑(Om C)) * (↑(Nat.card ↑(Om D)) * (↑(Nat.card ↑(Co (7 * n + 7))) * (1 / 2) ^ S.card))
        grw [coins S fun v m=>have h:=(h v m).2;⟨⟨h.1,h.2.1⟩,h.2.2.1⟩]
      --> ⊢ E ⊆ univ ×ˢ univ ×ˢ {ξ | ∀ v ∈ S, v ∉ ↑ξ}
      refine fun ω w=>⟨trivial,trivial,fun v m x=>?_⟩
      --> ω : ↑(Om C) × ↑(Om D) × ↑(Co (7 * n + 7));  w : ω ∈ E;  v : (ℤ × Λ) × ℕ;  m : v ∈ S;  x : v ∈ ↑ω.2.2
      --> ⊢ False
      obtain ⟨c,f,g,t,h⟩:=h v m
      --> hc : c✝.1 ≤ 0;  c : col v.1 = ↑v.2;  f : 0 ≤ v.1.1;  g : v.1.1 + 2 < ↑sideA;  t : v.2 < 7 * n + 7
      --> h : ∀ ω ∈ E, stat (a ω) (b ω) v ≠ 2
      exact h ω w (by simp [stat,one (ha ω) ⟨f,g⟩ c t x,one (hb ω) ⟨f,g⟩ c t x])
    --> hc : c✝.1 ≤ 0;  ω : Ω;  v : (ℤ × Λ) × ℕ;  c : col v.1 = ↑v.2;  h : v.1.1 + 4 < ↑sideA
    --> t : v.2 + 7 < 7 * n + 7;  s : stat (a ω) (b ω) v = 1
    --> ⊢ ∃ j < 7, ∃ d < 7, (0 < v.1.1 ∨ j < 6) ∧ 0 ≤ v.1.1 + ht (o j (d + 1)) ∧ stat (a ω) (b ω) (v + pos (o j (d + 1))) = 1 ∧ (∀ k < 6, stat (a ω) (b ω) (v + pos (o j (k + 1))) ≠ 2) ∧ ∀ k < 8, d + 1 < k → stat (a ω) (b ω) (v + pos (o j k)) = if k < 7 then 0 else 2
    · rw [stat] at s;split_ifs at s with p q q<;>try omega
      --> p : v.1 ∈ a ω v.2;  q : v.1 ∉ b ω v.2;  s : 1 + 0 = 1
      · rw [show stat (a ω) (b ω)=stat (b ω) (a ω) from funext fun _=>add_comm _ _]
        --> ⊢ ∃ j < 7, ∃ d < 7, (0 < v.1.1 ∨ j < 6) ∧ 0 ≤ v.1.1 + ht (o j (d + 1)) ∧ stat (b ω) (a ω) (v + pos (o j (d + 1))) = 1 ∧ (∀ k < 6, stat (b ω) (a ω) (v + pos (o j (k + 1))) ≠ 2) ∧ ∀ k < 8, d + 1 < k → stat (b ω) (a ω) (v + pos (o j k)) = if k < 7 then 0 else 2
        exact (hb ω).step (ha ω) (fun c m h=>(e c h).1 m) c h t q p
      --> p : v.1 ∉ a ω v.2;  q : v.1 ∈ b ω v.2;  s : 0 + 1 = 1
      · exact (ha ω).step (hb ω) (fun c m h=>(e c h).2 m) c h t p q
  obtain ⟨N0,a0,w,l⟩:=Fa.mix0
  --> N0 : 0 < mixN;  a0 : 21 ≤ sideA;  w : ∀ x < 2, 2 * mixW 0 x ≤ mixEps
  --> l : ∀ a < 8, ∀ b < 8, ∀ c < 8, ∀ d < 8, mixLab 0 a b c d = 0
  have dis (j) (hj:j∈Finset.range 7) : ({ω∈{ω|Sat π (a ω 0) c}\{ω|Sat π (b ω 0) c}|c+π (nb j)∈a ω 0}.ncard:ℝ)≤ Nat.card Ω*mixEps := by
    rw [Finset.mem_range] at hj
    --> hj : j < 7
    have h1 : (c+π (nb j)).1≤0+1 := add_le_add hc ((by decide : ∀j<7,(nb j).1≤1) j hj)
    have h2 (σ) (h:c+π (nb j)∈σ) : Sat π σ c := ⟨j,hj,h⟩
    generalize c+π (nb j)=x at h1 h2
    --> x : ℤ × Λ;  h1 : x.1 ≤ 0 + 1;  h2 : ∀ (σ : Set (ℤ × Λ)), x ∈ σ → Sat π σ c
    --> ⊢ ↑{ω | ω ∈ {ω | Sat π (a ω 0) c} \ {ω | Sat π (b ω 0) c} ∧ x ∈ a ω 0}.ncard ≤ ↑(Nat.card Ω) * mixEps
    have w0 := (Fa.mix1 0 N0 x.1.toNat (by omega)).1
    --> w0 : 1e-30 ≤ mixW 0 x.1.toNat
    grw [←w x.1.toNat (by omega)]
    --> ⊢ … ≤ ↑(Nat.card Ω) * (2 * mixW 0 x.1.toNat)
    by_cases h0:0≤ x.1
    swap
    --> h0 : ¬0 ≤ x.1
    · rw [show {ω∈_|x∈a ω 0}=∅ from eq_empty_of_forall_notMem fun ω h=>h0 (((ha ω).1 0).1 h.2).1,ncard_empty,Nat.cast_zero];grw [←w0];/-> ⊢ 0 ≤ ↑(Nat.card Ω) * (2 * 1e-30) -/ positivity
    --> h0 : 0 ≤ x.1
    have v := (col x).val_lt
    --> v : (col x).val < 7
    grw [s.path n 0 x.1.toNat (x,(col x).val) ∅ _ N0 (by simp [s];omega) (by simp) (by simp)]
    --> ⊢ ↑(Nat.card Ω) * (1 / 2) ^ ∅.card * ((1 + 1e30 * 0.999 ^ n) * mixW 0 x.1.toNat) ≤ …
    · rw [Finset.card_empty,pow_zero,mul_one];/-> ⊢ ↑(Nat.card Ω) * ((1 + 1e30 * 0.999 ^ n) * mixW 0 x.1.toNat) ≤ ↑(Nat.card Ω) * (2 * mixW 0 x.1.toNat) -/ gcongr<;>linarith
    --> ⊢ ∀ ω ∈ {ω | ω ∈ {ω | Sat π (a ω 0) c} \ {ω | Sat π (b ω 0) c} ∧ x ∈ a ω 0}, s.st ω (x, (col x).val) = 1
    · rintro ω ⟨⟨-,p⟩,q⟩
      --> ω : Ω;  q : x ∈ a ω 0;  p : ω ∉ {ω | Sat π (b ω 0) c}
      replace p := mt (h2 _) p
      --> p : x ∉ b ω 0
      rw [(ha ω).keep (col x).val (by omega) (by simp),zero_add] at q
      --> q : x ∈ a ω (col x).val
      rw [(hb ω).keep (col x).val (by omega) (by simp),zero_add] at p
      --> p : x ∉ b ω (col x).val
      simp [s,stat,p,q]
    --> ⊢ ∀ (y : Y), 0 < lag y → lag y < 8 → ((x, (col x).val) + s.p y ∈ ∅ → lab 0 y = 1) ∧ ∀ ω ∈ …, (lab 0 y = 1 → s.st ω ((x, (col x).val) + s.p y) = 0) ∧ (lab 0 y = 2 → s.st ω ((x, (col x).val) + s.p y) = 2)
    · intro y _ h;unfold lag at h
      --> y : Y;  a✝ : 0 < lag y;  h : y.1 + y.2.1 + y.2.2.1 + y.2.2.2 < 8
      simp [show lab 0 y=0 by apply l<;>omega]
  have h := (cover (Finset.range 7) _ (fun j ω=>c+π (nb j)∈a ω 0) fun ω h=>by simpa [Sat] using h.1).trans (Finset.sum_le_sum dis)
  --> h : ↑({ω | Sat π (a ω 0) c} \ {ω | Sat π (b ω 0) c}).ncard ≤ ∑ i ∈ Finset.range 7, ↑(Nat.card Ω) * mixEps
  have k := (Nat.cast_le (α:=ℝ)).2 (ncard_le_ncard_diff_add_ncard {ω|Sat π (a ω 0) c} {ω|Sat π (b ω 0) c})
  --> k : ↑{ω | Sat π (a ω 0) c}.ncard ≤ ↑(({ω | Sat π (a ω 0) c} \ {ω | Sat π (b ω 0) c}).ncard + {ω | Sat π (b ω 0) c}.ncard)
  grw [Nat.cast_add,h] at k
  --> k : ↑{ω | Sat π (a ω 0) c}.ncard ≤ ∑ i ∈ Finset.range 7, ↑(Nat.card Ω) * mixEps + ↑{ω | Sat π (b ω 0) c}.ncard
  have cnt {C D} (f:Ω≃ Om (Λ:=Λ) D×Om C×Co (Λ:=Λ) (7*n+7)) : {ω|Sat π (f ω).2.1.1 c}.ncard=Nat.card (Om D×Om (insert c C)×Co (Λ:=Λ) (7*n+7)) :=
    Nat.card_congr ((f.subtypeEquivOfSubtype (p:=fun z:Om D×Om C×Co (Λ:=Λ) (7*n+7)=>Sat (π (Λ:=Λ)) z.2.1.1 c)).trans ⟨fun z=>(z.1.1,(⟨_,z.1.2.1.2.1,forall_mem_insert.2 ⟨z.2,z.1.2.1.2.2⟩⟩:Om (insert c C)),z.1.2.2),
      fun z=>⟨(z.1,⟨_,z.2.1.2.1,fun _ h=>z.2.1.2.2 _ (.inr h)⟩,z.2.2),z.2.1.2.2 _ (.inl rfl)⟩,fun _=>rfl,fun _=>rfl⟩)
  have c1 : {ω|Sat π (b ω 0) c}.ncard=_ := cnt (.prodCongr (.refl _) (B 0))
  --> c1 : {ω | Sat π (b ω 0) c}.ncard = Nat.card (↑(Om C) × ↑(Om (insert c D)) × ↑(Co (7 * n + 7)))
  have c2 : {ω|Sat π (a ω 0) c}.ncard=_ := cnt (.trans ⟨fun z=>(z.2.1,z.1,z.2.2),fun z=>(z.2.1,z.1,z.2.2),fun _=>rfl,fun _=>rfl⟩ (.prodCongr (.refl _) (A 0)))
  --> c2 : {ω | Sat π (a ω 0) c}.ncard = Nat.card (↑(Om D) × ↑(Om (insert c C)) × ↑(Co (7 * n + 7)))
  simp only [c1,c2,Ω,Nat.card_prod,Nat.cast_mul,Finset.sum_const,Finset.card_range,nsmul_eq_mul] at k
  --> k : ↑(Nat.card ↑(Om D)) * (↑(Nat.card ↑(Om (insert c C))) * ↑(Nat.card ↑(Co (7 * n + 7)))) ≤ ↑7 * (↑(Nat.card ↑(Om C)) * (↑(Nat.card ↑(Om D)) * ↑(Nat.card ↑(Co (7 * n + 7)))) * mixEps) + ↑(Nat.card ↑(Om C)) * (↑(Nat.card ↑(Om (insert c D))) * ↑(Nat.card ↑(Co (7 * n + 7))))
  have : Nonempty (Co (Λ:=Λ) (7*n+7)) := ⟨∅,empty_subset _⟩
  apply le_of_mul_le_mul_left _ (Nat.cast_pos.2 (Nat.card_pos (α:=Co (Λ:=Λ) (7*n+7))))
  --> ⊢ ↑(Nat.card ↑(Co (7 * n + 7))) * (Zs (insert c C) * Zs D) ≤ ↑(Nat.card ↑(Co (7 * n + 7))) * (Zs C * Zs (insert c D) + 7 * mixEps * (Zs C * Zs D))
  unfold Zs;push_cast at k;linarith
end Mix

end
end

section -- Tor


open Numerics Classical
noncomputable section
namespace Mix
lemma cbij {α β:Type} {P:α→ Prop} {Q:β→ Prop} (f:α→β) (g:β→α) (h:∀a,P a→ Q (f a)∧g (f a)=a) (k:∀b,Q b→ P (g b)∧f (g b)=b) : Nat.card {a//P a}=Nat.card {b//Q b} :=
  Nat.card_congr ⟨fun a=>⟨_,(h _ a.2).1⟩,fun a=>⟨_,(k _ a.2).1⟩,fun a=>Subtype.ext (h _ a.2).2,fun a=>Subtype.ext (k _ a.2).2⟩
section
variable {Λ:Type} [AddCommGroup Λ] [Lat Λ] [Fintype Λ]
def ok (p q r:Λ→ Prop) := ∀u,∃j<7,(if (nb j).1<0 then p else if (nb j).1=0 then q else r) (u+Lat.φ (nb j).2)
def rel (p q:(Λ→ Prop)×(Λ→ Prop)) := p.2=q.1∧ok p.1 p.2 q.2
def TT : Matrix ((Λ→ Prop)×(Λ→ Prop)) ((Λ→ Prop)×(Λ→ Prop)) ℝ := .of fun p q=>if rel p q then 1 else 0
def Seq (n:ℤ) (l r) (S:ℤ→Λ→ Prop) := (∀i,i< -2∨n≤ i→ S i=fun _=>False)∧(S (-2),S (-1))=l∧(S (n-2),S (n-1))=r∧∀i,-1≤ i→ i+1< n→ ok (S (i-1)) (S i) (S (i+1))
lemma TT_pow (n:ℕ) (l r) : (TT (Λ:=Λ)^n) l r=Nat.card {S//Seq n l r S} ∧ Finite {S//Seq n l r S} := by
  induction n generalizing r with
  | zero =>
    --> ⊢ (TT ^ 0) l r = ↑(Nat.card { S // Seq (↑0) l r S }) ∧ Finite { S // Seq (↑0) l r S }
    have h (S) : Seq 0 l r S↔l=r∧S=fun i=>if i= -2 then l.1 else if i= -1 then l.2 else fun _=>False := by
      rw [funext_iff (f:=S),Seq];refine ⟨by grind,fun h=>?_⟩;simp only [h.2];/-> h : l = r ∧ ∀ (x : ℤ), S x = if x = -2 then l.1 else if x = -1 then l.2 else fun x => False  ⊢ (long) -/ grind
    --> h : ∀ (S : ℤ → Λ → Prop), Seq 0 l r S ↔ l = r ∧ S = fun i => if i = -2 then l.1 else if i = -1 then l.2 else fun x => False
    simp only [Nat.cast_zero,h,pow_zero,Matrix.one_apply]
    --> ⊢ (if l = r then 1 else 0) = ↑(Nat.card { S // l = r ∧ S = fun i => if i = -2 then l.1 else if i = -1 then l.2 else fun x => False }) ∧ Finite { S // l = r ∧ S = fun i => if i = -2 then l.1 else if i = -1 then l.2 else fun x => False }
    split<;>simp [*]<;>infer_instance
  | succ n ih =>
    --> ih : ∀ (r : (Λ → Prop) × (Λ → Prop)), (TT ^ n) l r = ↑(Nat.card { S // Seq (↑n) l r S }) ∧ Finite { S // Seq (↑n) l r S }
    --> ⊢ (TT ^ (n + 1)) l r = ↑(Nat.card { S // Seq (↑(n + 1)) l r S }) ∧ Finite { S // Seq (↑(n + 1)) l r S }
    let e : {S//Seq (n+1) l r S}≃Σq:{q//rel q r},{S//Seq n l q S} := by
      refine ⟨fun ⟨S,h⟩=>⟨⟨(S (n-2),S (n-1)),?_⟩,Function.update S n fun _=>False,?_⟩,fun ⟨⟨q,k⟩,S,h⟩=>⟨Function.update S n r.2,?_⟩,fun ⟨S,h⟩=>Subtype.ext (funext fun i=>?_),fun ⟨⟨q,k⟩,S,h⟩=>Sigma.subtype_ext (Subtype.ext ?_) (funext fun i=>?_)⟩
      --> x✝ : { S // Seq (↑n + 1) l r S };  S : ℤ → Λ → Prop;  h : Seq (↑n + 1) l r S
      --> ⊢ rel (S (↑n - 2), S (↑n - 1)) r
      all_goals have h:=id h;(try have k:=id k);simp only [Seq,rel,Function.update_apply] at *
      --> h✝ h : (∀ (i : ℤ), i < -2 ∨ ↑n + 1 ≤ i → S i = fun x => False) ∧ (S (-2), S (-1)) = l ∧ (S (↑n + 1 - 2), S (↑n + 1 - 1)) = r ∧ ∀ (i : ℤ), -1 ≤ i → i + 1 < ↑n + 1 → ok (S (i - 1)) (S i) (S (i + 1))
      --> ⊢ S (↑n - 1) = r.1 ∧ ok (S (↑n - 2)) (S (↑n - 1)) r.2
      · have:=h.2.2.2 (n-1);/-> this : -1 ≤ ↑n - 1 → ↑n - 1 + 1 < ↑n + 1 → ok (S (↑n - 1 - 1)) (S (↑n - 1)) (S (↑n - 1 + 1)) -/ grind
      --> h : (∀ (i : ℤ), i < -2 ∨ ↑n + 1 ≤ i → S i = fun x => False) ∧ (S (-2), S (-1)) = l ∧ (S (↑n + 1 - 2), S (↑n + 1 - 1)) = r ∧ ∀ (i : ℤ), -1 ≤ i → i + 1 < ↑n + 1 → ok (S (i - 1)) (S i) (S (i + 1))
      --> ⊢ (long)
      · exact ⟨by grind,by grind,by grind,by grind⟩
      --> x✝ : (q : { q // rel q r }) × { S // Seq (↑n) l (↑q) S };  q : (Λ → Prop) × (Λ → Prop);  k✝ : rel q r
      --> h✝ h : (∀ (i : ℤ), i < -2 ∨ ↑n ≤ i → S i = fun x => False) ∧ (S (-2), S (-1)) = l ∧ (S (↑n - 2), S (↑n - 1)) = q ∧ ∀ (i : ℤ), -1 ≤ i → i + 1 < ↑n → ok (S (i - 1)) (S i) (S (i + 1))
      --> k : q.2 = r.1 ∧ ok q.1 q.2 r.2
      --> ⊢ (∀ (i : ℤ), i < -2 ∨ ↑n + 1 ≤ i → (if i = ↑n then r.2 else S i) = fun x => False) ∧ (if -2 = ↑n then r.2 else S (-2), if -1 = ↑n then r.2 else S (-1)) = l ∧ (if ↑n + 1 - 2 = ↑n then r.2 else S (↑n + 1 - 2), if ↑n + 1 - 1 = ↑n then r.2 else S (↑n + 1 - 1)) = r ∧ ∀ (i : ℤ), -1 ≤ i → i + 1 < ↑n + 1 → ok (if i - 1 = ↑n then r.2 else S (i - 1)) (if i = ↑n then r.2 else S i) (if i + 1 = ↑n then r.2 else S (i + 1))
      · exact ⟨by grind,by grind,by grind,fun i=>by by_cases i=n-1<;>grind⟩
      --> i : ℤ
      --> h : (∀ (i : ℤ), i < -2 ∨ ↑n + 1 ≤ i → S i = fun x => False) ∧ (S (-2), S (-1)) = l ∧ (S (↑n + 1 - 2), S (↑n + 1 - 1)) = r ∧ ∀ (i : ℤ), -1 ≤ i → i + 1 < ↑n + 1 → ok (S (i - 1)) (S i) (S (i + 1))
      --> ⊢ (if i = ↑n then r.2 else if i = ↑n then fun x => False else S i) = S i
      all_goals grind
    have := fun r=>(ih r).2
    --> this : ∀ (r : (Λ → Prop) × (Λ → Prop)), Finite { S // Seq (↑n) l r S }
    refine ⟨?_,.of_equiv _ e.symm⟩
    --> ⊢ (TT ^ (n + 1)) l r = ↑(Nat.card { S // Seq (↑(n + 1)) l r S })
    rw [Nat.cast_succ,Nat.card_congr e,Nat.card_sigma,pow_succ,Matrix.mul_apply]
    --> ⊢ ∑ j, (TT ^ n) l j * TT j r = ↑(∑ a, Nat.card { S // Seq (↑n) l (↑a) S })
    simp only [fun r=>(ih r).1]
    --> ⊢ ∑ x, ↑(Nat.card { S // Seq (↑n) l x S }) * TT x r = ↑(∑ a, Nat.card { S // Seq (↑n) l (↑a) S })
    simp only [TT,Matrix.of_apply,mul_boole,←Finset.sum_filter,Nat.cast_sum]
    --> ⊢ ∑ a with rel a r, ↑(Nat.card { S // Seq (↑n) l a S }) = ∑ x, ↑(Nat.card { S // Seq (↑n) l (↑x) S })
    exact Finset.sum_subtype _ (by simp) _
lemma ex7 (p:ℕ→ Prop) : (∃j<7,p j)↔p 0∨p 1∨p 2∨p 3∨p 4∨p 5∨p 6 := by simp only [Nat.exists_lt_succ_left];/-> ⊢ (p 0 ∨ p (0 + 1) ∨ p (0 + 1 + 1) ∨ p (0 + 1 + 1 + 1) ∨ p (0 + 1 + 1 + 1 + 1) ∨ p (0 + 1 + 1 + 1 + 1 + 1) ∨ p (0 + 1 + 1 + 1 + 1 + 1 + 1) ∨ ∃ m < 0, p (m + 1 + 1 + 1 + 1 + 1 + 1 + 1)) ↔ … -/ simp
lemma sat_ok {I} [AddCommGroup I] (f:ℤ→+I) (S:I→Λ→ Prop) (i) : ok (S (i-f 1)) (S i) (S (i+f 1))↔∀u,Sat (f.prodMap Lat.φ) {x|S x.1 x.2} (i,u) := by
  simp [ok,Sat,ex7,Prod.mk_zero_zero,nb,sub_eq_add_neg]
lemma TT_trace (n) [NeZero n] : (TT (Λ:=Λ)^n).trace=Nat.card {S:Fin n×Λ→ Prop//∀i,ok (fun u=>S (i-1,u)) (fun u=>S (i,u)) fun u=>S (i+1,u)} := by
  simp only [trace_pow_eq,TT,Matrix.of_apply,Fintype.prod_boole,Finset.sum_boole,←Fintype.card_subtype,←Nat.card_eq_fintype_card]
  --> ⊢ (∑ s, if ∀ (i : Fin n), rel (s i) (s (i + 1)) then 1 else 0) = …
  have h {α:Type} [Fintype α] (p:α→ Prop) (_:DecidablePred p) : (∑s,if p s then 1 else 0:ℝ)=Nat.card {s//p s} := by simp [Fintype.card_subtype]
  refine (h _ _).trans ?_
  --> ⊢ ↑(Nat.card { s // … }) = …
  refine congrArg _ ?_
  --> ⊢ Nat.card … = Nat.card …
  refine cbij (fun (s:Fin n→(Λ→ Prop)×(Λ→ Prop)) (x:Fin n×Λ)=>(s x.1).1 x.2) (fun S i=>(fun u=>S (i,u),fun u=>S (i+1,u))) (fun s h=>⟨fun i=>?_,funext fun i=>Prod.ext rfl (h i).1.symm⟩) fun S h=>⟨fun i=>⟨rfl,by simpa using h (i+1)⟩,rfl⟩
  --> s : Fin n → (Λ → Prop) × (Λ → Prop);  h : ∀ (i : Fin n), rel (s i) (s (i + 1));  i : Fin n
  --> ⊢ ok (fun u => (fun x => (s x.1).1 x.2) (i - 1, u)) (fun u => (fun x => (s x.1).1 x.2) (i, u)) fun u => (fun x => (s x.1).1 x.2) (i + 1, u)
  simpa [fun i=>(h i).1] using (h (i-1)).2
def fr (m:ℤ) (l:(Λ→ Prop)×(Λ→ Prop)) : Set (ℤ×Λ) := {x|x.1=m-2∧l.1 x.2∨x.1=m-1∧l.2 x.2}
def CL (l:(Λ→ Prop)×(Λ→ Prop)) : Finset (ℤ×Λ) := {c∈{-1,0}×ˢ.univ|¬Sat π (fr 0 l) c}
def CR (r:(Λ→ Prop)×(Λ→ Prop)) : Set (ℤ×Λ) := {c|0< c.1∧c.1+1< sideA∧¬Sat π (fr sideA r) c}
variable [Fact Facts]
lemma TT_eq (l r) : (TT (Λ:=Λ)^sideA) l r=Zs (↑(CL l)∪CR r) := by
  have a := Fa.mix0.2.1
  --> a : 21 ≤ sideA
  have b (c:ℤ×Λ) (j) (h:j<7) : c.1+ -1≤(c+π (nb j)).1∧(c+π (nb j)).1≤ c.1+1 := by
    simpa only [Prod.fst_add,add_le_add_iff_left] using! (by decide : ∀j<7,-1≤(nb j).1∧(nb j).1≤1) j h
  have k (σ:Set (ℤ×Λ)) : (∀c∈↑(CL l)∪CR r,Sat π σ c)↔∀c:ℤ×Λ,-1≤ c.1→ c.1+1< sideA→ Sat π (σ∪fr 0 l∪fr sideA r) c := by
    refine forall_congr' fun c=>?_
    --> c : ℤ × Λ
    --> ⊢ c ∈ ↑(CL l) ∪ CR r → Sat π σ c ↔ -1 ≤ c.1 → c.1 + 1 < ↑sideA → Sat π (σ ∪ fr 0 l ∪ fr (↑sideA) r) c
    have h1 : Sat π (fr 0 l) c→ c.1≤0 := by rintro ⟨j,hj,⟨h,-⟩|⟨h,-⟩⟩<;>have:=b c j hj<;>omega
    have h2 : Sat π (fr sideA r) c→0< c.1 := by rintro ⟨j,hj,⟨h,-⟩|⟨h,-⟩⟩<;>have:=b c j hj<;>omega
    have h (A B) : Sat π (A∪B) c↔Sat π A c∨Sat π B c := by simp [Sat,and_or_left,exists_or]
    simp [h,CL,CR];clear b h;/-> ⊢ (c.1 = -1 ∨ c.1 = 0) ∧ ¬Sat π (fr 0 l) c ∨ 0 < c.1 ∧ c.1 + 1 < ↑sideA ∧ ¬Sat π (fr (↑sideA) r) c → Sat π σ c ↔ -1 ≤ c.1 → c.1 + 1 < ↑sideA → (Sat π σ c ∨ Sat π (fr 0 l) c) ∨ Sat π (fr (↑sideA) r) c -/ grind
  have o (S:ℤ→Λ→ Prop) (i) : ok (S (i-1)) (S i) (S (i+1))↔∀u,Sat π {x|S x.1 x.2} (i,u) := sat_ok (.id _) S i
  rw [(TT_pow _ _ _).1,Zs];congr 1;clear b
  --> ⊢ Nat.card { S // Seq (↑sideA) l r S } = Nat.card ↑(Om (↑(CL l) ∪ CR r))
  refine cbij (fun S=>{x∈F|S x.1 x.2}) (fun σ i u=>(i,u)∈σ∪fr 0 l∪fr sideA r) (fun S ⟨h1,h2,h3,h4⟩=>?_) fun σ ⟨h1,h2⟩=>?_
  --> S : ℤ → Λ → Prop;  x✝ : Seq (↑sideA) l r S
  --> h1 : ∀ (i : ℤ), i < -2 ∨ ↑sideA ≤ i → S i = fun x => False;  h2 : (S (-2), S (-1)) = l
  --> h3 : (S (↑sideA - 2), S (↑sideA - 1)) = r
  --> h4 : ∀ (i : ℤ), -1 ≤ i → i + 1 < ↑sideA → ok (S (i - 1)) (S i) (S (i + 1))
  --> ⊢ {x | x ∈ F ∧ S x.1 x.2} ∈ Om (↑(CL l) ∪ CR r) ∧ (fun i u => (i, u) ∈ {x | x ∈ F ∧ S x.1 x.2} ∪ fr 0 l ∪ fr (↑sideA) r) = S
  · have e : {x∈F|S x.1 x.2}∪fr 0 l∪fr sideA r={x|S x.1 x.2} := by
      ext ⟨i,u⟩;have:=fun h=>congrFun (h1 i h) u;simp [F,fr,←h2,←h3];clear *-this a;/-> i : ℤ;  u : Λ;  this : i < -2 ∨ ↑sideA ≤ i → S i u = False  ⊢ ((0 ≤ i ∧ i + 2 < ↑sideA) ∧ S i u ∨ i = -2 ∧ S (-2) u ∨ i = -1 ∧ S (-1) u) ∨ i = ↑sideA - 2 ∧ S (↑sideA - 2) u ∨ i = ↑sideA - 1 ∧ S (↑sideA - 1) u ↔ S i u -/ grind
    refine ⟨⟨fun _ h=>h.1,(k _).2 fun c p q=>?_⟩,by rw [e];/-> ⊢ (fun i u => (i, u) ∈ {x | S x.1 x.2}) = S -/ rfl⟩
    --> c : ℤ × Λ;  p : -1 ≤ c.1;  q : c.1 + 1 < ↑sideA
    --> ⊢ Sat π ({x | x ∈ F ∧ S x.1 x.2} ∪ fr 0 l ∪ fr (↑sideA) r) c
    rw [e];/-> ⊢ Sat π {x | S x.1 x.2} c -/ exact (o S _).1 (h4 _ p q) _
  --> σ : Set (ℤ × Λ);  x✝ : σ ∈ Om (↑(CL l) ∪ CR r);  h1 : σ ⊆ F;  h2 : ∀ c ∈ ↑(CL l) ∪ CR r, Sat π σ c
  --> ⊢ (Seq (↑sideA) l r fun i u => (i, u) ∈ σ ∪ fr 0 l ∪ fr (↑sideA) r) ∧ {x | x ∈ F ∧ (fun i u => (i, u) ∈ σ ∪ fr 0 l ∪ fr (↑sideA) r) x.1 x.2} = σ
  refine ⟨⟨fun i h=>?_,?_,?_,fun i p q=>(o (fun i u=>(i,u)∈σ∪fr 0 l∪fr sideA r) i).2 fun u=>(k _).1 h2 _ p q⟩,?_⟩
  --> i : ℤ;  h : i < -2 ∨ ↑sideA ≤ i
  --> ⊢ (fun i u => (i, u) ∈ σ ∪ fr 0 l ∪ fr (↑sideA) r) i = fun x => False
  all_goals clear o k h2;simp only [Set.subset_def,F,Set.mem_setOf] at h1;ext<;>simp only [fr,F,Set.mem_union,Set.mem_setOf]<;>grind
lemma Zs_half (C:Set (ℤ×Λ)) (c:ℤ×Λ) (h:c.1= -1∨c.1=0) : Zs C≤2*Zs (insert c C) := by
  have a := Fa.mix0.2.1
  --> a : 21 ≤ sideA
  obtain ⟨j,hj,f⟩ : ∃j<7,c+π (nb j)∈F := by
    obtain h|h:=h <;> [use 6;use 3] <;> simp [F,π,nb,h]<;>omega
  unfold Zs;norm_cast
  --> ⊢ Nat.card ↑(Om C) ≤ 2 * Nat.card ↑(Om (insert c C))
  rw [show 2=Nat.card Prop by simp,←Nat.card_prod]
  --> ⊢ Nat.card ↑(Om C) ≤ Nat.card (Prop × ↑(Om (insert c C)))
  refine Nat.card_le_card_of_injective (fun σ=>(c+π (nb j)∈σ.1,⟨insert (c+π (nb j)) σ,Set.insert_subset f σ.2.1,Set.forall_mem_insert.2 ⟨⟨j,hj,.inl rfl⟩,fun c h=>(σ.2.2 c h).imp fun _=>.imp_right .inr⟩⟩)) fun a b h=>?_
  --> a b : ↑(Om C)
  --> h : (fun σ => (c + π (nb j) ∈ ↑σ, ⟨insert (c + π (nb j)) ↑σ, ⋯⟩)) a = (fun σ => (c + π (nb j) ∈ ↑σ, ⟨insert (c + π (nb j)) ↑σ, ⋯⟩)) b
  --> ⊢ a = b
  simp only [Prod.mk.injEq,Subtype.ext_iff,Set.ext_iff,Set.mem_insert_iff] at h ⊢;/-> h : (c + π (nb j) ∈ ↑a) = (c + π (nb j) ∈ ↑b) ∧ ∀ (x : ℤ × Λ), x = c + π (nb j) ∨ x ∈ ↑a ↔ x = c + π (nb j) ∨ x ∈ ↑b  ⊢ ∀ (x : ℤ × Λ), x ∈ ↑a ↔ x ∈ ↑b -/ grind
lemma eps_pos : 0< mixEps := by
  have:=Fa.mix0.2.1
  --> this : 21 ≤ sideA
  linarith [Fa.mix0.2.2.1 0 (by simp),(Fa.mix1 0 Fa.mix0.1 0 (by omega)).1]
open Real (log exp log_mul log_exp log_le_log log_le_log_iff add_one_le_exp log_pow log_pos)
lemma ratio (s:Finset (ℤ×Λ)) (h:∀c∈s,c.1= -1∨c.1=0) : (∀r:(Λ→ Prop)×(Λ→ Prop),0< Zs (↑s∪CR r))∧∀r r':(Λ→ Prop)×(Λ→ Prop),log (Zs (↑s∪CR r))+log (Zs (CR r'))≤ log (Zs (↑s∪CR r'))+log (Zs (CR r))+s.card*(14*mixEps) := by
  induction s using Finset.induction with
  | empty =>
    --> h : ∀ c ∈ ∅, c.1 = -1 ∨ c.1 = 0
    --> ⊢ (∀ (r : (Λ → Prop) × (Λ → Prop)), 0 < Zs (↑∅ ∪ CR r)) ∧ ∀ (r r' : (Λ → Prop) × (Λ → Prop)), log (Zs (↑∅ ∪ CR r)) + log (Zs (CR r')) ≤ log (Zs (↑∅ ∪ CR r')) + log (Zs (CR r)) + ↑∅.card * (14 * mixEps)
    refine ⟨fun r=>Nat.cast_pos.2 (@Nat.card_pos _ ⟨F,subset_rfl,?_⟩ _),by simp [add_comm]⟩
    --> r : (Λ → Prop) × (Λ → Prop)  ⊢ ∀ c ∈ ↑∅ ∪ CR r, Sat π F c
    rintro c (h|⟨p,q,-⟩)
    --> c : ℤ × Λ;  h : c ∈ ↑∅
    · simp at h
    --> c : ℤ × Λ;  p : 0 < c.1;  q : c.1 + 1 < ↑sideA
    use 0;simp [F,π,nb];/-> ⊢ 1 ≤ c.1 ∧ c.1 + -1 + 2 < ↑sideA -/ omega
  | insert c s n ih =>
    --> c : ℤ × Λ;  n : c ∉ s
    --> ih : (∀ c ∈ s, c.1 = -1 ∨ c.1 = 0) → (∀ (r : (Λ → Prop) × (Λ → Prop)), 0 < Zs (↑s ∪ CR r)) ∧ ∀ (r r' : (Λ → Prop) × (Λ → Prop)), log (Zs (↑s ∪ CR r)) + log (Zs (CR r')) ≤ log (Zs (↑s ∪ CR r')) + log (Zs (CR r)) + ↑s.card * (14 * mixEps)
    --> h : ∀ c_1 ∈ insert c s, c_1.1 = -1 ∨ c_1.1 = 0
    --> ⊢ (∀ (r : (Λ → Prop) × (Λ → Prop)), 0 < Zs (↑(insert c s) ∪ CR r)) ∧ ∀ (r r' : (Λ → Prop) × (Λ → Prop)), log (Zs (↑(insert c s) ∪ CR r)) + log (Zs (CR r')) ≤ log (Zs (↑(insert c s) ∪ CR r')) + log (Zs (CR r)) + ↑(insert c s).card * (14 * mixEps)
    rw [Finset.forall_mem_insert] at h
    --> h : (c.1 = -1 ∨ c.1 = 0) ∧ ∀ x ∈ s, x.1 = -1 ∨ x.1 = 0
    obtain ⟨p,ih⟩:=ih h.2
    --> p : ∀ (r : (Λ → Prop) × (Λ → Prop)), 0 < Zs (↑s ∪ CR r)
    --> ih : ∀ (r r' : (Λ → Prop) × (Λ → Prop)), log (Zs (↑s ∪ CR r)) + log (Zs (CR r')) ≤ log (Zs (↑s ∪ CR r')) + log (Zs (CR r)) + ↑s.card * (14 * mixEps)
    have q (r) := Zs_half (s∪CR r) c h.1
    --> q : ∀ (r : (Λ → Prop) × (Λ → Prop)), Zs (↑s ∪ CR r) ≤ 2 * Zs (insert c (↑s ∪ CR r))
    have p' (r) : 0< Zs (insert c (s∪CR r)) := by linarith [p r,q r]
    simp only [Finset.coe_insert,Set.insert_union,Finset.card_insert_of_notMem n,Nat.cast_succ]
    --> ⊢ (∀ (r : (Λ → Prop) × (Λ → Prop)), 0 < Zs (insert c (↑s ∪ CR r))) ∧ ∀ (r r' : (Λ → Prop) × (Λ → Prop)), log (Zs (insert c (↑s ∪ CR r))) + log (Zs (CR r')) ≤ log (Zs (insert c (↑s ∪ CR r'))) + log (Zs (CR r)) + (↑s.card + 1) * (14 * mixEps)
    refine ⟨p',fun r r'=>?_⟩
    --> r r' : (Λ → Prop) × (Λ → Prop)
    have k := couple (C:=s∪CR r) (D:=s∪CR r') (fun c h=>by
      --> n : c✝ ∉ s;  h✝ : (c✝.1 = -1 ∨ c✝.1 = 0) ∧ ∀ x ∈ s, x.1 = -1 ∨ x.1 = 0
      --> q : ∀ (r : (Λ → Prop) × (Λ → Prop)), Zs (↑s ∪ CR r) ≤ 2 * Zs (insert c✝ (↑s ∪ CR r))
      --> p' : ∀ (r : (Λ → Prop) × (Λ → Prop)), 0 < Zs (insert c✝ (↑s ∪ CR r));  h : c.1 + 3 < ↑sideA
      --> ⊢ c ∈ ↑s ∪ CR r ↔ c ∈ ↑s ∪ CR r'
      have this (r) : ¬Sat π (fr sideA r) c := by
        rintro ⟨j,hj,⟨h,-⟩|⟨h,-⟩⟩<;>have:=(by decide : ∀j<7,(nb j).1≤1) j hj<;>simp [π] at h<;>omega
      simp [CR,this]) c (by omega)
    --> k : Zs (insert c (↑s ∪ CR r)) * Zs (↑s ∪ CR r') ≤ Zs (↑s ∪ CR r) * Zs (insert c (↑s ∪ CR r')) + 7 * mixEps * (Zs (↑s ∪ CR r) * Zs (↑s ∪ CR r'))
    have:=eps_pos;have:=p r;have:=p r';have:=p' r;have:=p' r'
    --> this✝³ : 0 < mixEps;  this✝² : 0 < Zs (↑s ∪ CR r);  this✝¹ : 0 < Zs (↑s ∪ CR r')
    --> this✝ : 0 < Zs (insert c (↑s ∪ CR r));  this : 0 < Zs (insert c (↑s ∪ CR r'))
    replace k := log_le_log (by positivity) (k.trans (c:=Zs (s∪CR r)*Zs (insert c (s∪CR r'))*exp (14*mixEps)) (by grw [q r',←add_one_le_exp];/-> ⊢ Zs (↑s ∪ CR r) * Zs (insert c (↑s ∪ CR r')) + 7 * mixEps * (Zs (↑s ∪ CR r) * (2 * Zs (insert c (↑s ∪ CR r')))) ≤ Zs (↑s ∪ CR r) * Zs (insert c (↑s ∪ CR r')) * (14 * mixEps + 1) -/ linarith))
    --> k : log (Zs (insert c (↑s ∪ CR r)) * Zs (↑s ∪ CR r')) ≤ log (… * exp (14 * mixEps))
    simp (disch:=positivity) only [log_mul,log_exp] at k
    --> k : log (Zs (insert c (↑s ∪ CR r))) + log (Zs (↑s ∪ CR r')) ≤ log (Zs (↑s ∪ CR r)) + log (Zs (insert c (↑s ∪ CR r'))) + 14 * mixEps
    linarith [ih r r']
lemma cross (n) (hn:sideA≤ n) : (∀l r,0≤(TT (Λ:=Λ)^n) l r)∧∀l r l' r',(TT (Λ:=Λ)^n) l r*(TT (Λ:=Λ)^n) l' r'≤ exp (56*mixEps*Fintype.card Λ)*((TT (Λ:=Λ)^n) l r'*(TT (Λ:=Λ)^n) l' r) := by
  have p := Matrix.pow_apply_nonneg (A:=TT (Λ:=Λ)) fun i j=>by simp only [TT,Matrix.of_apply];/-> i j : (Λ → Prop) × (Λ → Prop)  ⊢ 0 ≤ if rel i j then 1 else 0 -/ positivity
  --> p : ∀ (k : ℕ) (i j : (Λ → Prop) × (Λ → Prop)), 0 ≤ (TT ^ k) i j
  have h (l) := ratio (CL (Λ:=Λ) l) (by simp +contextual [CL])
  --> h : ∀ (l : (Λ → Prop) × (Λ → Prop)), (∀ (r : (Λ → Prop) × (Λ → Prop)), 0 < Zs (↑(CL l) ∪ CR r)) ∧ ∀ (r r' : (Λ → Prop) × (Λ → Prop)), log (Zs (↑(CL l) ∪ CR r)) + log (Zs (CR r')) ≤ log (Zs (↑(CL l) ∪ CR r')) + log (Zs (CR r)) + ↑(CL l).card * (14 * mixEps)
  have c (l) : ((CL (Λ:=Λ) l).card:ℝ)≤2*Fintype.card Λ := by grw [CL,Finset.card_filter_le];/-> ⊢ ↑({-1, 0} ×ˢ Finset.univ).card ≤ 2 * ↑(Fintype.card Λ) -/ simp
  obtain ⟨n,rfl⟩:=Nat.exists_eq_add_of_le hn
  --> hn : sideA ≤ sideA + n
  --> ⊢ (∀ (l r : (Λ → Prop) × (Λ → Prop)), 0 ≤ (TT ^ (sideA + n)) l r) ∧ ∀ (l r l' r' : (Λ → Prop) × (Λ → Prop)), (TT ^ (sideA + n)) l r * (TT ^ (sideA + n)) l' r' ≤ … * ((TT ^ (sideA + n)) l r' * (TT ^ (sideA + n)) l' r)
  refine ⟨p _,fun l r l' r'=>?_⟩
  --> l r l' r' : (Λ → Prop) × (Λ → Prop)
  simp only [pow_add,Matrix.mul_apply,Finset.sum_mul_sum]
  --> ⊢ ∑ i, ∑ j, (TT ^ sideA) l i * (TT ^ n) i r * ((TT ^ sideA) l' j * (TT ^ n) j r') ≤ … * ∑ i, ∑ j, (TT ^ sideA) l i * (TT ^ n) i r' * ((TT ^ sideA) l' j * (TT ^ n) j r)
  rw [Finset.sum_comm];simp only [Finset.mul_sum];gcongr 2 with a _ b
  --> a : (Λ → Prop) × (Λ → Prop);  a✝¹ : a ∈ Finset.univ;  b : (Λ → Prop) × (Λ → Prop)
  --> a✝ : b ∈ Finset.univ
  --> ⊢ (TT ^ sideA) l b * (TT ^ n) b r * ((TT ^ sideA) l' a * (TT ^ n) a r') ≤ … * ((TT ^ sideA) l a * (TT ^ n) a r' * ((TT ^ sideA) l' b * (TT ^ n) b r))
  suffices (TT (Λ:=Λ)^sideA) l b*(TT (Λ:=Λ)^sideA) l' a≤ exp (56*mixEps*Fintype.card Λ)*((TT (Λ:=Λ)^sideA) l a*(TT (Λ:=Λ)^sideA) l' b) by
    --> this : (TT ^ sideA) l b * (TT ^ sideA) l' a ≤ exp (56 * mixEps * ↑(Fintype.card Λ)) * ((TT ^ sideA) l a * (TT ^ sideA) l' b)
    linarith [mul_le_mul_of_nonneg_left this (mul_nonneg (p n b r) (p n a r'))]
  simp only [TT_eq]
  --> ⊢ Zs (↑(CL l) ∪ CR b) * Zs (↑(CL l') ∪ CR a) ≤ … * (Zs (↑(CL l) ∪ CR a) * Zs (↑(CL l') ∪ CR b))
  have:=(h l).1 a;have:=(h l).1 b;have:=(h l').1 a;have:=(h l').1 b
  --> this✝² : 0 < Zs (↑(CL l) ∪ CR a);  this✝¹ : 0 < Zs (↑(CL l) ∪ CR b);  this✝ : 0 < Zs (↑(CL l') ∪ CR a)
  --> this : 0 < Zs (↑(CL l') ∪ CR b)
  rw [←log_le_log_iff (by positivity) (by positivity)]
  --> ⊢ log (Zs (↑(CL l) ∪ CR b) * Zs (↑(CL l') ∪ CR a)) ≤ log (… * …)
  simp (disch:=positivity) only [log_mul,log_exp]
  --> ⊢ log (Zs (↑(CL l) ∪ CR b)) + log (Zs (↑(CL l') ∪ CR a)) ≤ 56 * mixEps * ↑(Fintype.card Λ) + (log (Zs (↑(CL l) ∪ CR a)) + log (Zs (↑(CL l') ∪ CR b)))
  nlinarith only [(h l).2 b a,(h l').2 a b,c l,c l',eps_pos]
end
open Real (log exp log_mul log_exp log_le_log log_le_log_iff add_one_le_exp log_pow log_pos)
lemma mixing {ι} [Fintype ι] [DecidableEq ι] (K:Matrix ι ι ℝ) (δ) (h:(∀l r,0≤ K l r)∧∀l r l' r',K l r*K l' r'≤ exp δ*(K l r'*K l' r)) (p:∀n,0<(K^(n+1)).trace) (n:ℕ) :
    |log (K^(n+1)).trace-(n+1)*log K.trace|≤ n*δ := by
  induction n with
  --> ⊢ |log (K ^ (0 + 1)).trace - (↑0 + 1) * log K.trace| ≤ ↑0 * δ
  | zero => simp
  | succ n ih =>
  --> ih : |log (K ^ (n + 1)).trace - (↑n + 1) * log K.trace| ≤ ↑n * δ
  --> ⊢ |log (K ^ (n + 1 + 1)).trace - (↑(n + 1) + 1) * log K.trace| ≤ ↑(n + 1) * δ
  have e1 : (K^(n+1+1)).trace=∑a,∑c,∑b,K a b*K b c*(K^n) c a := by
    rw [pow_succ',pow_succ',←mul_assoc];/-> ⊢ (K * K * K ^ n).trace = ∑ a, ∑ c, ∑ b, K a b * K b c * (K ^ n) c a -/ simp [Matrix.trace,Matrix.mul_apply,Finset.sum_mul]
  have e2 : (K^(n+1)).trace*K.trace=∑a,∑c,∑b,K a c*K b b*(K^n) c a := by
    simp only [pow_succ',Matrix.trace,Matrix.diag,Matrix.mul_apply,Finset.sum_mul];/-> ⊢ ∑ x, ∑ i, K x i * (K ^ n) i x * ∑ i, K i i = ∑ a, ∑ c, ∑ b, K a c * K b b * (K ^ n) c a -/ simp [Finset.mul_sum,mul_right_comm]
  obtain ⟨a,b⟩ : (K^(n+1+1)).trace≤ exp δ*((K^(n+1)).trace*K.trace)∧(K^(n+1)).trace*K.trace≤ exp δ*(K^(n+1+1)).trace := by
    simp only [e1,e2,Finset.mul_sum,←mul_assoc _ _ ((K^n) _ _)]
    --> ⊢ ∑ a, ∑ c, ∑ b, K a b * K b c * (K ^ n) c a ≤ ∑ x, ∑ x_1, ∑ x_2, exp δ * (K x x_1 * K x_2 x_2) * (K ^ n) x_1 x ∧ ∑ a, ∑ c, ∑ b, K a c * K b b * (K ^ n) c a ≤ ∑ x, ∑ x_1, ∑ x_2, exp δ * (K x x_2 * K x_2 x_1) * (K ^ n) x_1 x
    constructor<;>gcongr 4<;>first|apply h.2|apply Matrix.pow_apply_nonneg h.1
  have:=p n;have:=p (n+1);have:0< K.trace:=by simpa using p 0
  replace a:=log_le_log (p _) a;replace b:=log_le_log (by positivity) b
  --> a : log (K ^ (n + 1 + 1)).trace ≤ log (exp δ * ((K ^ (n + 1)).trace * K.trace))
  --> b : log ((K ^ (n + 1)).trace * K.trace) ≤ log (exp δ * (K ^ (n + 1 + 1)).trace)
  simp (disch:=positivity) only [log_mul,log_exp] at a b
  --> a : log (K ^ (n + 1 + 1)).trace ≤ δ + (log (K ^ (n + 1)).trace + log K.trace)
  --> b : log (K ^ (n + 1)).trace + log K.trace ≤ δ + log (K ^ (n + 1 + 1)).trace
  rw [abs_le] at *;push_cast;/-> ih : -(↑n * δ) ≤ … ∧ log (K ^ (n + 1)).trace - (↑n + 1) * log K.trace ≤ ↑n * δ  ⊢ -((↑n + 1) * δ) ≤ log (K ^ (n + 1 + 1)).trace - (↑n + 1 + 1) * log K.trace ∧ log (K ^ (n + 1 + 1)).trace - (↑n + 1 + 1) * log K.trace ≤ (↑n + 1) * δ -/ constructor<;>linarith
variable (a b c:ℕ) [NeZero a] [NeZero b] [NeZero c]
lemma Zpos : 0< Ztor a b c := Nat.cast_pos.2 (@Nat.card_pos _ ⟨fun _=>True,by simp [Dom]⟩ _)
def ent := log (Ztor a b c)/(a*b*c)
lemma ent_rot : ent a b c=ent b c a := by
  unfold ent Ztor;rw [mul_rotate];congr 3
  --> ⊢ Nat.card { S // Dom S } = Nat.card { S // Dom S }
  refine cbij (fun S x=>S (x.2.2,x.1,x.2.1)) (fun S x=>S (x.2.1,x.2.2,x.1)) (fun S h=>⟨fun x y z=>?_,rfl⟩) fun S h=>⟨fun x y z=>?_,rfl⟩
  --> S : Tor a b c → Prop;  h : Dom S;  x : Fin b;  y : Fin c;  z : Fin a
  --> ⊢ (fun x => S (x.2.2, x.1, x.2.1)) (x - 1, y, z) ∨ (fun x => S (x.2.2, x.1, x.2.1)) (x, y - 1, z) ∨ (fun x => S (x.2.2, x.1, x.2.1)) (x, y, z - 1) ∨ (fun x => S (x.2.2, x.1, x.2.1)) (x, y, z) ∨ (fun x => S (x.2.2, x.1, x.2.1)) (x, y, z + 1) ∨ (fun x => S (x.2.2, x.1, x.2.1)) (x, y + 1, z) ∨ (fun x => S (x.2.2, x.1, x.2.1)) (x + 1, y, z)
  · have:=h z x y;/-> this : S (z - 1, x, y) ∨ S (z, x - 1, y) ∨ S (z, x, y - 1) ∨ S (z, x, y) ∨ S (z, x, y + 1) ∨ S (z, x + 1, y) ∨ S (z + 1, x, y) -/ tauto
  --> S : Tor b c a → Prop;  h : Dom S;  x : Fin a;  y : Fin b;  z : Fin c
  --> ⊢ (fun x => S (x.2.1, x.2.2, x.1)) (x - 1, y, z) ∨ (fun x => S (x.2.1, x.2.2, x.1)) (x, y - 1, z) ∨ (fun x => S (x.2.1, x.2.2, x.1)) (x, y, z - 1) ∨ (fun x => S (x.2.1, x.2.2, x.1)) (x, y, z) ∨ (fun x => S (x.2.1, x.2.2, x.1)) (x, y, z + 1) ∨ (fun x => S (x.2.1, x.2.2, x.1)) (x, y + 1, z) ∨ (fun x => S (x.2.1, x.2.2, x.1)) (x + 1, y, z)
  · have:=h y z x;/-> this : S (y - 1, z, x) ∨ S (y, z - 1, x) ∨ S (y, z, x - 1) ∨ S (y, z, x) ∨ S (y, z, x + 1) ∨ S (y, z + 1, x) ∨ S (y + 1, z, x) -/ tauto
open Fin.CommRing
lemma fcast {n} [NeZero n] (x:ℤ) : (((x:Fin n):ℕ):ℤ)=x%n := by
  rw [Fin.val_intCast,Int.toNat_of_nonneg (Int.emod_nonneg _ (NeZero.ne _))]
lemma finj {n} [NeZero n] {x y:ℤ} (h:(x:Fin n)=y) (k:|x-y|< n) : x=y :=
  sub_eq_zero.1 (Int.eq_zero_of_abs_lt_dvd (Int.ModEq.dvd (by rw [Int.ModEq,←fcast,←h,fcast])) k)
lemma ent_mul [Fact Facts] (n) [NeZero n] (ha:sideA≤ a) (hb:7∣b∧21≤ b) (hc:7∣c∧21≤ c) (h:a∣n) : |ent n b c-ent a b c|≤56*mixEps/a := by
  have k (b) [NeZero b] (h:7∣b) : Fin b→+*ZMod 7 := (ZMod.castHom h _).comp (ZMod.finEquiv b).toRingHom
  let I : Lat (Fin b×Fin c) := ⟨.prodMap (Int.castAddHom _) (Int.castAddHom _),.mk' (fun x=>2*k b hb.1 x.1+k c hc.1 x.2) (by intros;simp;ring),by simp,
    fun x y h p q=>Prod.ext (finj congr($h.1) (by omega)) (finj congr($h.2) (by omega))⟩
  have e (a) [NeZero a] : Ztor a b c=(TT (Λ:=Fin b×Fin c)^a).trace := by
    rw [Ztor];convert (TT_trace (Λ:=Fin b×Fin c) a).symm
    --> x✝ : Tor a b c → Prop
    --> ⊢ Dom x✝ ↔ ∀ (i : Fin a), ok (fun u => x✝ (i - 1, u)) (fun u => x✝ (i, u)) fun u => x✝ (i + 1, u)
    simp +instances [Dom,ok,ex7,nb,sub_eq_add_neg,Lat.φ,I,Prod.map]
  obtain ⟨_|m,rfl⟩:=h
  --> ⊢ |ent (a * 0) b c - ent a b c| ≤ 56 * mixEps / ↑a
  · exact (NeZero.ne (a*0) rfl).elim
  --> m : ℕ  ⊢ |ent (a * (m + 1)) b c - ent a b c| ≤ 56 * mixEps / ↑a
  have h := mixing (TT (Λ:=Fin b×Fin c)^a) (56*mixEps*Fintype.card (Fin b×Fin c)) (by convert cross (Λ:=Fin b×Fin c) a ha) (fun n=>by rw [←pow_mul,←e];apply Zpos) m
  --> h : |log ((TT ^ a) ^ (m + 1)).trace - (↑m + 1) * log (TT ^ a).trace| ≤ ↑m * (56 * mixEps * ↑(Fintype.card (Fin b × Fin c)))
  rw [←pow_mul,←e,←e] at h
  --> h : |log (Ztor (a * (m + 1)) b c) - (↑m + 1) * log (Ztor a b c)| ≤ …
  have:=NeZero.pos a;have:=NeZero.pos b;have:=NeZero.pos c;have:=eps_pos
  --> this✝² : 0 < a;  this✝¹ : 0 < b;  this✝ : 0 < c;  this : 0 < mixEps
  rw [show ent _ b c-ent a b c=(log (Ztor (a*(m+1)) b c)-(m+1)*log (Ztor a b c))/|(a*(m+1)*b*c:ℝ)| by rw [abs_of_pos (by positivity),ent,ent];push_cast;/-> ⊢ log (Ztor (a * (m + 1)) b c) / (↑a * (↑m + 1) * ↑b * ↑c) - log (Ztor a b c) / (↑a * ↑b * ↑c) = … / (↑a * (↑m + 1) * ↑b * ↑c) -/ field_simp]
  --> ⊢ |(log (Ztor (a * (m + 1)) b c) - (↑m + 1) * log (Ztor a b c)) / |↑a * (↑m + 1) * ↑b * ↑c|| ≤ 56 * mixEps / ↑a
  grw [abs_div,h,abs_abs,abs_of_pos (by positivity)];simp;field_simp;/-> ⊢ ↑m ≤ ↑m + 1 -/ simp
lemma cinj {α β γ} [Finite β] [Finite γ] (s:Set γ) (f:α→β) (g:α→γ→ Prop) (h:∀a b,f a=f b→(∀x∈s,g a x=g b x)→ a=b) : Nat.card α≤ Nat.card β*2^s.ncard := by
  grw [Nat.card_le_card_of_injective (fun a=>(f a,fun x:s=>g a x)) fun a b e=>h a b congr($e.1) fun x m=>congr($e.2 ⟨x,m⟩),Nat.card_prod,Nat.card_fun];/-> ⊢ Nat.card β * Nat.card Prop ^ Nat.card ↑s ≤ Nat.card β * 2 ^ s.ncard -/ simp
open Problem in
lemma cube_tor (L n:ℕ) [NeZero n] (h:L+2≤ n) : count (L+2)≤ Ztor n n n∧Ztor n n n≤ count (L+2)*2^(n^3-L^3) := by
  let e : Site→+Tor n n n := .mk' (fun x=>(x 0,x 1,x 2)) (by simp)
  let I : Finset Site := Fintype.piFinset fun _=>.Ioc 0 L
  have mc (x) : x∈cube (L+2)↔∀i,0≤ x i∧x i< L+2 := by simp [cube]
  have mi {x} (m:x∈I) : x∈cube (L+2)∧∀i,x+Pi.single i 1∈cube (L+2)∧x-Pi.single i 1∈cube (L+2) := by
    simp [I] at m;simp only [mc,Pi.add_apply,Pi.sub_apply,Pi.single_apply];clear *-m;/-> m : ∀ (a : Fin 3), 0 < x a ∧ x a ≤ ↑L  ⊢ (∀ (i : Fin 3), 0 ≤ x i ∧ x i < ↑L + 2) ∧ ∀ (i : Fin 3), (∀ (i_1 : Fin 3), (0 ≤ x i_1 + if i_1 = i then 1 else 0) ∧ (x i_1 + if i_1 = i then 1 else 0) < ↑L + 2) ∧ ∀ (i_1 : Fin 3), (0 ≤ x i_1 - if i_1 = i then 1 else 0) ∧ (x i_1 - if i_1 = i then 1 else 0) < ↑L + 2 -/ grind
  have inj : Set.InjOn e (cube (L+2)) := fun x p y q k=>funext fun i=>finj (n:=n) (by fin_cases i;exacts [congr($k.1),congr($k.2.1),congr($k.2.2)]) (by
    --> x : Site;  p : x ∈ ↑(cube (L + 2));  y : Site;  q : y ∈ ↑(cube (L + 2));  k : e x = e y;  i : Fin 3
    --> ⊢ |x i - y i| < ↑n
    have:=(mc x).1 p i;have:=(mc y).1 q i;rw [abs_lt];/-> this✝ : 0 ≤ x i ∧ x i < ↑L + 2;  this : 0 ≤ y i ∧ y i < ↑L + 2  ⊢ -↑n < x i - y i ∧ x i - y i < ↑n -/ omega)
  have sur : (⇑e).Surjective := fun (x,y,z)=>⟨![x.1,y.1,z.1],by simp [e]⟩
  have dom (S) : Dom S↔∀x,S (e x)∨∃i,S (e (x+Pi.single i 1))∨S (e (x-Pi.single i 1)) := by
    simp only [Dom,←Prod.forall'];rw [sur.forall];congr! 1
    --> a✝ : Site
    --> ⊢ S ((e a✝).1 - 1, (e a✝).2.1, (e a✝).2.2) ∨ S ((e a✝).1, (e a✝).2.1 - 1, (e a✝).2.2) ∨ S ((e a✝).1, (e a✝).2.1, (e a✝).2.2 - 1) ∨ S ((e a✝).1, (e a✝).2.1, (e a✝).2.2) ∨ S ((e a✝).1, (e a✝).2.1, (e a✝).2.2 + 1) ∨ S ((e a✝).1, (e a✝).2.1 + 1, (e a✝).2.2) ∨ S ((e a✝).1 + 1, (e a✝).2.1, (e a✝).2.2) ↔ S (e a✝) ∨ ∃ i, S (e (a✝ + Pi.single i 1)) ∨ S (e (a✝ - Pi.single i 1))
    simp [e,Fin.exists_fin_succ];clear *-;tauto
  have : Finite {S//S⊆cube (L+2)∧∀x∈cube (L+2),Dominates S x} := (cube (L+2)).powerset.finite_toSet.subset fun _ h=>Finset.mem_powerset.2 h.1
  unfold Ztor Problem.count;norm_cast;clear_value e;constructor
  --> ⊢ Nat.card { S // S ⊆ cube (L + 2) ∧ ∀ x ∈ cube (L + 2), Dominates S x } ≤ Nat.card { S // Dom S }
  · refine Nat.card_le_card_of_injective (fun S=>⟨fun t=>∀x∈cube (L+2),e x=t→ x∈S.1,(dom _).2 fun x=>?_⟩) fun S T k=>?_
    --> S : { S // S ⊆ cube (L + 2) ∧ ∀ x ∈ cube (L + 2), Dominates S x };  x : Site
    --> ⊢ (∀ x_1 ∈ cube (L + 2), e x_1 = e x → x_1 ∈ ↑S) ∨ ∃ i, (∀ x_1 ∈ cube (L + 2), e x_1 = e (x + Pi.single i 1) → x_1 ∈ ↑S) ∨ ∀ x_1 ∈ cube (L + 2), e x_1 = e (x - Pi.single i 1) → x_1 ∈ ↑S
    · by_cases! k:∀y∈cube (L+2),e y=e x→ y∈S.1
      --> k : ∀ y ∈ cube (L + 2), e y = e x → y ∈ ↑S
      · exact .inl k
      --> k : ∃ y ∈ cube (L + 2), e y = e x ∧ y ∉ ↑S
      obtain ⟨y,m,k,s⟩:=k
      --> y : Site;  m : y ∈ cube (L + 2);  k : e y = e x;  s : y ∉ ↑S
      refine .inr (((S.2.2 y m).resolve_left s).imp fun i=>.imp ?_ ?_)<;>exact fun s z m q=>inj (S.2.1 s) m (by simp [k,q])▸s
    --> S T : { S // S ⊆ cube (L + 2) ∧ ∀ x ∈ cube (L + 2), Dominates S x }
    --> k : (fun S => ⟨fun t => ∀ x ∈ cube (L + 2), e x = t → x ∈ ↑S, ⋯⟩) S = (fun S => ⟨fun t => ∀ x ∈ cube (L + 2), e x = t → x ∈ ↑S, ⋯⟩) T
    --> ⊢ S = T
    · have (S T:Finset Site) (s:S⊆cube (L+2)) (k:(fun t=>∀x∈cube (L+2),e x=t→ x∈S)=fun t=>∀x∈cube (L+2),e x=t→ x∈T) : S⊆T :=
        fun x m=>(congrFun k (e x)).mp (fun y p q=>inj p (s m) q▸m) x (s m) rfl
      exact Subtype.ext ((this _ _ S.2.1 congr($k.1)).antisymm (this _ _ T.2.1 congr($k.1).symm))
  --> ⊢ Nat.card { S // Dom S } ≤ Nat.card { S // S ⊆ cube (L + 2) ∧ ∀ x ∈ cube (L + 2), Dominates S x } * 2 ^ (n ^ 3 - L ^ 3)
  · rw [show n^3-L^3=(e '' I)ᶜ.ncard by rw [Set.ncard_compl,(inj.mono fun x m=>(mi m).1).ncard_image,Set.ncard_coe_finset];/-> ⊢ n ^ 3 - L ^ 3 = Nat.card (Tor n n n) - I.card -/ simp [I,pow_three]]
    --> ⊢ Nat.card { S // Dom S } ≤ … * 2 ^ (⇑e '' ↑I)ᶜ.ncard
    refine cinj _ (fun S=>⟨{x∈cube (L+2)|x∈I→ S.1 (e x)},by simp,fun x m=>?_⟩) (·.1) fun S T k q=>Subtype.ext (funext fun t=>?_)
    --> S : { S // Dom S };  x : Site;  m : x ∈ cube (L + 2)
    --> ⊢ Dominates ({x ∈ cube (L + 2) | x ∈ I → ↑S (e x)}) x
    · by_cases k:x∈I
      --> k : x ∈ I
      · simpa only [Dominates,Finset.mem_filter,mi k,true_and] using ((dom _).1 S.2 x).imp imp_intro (.imp fun _=>.imp imp_intro imp_intro)
      --> k : x ∉ I
      · simp [Dominates,m,k]
    --> S T : { S // Dom S }
    --> k : ⟨{x ∈ cube (L + 2) | x ∈ I → ↑S (e x)}, ⋯⟩ = ⟨{x ∈ cube (L + 2) | x ∈ I → ↑T (e x)}, ⋯⟩
    --> q : ∀ x ∈ (⇑e '' ↑I)ᶜ, ↑S x = ↑T x;  t : Tor n n n  ⊢ ↑S t = ↑T t
    · obtain ⟨x,m,rfl⟩|m := _root_.em (t∈e '' I)
      --> x : Site;  m : x ∈ ↑I  ⊢ ↑S (e x) = ↑T (e x)
      exacts [by simpa [Finset.mem_coe.1 m,mi m] using congr(x∈$k.1),q t m]
open Filter Topology in
theorem value_tor [Fact Facts] (ha:sideA≤ a) (hb:7∣b∧sideA≤ b) (hc:7∣c∧sideA≤ c) : |value-ent a b c|≤56*mixEps*(1/a+1/b+1/c) := by
  have s := Fa.mix0.2.1
  --> s : 21 ≤ sideA
  have pa:=NeZero.pos a;have pb:=NeZero.pos b;have pc:=NeZero.pos c
  --> pa : 0 < a;  pb : 0 < b;  pc : 0 < c
  have h (n) [NeZero n] (d:a*b*c∣n) : |ent n n n-ent a b c|≤56*mixEps*(1/a+1/b+1/c) := by
    have dc := dvd_of_mul_left_dvd d;have d := dvd_of_mul_right_dvd d
    --> dc : c ∣ n;  d : a * b ∣ n
    have hn : 7∣n∧21≤ n := ⟨hc.1.trans dc,by have:=Nat.le_of_dvd (NeZero.pos n) dc;/-> this : c ≤ n  ⊢ 21 ≤ n -/ omega⟩
    have h1 := ent_mul a b c n ha (by omega) (by omega) (dvd_of_mul_right_dvd d)
    --> h1 : |ent n b c - ent a b c| ≤ 56 * mixEps / ↑a
    have h2 := ent_mul b c n n hb.2 (by omega) hn (dvd_of_mul_left_dvd d)
    --> h2 : |ent n c n - ent b c n| ≤ 56 * mixEps / ↑b
    have h3 := ent_mul c n n n hc.2 hn hn dc
    --> h3 : |ent n n n - ent c n n| ≤ 56 * mixEps / ↑c
    rw [ent_rot] at h1 h2
    --> h1 : |ent b c n - ent a b c| ≤ 56 * mixEps / ↑a;  h2 : |ent c n n - ent b c n| ≤ 56 * mixEps / ↑b
    grw [abs_sub_le,h3,abs_sub_le,h2,h1];apply le_of_eq;/-> ⊢ 56 * mixEps / ↑c + (56 * mixEps / ↑b + 56 * mixEps / ↑a) = 56 * mixEps * (1 / ↑a + 1 / ↑b + 1 / ↑c) -/ ring
  generalize 56*mixEps*(1/a+1/b+1/c)=ε,ent a b c=E,(by positivity:0< a*b*c)=pm at h
  --> ε E : ℝ;  pm : 0 < a * b * c;  h : ∀ (n : ℕ) [inst : NeZero n], a * b * c ∣ n → |ent n n n - E| ≤ ε
  --> ⊢ |value - E| ≤ ε
  have pm : 0< a*b*c := by positivity
  generalize a*b*c=m at h pm
  --> m : ℕ;  h : ∀ (n : ℕ) [inst : NeZero n], m ∣ n → |ent n n n - E| ≤ ε;  pm : 0 < m
  let g (L:ℕ) : ℝ := ((1+m/L)^3-(1-2/L)^3)*(|E|+|ε|+log 2)
  have t : Tendsto g atTop (𝓝 (((1+0)^3-(1-0)^3)*_)) :=
    ((((tendsto_const_div_atTop_nhds_zero_nat _).const_add _).pow _).sub (((tendsto_const_div_atTop_nhds_zero_nat _).const_sub _).pow _)).mul_const _
  --> t : Tendsto g atTop (𝓝 (((1 + 0) ^ 3 - (1 - 0) ^ 3) * (|E| + |ε| + log 2)))
  have k (L) (hL:2≤ L) : |log (Problem.count L)/(L:ℝ)^3-E|≤ε+g L := by
    obtain ⟨n,d,n1,n2⟩ : ∃n,m∣n∧L≤ n∧n≤ L+m := ⟨m*(L/m)+m,by simp,by have:=L.div_add_mod m;have:=L.mod_lt pm;/-> this✝ : m * (L / m) + L % m = L;  this : L % m < m  ⊢ L ≤ m * (L / m) + m ∧ m * (L / m) + m ≤ L + m -/ omega⟩
    obtain ⟨L,rfl⟩:=Nat.exists_eq_add_of_le' hL
    --> hL : 2 ≤ L + 2;  n1 : L + 2 ≤ n;  n2 : n ≤ L + 2 + m
    --> ⊢ |log ↑(Problem.count (L + 2)) / ↑(L + 2) ^ 3 - E| ≤ ε + g (L + 2)
    have pn : 0< n := by omega
    have := NeZero.of_pos pn
    --> this : NeZero n
    obtain ⟨p,q⟩:=cube_tor L n n1
    --> p : ↑(Problem.count (L + 2)) ≤ Ztor n n n
    --> q : Ztor n n n ≤ ↑(Problem.count (L + 2)) * 2 ^ (n ^ 3 - L ^ 3)
    have z := Zpos n n n;have:=pos_of_mul_pos_left (z.trans_le q) (by simp)
    --> z : 0 < Ztor n n n;  this : 0 < ↑(Problem.count (L + 2))
    replace p:=log_le_log this p;replace q:=log_le_log z q
    --> p : log ↑(Problem.count (L + 2)) ≤ log (Ztor n n n)
    --> q : log (Ztor n n n) ≤ log (↑(Problem.count (L + 2)) * 2 ^ (n ^ 3 - L ^ 3))
    rw [log_mul this.ne' (by simp),log_pow,Nat.cast_sub (by gcongr;omega)] at q
    --> q : log (Ztor n n n) ≤ log ↑(Problem.count (L + 2)) + (↑(n ^ 3) - ↑(L ^ 3)) * log 2
    have h:=h n d
    --> h : |ent n n n - E| ≤ ε
    simp only [abs_le,ent,g] at h ⊢;push_cast at q ⊢;field_simp at h ⊢
    --> q : log (Ztor n n n) ≤ log ↑(Problem.count (L + 2)) + (↑n ^ 3 - ↑L ^ 3) * log 2
    --> h : -(ε * ↑n ^ 3) ≤ log (Ztor n n n) - ↑n ^ 3 * E ∧ log (Ztor n n n) - ↑n ^ 3 * E ≤ ε * ↑n ^ 3
    --> ⊢ -(ε * (↑L + 2) ^ 3 + ((↑L + 2 + ↑m) ^ 3 - (↑L + 2 - 2) ^ 3) * (|E| + |ε| + log 2)) ≤ log ↑(Problem.count (L + 2)) - E * (↑L + 2) ^ 3 ∧ log ↑(Problem.count (L + 2)) - E * (↑L + 2) ^ 3 ≤ ε * (↑L + 2) ^ 3 + ((↑L + 2 + ↑m) ^ 3 - (↑L + 2 - 2) ^ 3) * (|E| + |ε| + log 2)
    have u : (n:ℝ)^3≤(L+2+m)^3 := by norm_cast;/-> ⊢ n ^ 3 ≤ (L + 2 + m) ^ 3 -/ gcongr
    have v : (L+2:ℝ)^3≤ n^3 := by norm_cast;/-> ⊢ (L + 2) ^ 3 ≤ n ^ 3 -/ gcongr
    have w : (L:ℝ)^3≤(L+2)^3 := by gcongr;/-> ⊢ ↑L ≤ ↑L + 2 -/ simp
    constructor<;>nlinarith only [h.1,h.2,p,q,u,v,w,le_abs_self E,neg_le_abs E,le_abs_self ε,abs_nonneg ε,log_pos one_lt_two]
  refine le_of_forall_pos_le_add fun δ p=>?_
  --> δ : ℝ;  p : 0 < δ  ⊢ |value - E| ≤ ε + δ
  have e : ∀ᶠ L:ℕ in atTop,log (Problem.count L)/(L:ℝ)^3∈Set.Icc (E-ε-δ) (E+ε+δ) := by
    filter_upwards [eventually_ge_atTop 2,t.eventually_le_const (u:=δ) (by simpa)] with L l q
    --> L : ℕ;  l : 2 ≤ L;  q : g L ≤ δ
    have:=abs_le.1 (k L l);/-> this : -(ε + g L) ≤ log ↑(Problem.count L) / ↑L ^ 3 - E ∧ log ↑(Problem.count L) / ↑L ^ 3 - E ≤ ε + g L -/ constructor<;>linarith
  obtain ⟨p,q⟩:=eventually_and.1 e
  --> p : ∀ᶠ (x : ℕ) in atTop, E - ε - δ ≤ log ↑(Problem.count x) / ↑x ^ 3
  --> q : ∀ᶠ (x : ℕ) in atTop, log ↑(Problem.count x) / ↑x ^ 3 ≤ E + ε + δ
  have u : value≤_ := limsup_le_of_le (isCoboundedUnder_le_of_eventually_le _ p) q
  --> u : value ≤ E + ε + δ
  have v : _≤ value := le_limsup_of_frequently_le p.frequently ⟨_,q⟩
  --> v : E - ε - δ ≤ value
  rw [abs_le];/-> ⊢ -(ε + δ) ≤ value - E ∧ value - E ≤ ε + δ -/ constructor<;>linarith
end Mix

end
end

section -- Top



open Finset Matrix Kronecker Numerics
noncomputable section
namespace TN
variable [Fact Facts]
abbrev Cf := Pl→ Fin 3
def wt (K:ℕ→ℕ→ℕ→ℝ) (s:Pl→ℕ) := ∏v,K 0 (s v) (s (v.1,v.2+1))*K 1 (s v) (s (v.1+1,v.2))
def tens (W:Pl→ℕ→ℕ→ℝ) : Mat Cf Cf := of fun a b=>∏v,W v (a v) (b v)
def op (h:ℕ) := ∑s:Pl→ Fin (oN h),wt (oK h) (s ·)•tens fun v=>oW h (s v)
lemma o_lt {h} (l:h<10) : oN h=eN h∧oW h=eW h∧oK h=eK h := by simp [funext_iff,oN.eq_1 h,oW.eq_1 h,oK.eq_1 h,l]
lemma op_mul (h) (l:10≤ h) : op h=op (h/10)*op (h%10) := by
  obtain ⟨a,b,c⟩:=o_lt (h.mod_lt (by simp));unfold op
  --> a : oN (h % 10) = eN (h % 10);  b : oW (h % 10) = eW (h % 10);  c : oK (h % 10) = eK (h % 10)
  --> ⊢ (∑ s, (wt (oK h) fun x => ↑(s x)) • tens fun v => oW h ↑(s v)) = (∑ s, (wt (oK (h / 10)) fun x => ↑(s x)) • tens fun v => oW (h / 10) ↑(s v)) * ∑ s, (wt (oK (h % 10)) fun x => ↑(s x)) • tens fun v => oW (h % 10) ↑(s v)
  rw [a,b,c,show oN h=_ by rw [oN,if_neg l.not_gt],sum_mul_sum,←Fintype.sum_prod_type']
  --> ⊢ … = ∑ x, ((wt (oK (h / 10)) fun x_1 => ↑(x.1 x_1)) • tens fun v => oW (h / 10) ↑(x.1 v)) * (wt (eK (h % 10)) fun x_1 => ↑(x.2 x_1)) • tens fun v => eW (h % 10) ↑(x.2 v)
  refine Fintype.sum_equiv ((Equiv.arrowCongr (.refl _) finProdFinEquiv.symm).trans (.arrowProdEquivProdArrow ..)) _ _ fun s=>?_
  --> s : Pl → Fin (oN (h / 10) * eN (h % 10))  ⊢ (long)
  rw [smul_mul_smul_comm];congr 1
  --> ⊢ (wt (oK h) fun x => ↑(s x)) = (wt (oK (h / 10)) fun x => ↑(((((Equiv.refl Pl).arrowCongr finProdFinEquiv.symm).trans (Equiv.arrowProdEquivProdArrow Pl (fun a => Fin (oN (h / 10))) fun a => Fin (eN (h % 10)))) s).1 x)) * wt (eK (h % 10)) fun x => ↑(((((Equiv.refl Pl).arrowCongr finProdFinEquiv.symm).trans (Equiv.arrowProdEquivProdArrow Pl (fun a => Fin (oN (h / 10))) fun a => Fin (eN (h % 10)))) s).2 x)
  · simp only [wt,oK.eq_1 h,if_neg l.not_gt,←prod_mul_distrib];congr! 1;/-> x✝ : Pl;  a✝ : x✝ ∈ univ  ⊢ (long) -/ apply mul_mul_mul_comm
  --> ⊢ (tens fun v => oW h ↑(s v)) = (tens fun v => oW (h / 10) ↑(((((Equiv.refl Pl).arrowCongr finProdFinEquiv.symm).trans (Equiv.arrowProdEquivProdArrow Pl (fun a => Fin (oN (h / 10))) fun a => Fin (eN (h % 10)))) s).1 v)) * tens fun v => eW (h % 10) ↑(((((Equiv.refl Pl).arrowCongr finProdFinEquiv.symm).trans (Equiv.arrowProdEquivProdArrow Pl (fun a => Fin (oN (h / 10))) fun a => Fin (eN (h % 10)))) s).2 v)
  · ext;simp only [tens,mul_apply,of_apply,oW.eq_1 h,if_neg l.not_gt,←prod_mul_distrib,sum_range,Fintype.prod_sum];/-> i✝ j✝ : Cf  ⊢ ∑ x, ∏ i, oW (h / 10) (↑(s i) / eN (h % 10)) ↑(i✝ i) ↑(x i) * eW (h % 10) (↑(s i) % eN (h % 10)) ↑(x i) ↑(j✝ i) = ∑ j, ∏ x, oW (h / 10) ↑(… x) ↑(i✝ x) ↑(j x) * eW (h % 10) ↑(… x) ↑(j x) ↑(j✝ x) -/ rfl
lemma op_in (w) (hw:w<10) : In (op (netCode w)).trace (lev w) := by
  obtain ⟨p,n,e,h⟩:=Fa.layers w hw;simp only [In,lev,div_le_iff₀ (pow_pos p _),le_div_iff₀ (pow_pos p _)];change In _ (lev2 w)
  --> p : 0 < scal w;  n : dim w 7 = oN (netCode w)
  --> e : ∀ i < dim w 2, ∀ j < dim w 3, lv w 3 (i * dim w 3 + j) = lv w 3 (i * dim w 3) * lv w 3 j
  --> h : ∀ s < dim w 7, lv w 2 s = scal w * ∑ p ∈ range 3, oW (netCode w) s p p ∧ ∀ d < 2, ∀ t < dim w 7, hk w d 0 (s / dim w 5) (t / dim w 5) * hk w d 1 (s % dim w 5) (t % dim w 5) = oK (netCode w) d s t
  --> ⊢ In (trace (op (netCode w)) * scal w ^ (sideB * sideA)) (lev2 w)
  have k (d) (l:d<2) (s t) : ((lk w (5+2*d) 0 6 7)ᵀ*et w*lk w (5+2*d) 0 6 7) s t=oK (netCode w) d s t := by
    rw [mul_apply];simp only [←(h s s.2).2 d l t t.2,ld,mul_diagonal];simp (disch:=omega) only [lk,lf_leaf];let f (i s:ℕ):=leaf w (5+2*d) 0 0 (i/dim w 3) (s/dim w 5)*leaf w (5+2*d+1) 0 0 (i%dim w 3) (s%dim w 5)
    refine (sum_dm (dim w 2) (dim w 3) rfl fun i=>f i s*lv w 3 i*f i t).trans ?_
    --> ⊢ ∑ i, ∑ j, f (↑i * dim w 3 + ↑j) ↑s * lv w 3 (↑i * dim w 3 + ↑j) * f (↑i * dim w 3 + ↑j) ↑t = hk w d 0 (↑s / dim w 5) (↑t / dim w 5) * hk w d 1 (↑s % dim w 5) (↑t % dim w 5)
    simp only [hk,sum_range,sum_mul_sum];congr! 2 with i _ j;rw [e i i.2 j j.2];simp [f];/-> i : Fin (dim w 2);  a✝¹ : i ∈ univ;  j : Fin (dim w 3);  a✝ : j ∈ univ  ⊢ (long) -/ ring
  convert net_in hw;rw [op,←n,trace_sum,sum_mul];congr! 1 with s
  --> s : Pl → Fin (dim w 7);  a✝ : s ∈ univ
  --> ⊢ trace ((wt (oK (netCode w)) fun x => ↑(s x)) • tens fun v => oW (netCode w) ↑(s v)) * scal w ^ (sideB * sideA) = ∏ v, ((gv w)ᵀ * et w * gv w) (s v) (s (v.1, v.2 + 1)) * ((gh w)ᵀ * et w * gh w) (s v) (s (v.1 + 1, v.2)) * lv w 2 ↑(s v)
  rw [prod_mul_distrib,trace_smul,smul_eq_mul,mul_assoc];congr 1;/-> ⊢ … = ∏ x, ((gv w)ᵀ * et w * gv w) (s x) (s (x.1, x.2 + 1)) * ((gh w)ᵀ * et w * gh w) (s x) (s (x.1 + 1, x.2)) -/ simp only [wt,←k 0 two_pos,←k 1 one_lt_two]
  --> ⊢ trace (tens fun v => oW (netCode w) ↑(s v)) * scal w ^ (sideB * sideA) = ∏ x, lv w 2 ↑(s x)
  simp only [(h _ (s _).2).1,prod_mul_distrib,sum_range,Fintype.prod_sum];/-> ⊢ … = (∏ x, scal w) * ∑ x, ∏ i, oW (netCode w) ↑(s i) ↑(x i) ↑(x i) -/ simp [trace,tens,mul_comm]
def J3 := diagonal fun p:Fin 3=>wr p
lemma op12 : op 1=kp Pl (nM (n:=3) FP)*diagonal (fun s:Cf=>wt (fun _=>wrM) (s ·)*∏v,wr (s v))*(kp Pl (nM (n:=3) FP))ᵀ∧op 2=kp Pl J3 := by
  unfold op;rw [show oN 1=3 from (o_lt (by simp)).1,show oN 2=1 from (o_lt (by simp)).1]
  --> ⊢ (∑ s, (wt (oK 1) fun x => ↑(s x)) • tens fun v => oW 1 ↑(s v)) = … ∧ (∑ s, (wt (oK 2) fun x => ↑(s x)) • tens fun v => oW 2 ↑(s v)) = kp Pl J3
  constructor<;>ext<;>simp [o_lt,Matrix.sum_apply,mul_apply (N:=_ᵀ),tens,wt,eW,eK,kp,J3,diagonal_apply,Fin.val_inj,prod_mul_distrib];congr! 1;/-> i✝ j✝ : Cf;  x✝ : Pl → Fin 3;  a✝ : x✝ ∈ univ  ⊢ ((∏ x, wrM ↑(x✝ x) ↑(x✝ (x.1, x.2 + 1))) * ∏ x, wrM ↑(x✝ x) ↑(x✝ (x.1 + 1, x.2))) * (((∏ x, FP ↑(i✝ x) ↑(x✝ x)) * ∏ x, wr ↑(x✝ x)) * ∏ x, FP ↑(j✝ x) ↑(x✝ x)) = (∏ i, FP ↑(i✝ i) ↑(x✝ i)) * (((∏ x, wrM ↑(x✝ x) ↑(x✝ (x.1, x.2 + 1))) * ∏ x, wrM ↑(x✝ x) ↑(x✝ (x.1 + 1, x.2))) * ∏ v, wr ↑(x✝ v)) * ∏ i, FP ↑(j✝ i) ↑(x✝ i) -/ ring
lemma op34 (e) (h:e=3∨e=5) : ∃u,op e=vecMulVec u e0∧op (e+1)=vecMulVec e0 u := by
  use (op e · 0);rcases h with rfl|rfl<;>constructor<;>ext a b
  --> a b : Cf  ⊢ op 3 a b = vecMulVec (fun x => op 3 x 0) e0 a b
  all_goals
    unfold op;(try simp only [Nat.reduceAdd]);try rw [show oN 4=oN 3 by simp [o_lt,eN]]
    try rw [show oN 6=oN 5 by simp [o_lt,eN]]
    simp [o_lt,Matrix.sum_apply,tens,wt,eW,eK,vecMulVec,e0,Pi.single_apply,prod_ite_zero,funext_iff]
open Classical in
lemma WR (a b c) [NeZero a] [NeZero b] [NeZero c] : Ztor a b c=∑s:Tor a b c→ Fin 3,∏v,wrM (s v) (s (v.1,v.2.1,v.2.2+1))*wrM (s v) (s (v.1,v.2.1+1,v.2.2))*wrM (s v) (s (v.1+1,v.2))*wr (s v) := by
  obtain ⟨D,e⟩ : ∃D:(Tor a b c→ Prop)→ Tor a b c→ Prop,∀S x y z,D S (x,y,z)↔S (x-1,y,z)∨S (x,y-1,z)∨S (x,y,z-1)∨S (x,y,z)∨S (x,y,z+1)∨S (x,y+1,z)∨S (x+1,y,z) := ⟨(·|>fun S v=>S (v.1-1,v.2)∨S (v.1,v.2.1-1,v.2.2)∨S (v.1,v.2.1,v.2.2-1)∨S v∨S (v.1,v.2.1,v.2.2+1)∨S (v.1,v.2.1+1,v.2.2)∨S (v.1+1,v.2)),by simp⟩
  trans ∑S:Tor a b c→ Prop,∏v,∑t:Fin 3,if (S v↔t=1)∧(t=2→¬D S v) then wr t else 0
  --> ⊢ Ztor a b c = ∑ S, ∏ v, ∑ t, if (S v ↔ t = 1) ∧ (t = 2 → ¬D S v) then wr ↑t else 0
  · have (p q:Prop) : (∑t:Fin 3,if (p↔t=1)∧(t=2→¬q) then wr t else 0)=if p∨q then 1 else 0 := by by_cases p<;>by_cases q<;>simp [Fin.sum_univ_three,wr, *]
    simp [-Nat.card_eq_fintype_card,Ztor,show ∀S,Dom S↔∀v,S v∨D S v by intro;simp [Dom,e];congr! 3;/-> S✝ : Tor a b c → Prop;  a✝² : Fin a;  a✝¹ : Fin b;  a✝ : Fin c  ⊢ S✝ (a✝² - 1, a✝¹, a✝) ∨ S✝ (a✝², a✝¹ - 1, a✝) ∨ S✝ (a✝², a✝¹, a✝ - 1) ∨ S✝ (a✝², a✝¹, a✝) ∨ S✝ (a✝², a✝¹, a✝ + 1) ∨ S✝ (a✝², a✝¹ + 1, a✝) ∨ S✝ (a✝² + 1, a✝¹, a✝) ↔ S✝ (a✝², a✝¹, a✝) ∨ S✝ (a✝² - 1, a✝¹, a✝) ∨ S✝ (a✝², a✝¹ - 1, a✝) ∨ S✝ (a✝², a✝¹, a✝ - 1) ∨ S✝ (a✝², a✝¹, a✝) ∨ S✝ (a✝², a✝¹, a✝ + 1) ∨ S✝ (a✝², a✝¹ + 1, a✝) ∨ S✝ (a✝² + 1, a✝¹, a✝) -/ tauto]
    --> ⊢ ↑(Nat.card { S // ∀ (a_1 : Fin a) (a_2 : Fin b) (b_1 : Fin c), S (a_1, a_2, b_1) ∨ D S (a_1, a_2, b_1) }) = …
    simp only [this,prod_boole];/-> ⊢ … = ∑ x, if ∀ i ∈ univ, x i ∨ D x i then 1 else 0 -/ simp [Fintype.card_subtype]
  --> ⊢ (∑ S, ∏ v, ∑ t, if (S v ↔ t = 1) ∧ (t = 2 → ¬D S v) then wr ↑t else 0) = …
  simp only [Fintype.prod_sum];rw [sum_comm];congr! 1 with s
  --> s : Tor a b c → Fin 3;  a✝ : s ∈ univ
  --> ⊢ (∑ x, ∏ i, if (x i ↔ s i = 1) ∧ (s i = 2 → ¬D x i) then wr ↑(s i) else 0) = …
  rw [Fintype.sum_eq_single (s ·=1) fun S h=>by simp only [prod_ite_zero];/-> S : Tor a b c → Prop;  h : S ≠ fun x => s x = 1  ⊢ (if ∀ i ∈ univ, (S i ↔ s i = 1) ∧ (s i = 2 → ¬D S i) then ∏ i, wr ↑(s i) else 0) = 0 -/ exact if_neg fun k=>h (funext fun v=>propext (k v (mem_univ _)).1)]
  --> ⊢ (∏ i, if ((fun x => s x = 1) i ↔ s i = 1) ∧ (s i = 2 → ¬D (fun x => s x = 1) i) then wr ↑(s i) else 0) = …
  have (s t:Fin 3) : wrM s t=if (s=2→ t≠1)∧(t=2→ s≠1) then 1 else 0 := by fin_cases s<;>fin_cases t<;>simp [wrM]
  simp only [this,ite_zero_mul_ite_zero,mul_one,boole_mul,prod_ite_zero];congr 1;simp [e]
  constructor<;>intro h x y z
  --> h : ∀ (a_1 : Fin a) (a_2 : Fin b) (b_1 : Fin c), s (a_1, a_2, b_1) = 2 → ¬s (a_1 - 1, a_2, b_1) = 1 ∧ ¬s (a_1, a_2 - 1, b_1) = 1 ∧ ¬s (a_1, a_2, b_1 - 1) = 1 ∧ ¬s (a_1, a_2, b_1) = 1 ∧ ¬s (a_1, a_2, b_1 + 1) = 1 ∧ ¬s (a_1, a_2 + 1, b_1) = 1 ∧ ¬s (a_1 + 1, a_2, b_1) = 1
  --> x : Fin a;  y : Fin b;  z : Fin c
  --> ⊢ (((s (x, y, z) = 2 → ¬s (x, y, z + 1) = 1) ∧ (s (x, y, z + 1) = 2 → ¬s (x, y, z) = 1)) ∧ (s (x, y, z) = 2 → ¬s (x, y + 1, z) = 1) ∧ (s (x, y + 1, z) = 2 → ¬s (x, y, z) = 1)) ∧ (s (x, y, z) = 2 → ¬s (x + 1, y, z) = 1) ∧ (s (x + 1, y, z) = 2 → ¬s (x, y, z) = 1)
  · have:=h x y z;have:=h (x+1) y z;have:=h x (y+1) z;have:=h x y (z+1);clear h e;simp +contextual only [add_sub_cancel_right] at *;simp +contextual [*]
  --> h : ∀ (a_1 : Fin a) (a_2 : Fin b) (b_1 : Fin c), (((s (a_1, a_2, b_1) = 2 → ¬s (a_1, a_2, b_1 + 1) = 1) ∧ (s (a_1, a_2, b_1 + 1) = 2 → ¬s (a_1, a_2, b_1) = 1)) ∧ (s (a_1, a_2, b_1) = 2 → ¬s (a_1, a_2 + 1, b_1) = 1) ∧ (s (a_1, a_2 + 1, b_1) = 2 → ¬s (a_1, a_2, b_1) = 1)) ∧ (s (a_1, a_2, b_1) = 2 → ¬s (a_1 + 1, a_2, b_1) = 1) ∧ (s (a_1 + 1, a_2, b_1) = 2 → ¬s (a_1, a_2, b_1) = 1)
  --> x : Fin a;  y : Fin b;  z : Fin c
  --> ⊢ s (x, y, z) = 2 → ¬s (x - 1, y, z) = 1 ∧ ¬s (x, y - 1, z) = 1 ∧ ¬s (x, y, z - 1) = 1 ∧ ¬s (x, y, z) = 1 ∧ ¬s (x, y, z + 1) = 1 ∧ ¬s (x, y + 1, z) = 1 ∧ ¬s (x + 1, y, z) = 1
  · have:=h x y z;have:=h (x-1) y z;have:=h x (y-1) z;have:=h x y (z-1);clear h e;simp +contextual only [sub_add_cancel] at *;simp +contextual [*]
lemma op_tr (c) [NeZero c] : ((op 1*op 2)^c).trace=facQ^(c*sideB*sideA)*Ztor c sideB sideA := by
  have : (nM (n:=3) FP)ᵀ*J3*nM (n:=3) FP=facQ•nM wrM := by ext s t;rw [mul_apply];/-> s t : Fin 3  ⊢ ∑ j, ((nM FP)ᵀ * J3) s j * nM FP j t = (facQ • nM wrM) s t -/ simp [←Fa.factor s s.2 t t.2,sum_range,J3]
  rw [op12.1,op12.2,tr_cp,this,WR,mul_sum];congr! 1;rw [Fintype.prod_prod_type,mul_assoc,pow_mul',←Fin.prod_const c,←prod_mul_distrib];congr! 1;simp [wt,prod_mul_distrib];ring
lemma top_in : In ((op 1*op 2)^(3*sideC)).trace lev1 := by
  obtain ⟨u,a,b⟩:=op34 3 (by simp);obtain ⟨v,c,d⟩:=op34 5 (by simp);obtain ⟨-,-,l,-,ok,p⟩:=Fa.top
  --> u : Cf → ℝ;  a : op 3 = vecMulVec u e0;  b : op (3 + 1) = vecMulVec e0 u;  v : Cf → ℝ
  --> c : op 5 = vecMulVec v e0;  d : op (5 + 1) = vecMulVec e0 v;  l : sideA ≤ min sideB sideC
  --> ok : 0 < lev1 2;  p : ∀ w < 10, 0 < lev w 0
  have sA : (op 1)ᵀ=op 1 := by simp [op12,Matrix.mul_assoc]
  have sJ : (op 2)ᵀ=op 2 := by simp [op12,kp_T,J3]
  have JJ : op 2*op 2=1 := by simp [op12,kp_mul,J3,show ∀s,wr s*wr s=1 by intro;unfold wr;/-> s✝ : ℕ  ⊢ ((if s✝ = 2 then -1 else 1) * if s✝ = 2 then -1 else 1) = 1 -/ split<;>simp]
  have I (w:Fin 10):=op_in w w.2;simp [Fin.forall_fin_succ,netCode,op_mul,a,b,c,d] at I;clear a b c d
  generalize op 1=A,op 2=J at *
  --> A J : Mat Cf Cf;  sA : Aᵀ = A;  sJ : Jᵀ = J;  JJ : J * J = 1  ⊢ In ((A * J) ^ (3 * sideC)).trace lev1
  simp only [mul_assoc] at I;simp [mul_vecMulVec,vecMulVec_mul,vecMulVec_mulVec,←dotProduct_mulVec] at I;obtain ⟨h0,h1,h2,h3,h4,h5,h6,h7,h8,h9⟩:=I
  --> h0 : In (u ⬝ᵥ (J * (A * (A * J))) *ᵥ u) (lev 0);  h1 : In (u ⬝ᵥ (A * J) *ᵥ u) (lev 1)
  --> h2 : In (u ⬝ᵥ (J * (A * J)) *ᵥ u) (lev 2);  h3 : In (u ⬝ᵥ u) (lev 3);  h4 : In (u ⬝ᵥ J *ᵥ u) (lev 4)
  --> h5 : In (v ⬝ᵥ (A * (J * (A * (J * A)))) *ᵥ u) (lev 5);  h6 : In (v ⬝ᵥ (A * A) *ᵥ u) (lev 6)
  --> h7 : In (v ⬝ᵥ v) (lev 7)
  --> h8 : In (trace (A * (J * (A * (J * (A * (A * (J * (A * (J * A)))))))))) (lev 8)
  --> h9 : In (trace (A * (A * (A * (A * (A * A)))))) (lev 9)
  have J2 (B) : J*(J*B)=B := by simp [←mul_assoc,JJ]
  have T (B:Mat Cf Cf) (x y) : B*ᵥx⬝ᵥy=x⬝ᵥBᵀ*ᵥy := (dotT ..).symm
  have o : opn J≤1 := opn_le fun x=>sq_le (by simp [nr_dot,T,sJ,JJ])
  have O {w} (hw:w<10) {B:Mat Cf Cf} (h:In (v⬝ᵥB*ᵥu) (lev w)) {C J} (o:opn J≤1) (e:(J:Mat Cf Cf)*C=B) : overlap w*nr u^2≤ nr (C*ᵥu)^2 := by
    rw [←nr_dot] at h3 h7;have:=(p 3 (by simp)).trans_le (h3.1.trans h3.2);have:=(p 7 (by simp)).trans_le (h7.1.trans h7.2);have:=p w hw
    --> h3 : In (nr u ^ 2) (lev 3);  h7 : In (nr v ^ 2) (lev 7);  this✝¹ : 0 < lev 3 1;  this✝ : 0 < lev 7 1
    --> this : 0 < lev w 0
    grw [overlap,h3.2,h.1.trans (le_abs_self _),←e,←mulVec_mulVec,bil_le,o,mul_pow,h7.2];field_simp;/-> ⊢ nr (C *ᵥ u) ^ 2 ≤ nr (C *ᵥ u) ^ 2 -/ rfl
  refine (Trial.of sA sJ o (p 3 (by simp)) h4 h3 (m:=lev 2) (v:=lev 1) (w:=lev 0) ?_ (by rwa [dotProduct_comm]) ?_).cubed (abs_nonneg _) ?_ ?_ (O (by simp) h6 (J:=1) (opn_le (by simp)) ?_) (O (by simp) h5 o ?_) (by have:=side4;omega) ok
  --> ⊢ In ((A * J) *ᵥ u ⬝ᵥ J *ᵥ u) (lev 2)
  all_goals simp [T,sA,sJ,mul_assoc,s6,fro_ip,ip,pow_three,J2,JJ,trace_mul_comm J,h0,h2,h8.2,h9.2]
theorem bounds : In value bound := by
  obtain ⟨b,c,l,⟨p,q⟩,-⟩:=Fa.top;have : NeZero sideC := ⟨by have:=side4;/-> b : sideB % 7 = 0;  c : sideC % 7 = 0;  l : sideA ≤ min sideB sideC;  p : 0 < lev1 0;  q : 0 < facQ;  this : 4 ≤ sideA  ⊢ sideC ≠ 0 -/ omega⟩
  --> b : sideB % 7 = 0;  c : sideC % 7 = 0;  l : sideA ≤ min sideB sideC;  p : 0 < lev1 0;  q : 0 < facQ
  have h:=Mix.value_tor sideA (3*sideC) sideB le_rfl (by omega) (by omega);have k:=top_in
  --> h : |value - Mix.ent sideA (3 * sideC) sideB| ≤ 56 * mixEps * (1 / ↑sideA + 1 / ↑(3 * sideC) + 1 / ↑sideB)
  --> k : In ((op 1 * op 2) ^ (3 * sideC)).trace lev1
  rw [Mix.ent_rot,Mix.ent,abs_le] at h;rw [op_tr] at k;have:=p.trans_le k.1
  --> h : -(56 * mixEps * …) ≤ value - Real.log (Ztor (3 * sideC) sideB sideA) / (↑(3 * sideC) * ↑sideB * ↑sideA) ∧ value - Real.log (Ztor (3 * sideC) sideB sideA) / (↑(3 * sideC) * ↑sideB * ↑sideA) ≤ 56 * mixEps * (1 / ↑sideA + 1 / ↑(3 * sideC) + 1 / ↑sideB)
  --> k : In (facQ ^ (3 * sideC * sideB * sideA) * Ztor (3 * sideC) sideB sideA) lev1
  --> this : 0 < facQ ^ (3 * sideC * sideB * sideA) * Ztor (3 * sideC) sideB sideA
  unfold In bound;grw [k.1,←k.2];rw [Real.log_mul (by pos) (right_ne_zero_of_mul this.ne'),add_div,Real.log_pow];push_cast;rw [mul_div_cancel_left₀ _ (by simp [NeZero.ne])];simp [sgn] at h ⊢;constructor<;>linarith
end TN

end
end
theorem main : Facts → Lower (0.6866619428188576568030622) :=
  fun h=>have:=Fact.mk h;le_trans h.2.2.2.2.2.2.2.2.2.2.2.2.2.2.2.2.2.2.2.2.2.1 TN.bounds.1
```

## Numerical facts for the upper bound

The proof assumes some finite numerical facts, as the proposition `Facts`, with their definitions in the namespace `Numerics`. They were checked in ball arithmetic by a generated program, which isn't shown.

Some assertions are random. `Passes d` says that those hold for a draw `d` of independent uniform numbers, whose law is `Chance.law`. Of them, `Facts` says only that they hold with probability above 10⁻⁹.

## Proof for the upper bound

What is the same as in the lower bound's proof, or nearly so, is left out.

```lean
-- Left out here: 478 repetitive declarations (mix0, mix1, mix2, …, bounds).
theorem main : Facts → Upper (0.6866619428188880885156427) :=
  fun h=>have:=Fact.mk h;le_trans TN.bounds.2 h.2.2.2.2.2.2.2.2.2.2.2.2.2.2.2.2.2.2.2.2.2.1
```
